# BeP⁺: spin 0: bounds proved in Lean

## Problem

I want rigorous lower and upper bounds on the lowest energy, in hartree, of BeP⁺ with its nuclei 3.857 bohr apart, among states with total spin 0. The Hamiltonian is the nonrelativistic Coulomb one, with fixed point nuclei, and the energy includes their repulsion. The Lean file below gives their positions in bohr.

## Result

The exact value is between -357.1541 and -355.485. The bounds differ by 0.47% of the size of the lower one.

## The claim in Lean 4

```lean
import Mathlib

open MeasureTheory

abbrev Space := EuclideanSpace ℝ (Fin 3)

/-- `N` quantum particles: their masses, their potential energy, and a condition on their wave function. -/
structure Particles (N : ℕ) where
  mass : Fin N → ℝ
  potential : (Fin N → Space) → ℝ
  Allowed : ((Fin N → Space) → ℝ) → Prop

def Particles.IsState {N : ℕ} (S : Particles N) (ψ : (Fin N → Space) → ℝ) : Prop :=
  ContDiff ℝ (⊤ : ℕ∞) ψ ∧ HasCompactSupport ψ ∧ S.Allowed ψ ∧ ∫ x, ψ x ^ 2 = 1

noncomputable def kinetic {N : ℕ} (mass : Fin N → ℝ) (ψ : (Fin N → Space) → ℝ)
    (x : Fin N → Space) : ℝ :=
  ∑ i, ∑ k, fderiv ℝ ψ x (Pi.single i (EuclideanSpace.single k 1)) ^ 2 / (2 * mass i)

noncomputable def Particles.energy {N : ℕ} (S : Particles N) (ψ : (Fin N → Space) → ℝ) : ℝ :=
  ∫ x, (kinetic S.mass ψ x + S.potential x * ψ x ^ 2)

noncomputable def Particles.groundEnergy {N : ℕ} (S : Particles N) : ℝ :=
  sInf (S.energy '' {ψ | S.IsState ψ})

/-- The Pauli principle for electrons, of which the first `up` have spin up and the rest spin down. -/
def Pauli {N : ℕ} (up : ℕ) (ψ : (Fin N → Space) → ℝ) : Prop :=
  ∀ i j : Fin N, i ≠ j → (i.val < up ↔ j.val < up) → ∀ x, ψ (x ∘ Equiv.swap i j) = -ψ x

/-- The Coulomb energy of electrons at `x`, among nuclei given as (charge, position). -/
noncomputable def coulomb {N : ℕ} (nuclei : List (ℝ × Space)) (x : Fin N → Space) : ℝ :=
  ∑ i, ((∑ j ∈ Finset.Iio i, 1 / ‖x i - x j‖) - (nuclei.map fun n => n.1 / ‖x i - n.2‖).sum)

/-- The Coulomb repulsion of the nuclei, with each pair counted once. -/
noncomputable def nuclearRepulsion : List (ℝ × Space) → ℝ
  | [] => 0
  | n :: rest => (rest.map fun m => n.1 * m.1 / ‖n.2 - m.2‖).sum + nuclearRepulsion rest

/-- `N` electrons, `up` of them with spin up, among fixed nuclei. -/
noncomputable def molecule (N up : ℕ) (nuclei : List (ℝ × Space)) : Particles N where
  mass _ := 1
  potential x := coulomb nuclei x + nuclearRepulsion nuclei
  Allowed := Pauli up

/-- The same particles, with a further condition on their wave function. -/
def Particles.restrict {N : ℕ} (S : Particles N) (P : ((Fin N → Space) → ℝ) → Prop) : Particles N :=
  { S with Allowed := fun ψ => S.Allowed ψ ∧ P ψ }

/-- The same particles, with `V` added to their potential energy. -/
def Particles.perturb {N : ℕ} (S : Particles N) (V : (Fin N → Space) → ℝ) : Particles N :=
  { S with potential := fun x => S.potential x + V x }

/-- The energy levels, by the min-max principle. They are counted from 0, with multiplicity. -/
noncomputable def Particles.level {N : ℕ} (S : Particles N) (k : ℕ) : ℝ :=
  sInf {E | ∃ ψ : Fin (k + 1) → (Fin N → Space) → ℝ, ∀ c : Fin (k + 1) → ℝ, ∑ a, c a ^ 2 = 1 →
    S.IsState (∑ a, c a • ψ a) ∧ S.energy (∑ a, c a • ψ a) ≤ E}

noncomputable def mean {N : ℕ} (f ψ : (Fin N → Space) → ℝ) : ℝ :=
  ∫ x, f x * ψ x ^ 2

/-- The value of `A` in the ground state, or its least value if there are several: the lower limit of
`A ψ` as the energy of `ψ` tends to the lowest. -/
noncomputable def Particles.groundValue {N : ℕ} (S : Particles N) (A : ((Fin N → Space) → ℝ) → ℝ) : ℝ :=
  sSup {a | ∃ ε > 0, ∀ ψ, S.IsState ψ → S.energy ψ ≤ S.groundEnergy + ε → a ≤ A ψ}

/-- Fock's condition that the spin can't be raised. With `Pauli up`, it makes the total spin exactly `up - N / 2`. -/
def PureSpin {N : ℕ} (up : ℕ) (ψ : (Fin N → Space) → ℝ) : Prop :=
  ∀ j : Fin N, up ≤ j.val → ∀ x, ψ x = ∑ i : Fin N with i.val < up, ψ (x ∘ Equiv.swap i j)

noncomputable def nuclei : List (ℝ × Space) :=
  [(15, !₂[0, 0, -0.812]), (4, !₂[0, 0, 3.045])]

noncomputable def states : Particles 18 :=
  (molecule 18 9 nuclei).restrict fun ψ =>
    PureSpin 9 ψ

noncomputable def quantity : ℝ :=
  states.groundEnergy

def Claim (bound : ℝ) : Prop :=
  bound ≤ quantity
```

## Numerical facts

These assertions were checked in ball arithmetic. The proof assumes them, as the proposition `Facts` about exact real numbers, with their definitions in the namespace `Numerics`. A body of `...` stands for an array in the certificate.

```python
bits = 128
# ---- Gaussian integrals. P is at the origin and Be at height RR. ----
RR = 3.857
def go(n: Nat, w: Real, a: Real, b: Real, mu: Real, v: Real) -> Real:
    return a if n == 0 else go(n - 1, w + v, mu * a + w * b, a, mu, v)
def mom(n: Nat, mu: Real, v: Real) -> Real:
    return 1 if n == 0 else go(n - 1, v, mu, 1, mu, v)
PI = pi
def xy1(p: Real, a: Nat, b: Nat) -> Real:
    return factorial(a) * PI / p ** (a + 1) if a == b else 0
def z1(a: Real, b: Real, n: Nat) -> Real:
    q = 1 / (a + b)
    c = b * RR * q
    return exp(-(a * RR * c)) * sqrt(PI * q) * mom(n, c, 0.5 * q)
def J1(al: Real, be: Real, a: Nat, b: Nat, n: Nat) -> Real:
    return xy1(al + be, a, b) * z1(al, be, n)
def xy2(g: Real, p: Real, a: Nat, b: Nat, q: Real, c: Nat, d: Nat) -> Real:
    P = p + g
    l = g / P
    Q = p * l + q
    return sum(choose(a, i) * choose(b, i) * l ** (a - i + (b - i)) * xy1(P, i, i) * xy1(Q, a - i + c, b - i + d) for i in range(a + 1))
def z2(g: Real, a: Real, b: Real, n: Nat, c: Real, d: Real, m: Nat) -> Real:
    p = 1 / (a + b + g)
    l = g * p
    z = b * RR * p
    A = a * l + c
    B = b * l + d
    q = 1 / (A + B)
    y = B * RR * q
    hp = 0.5 * p
    hq = 0.5 * q
    return exp(-(RR * (a * z + A * y))) * (PI * sqrt(p * q)) * sum(choose(n, k) * l ** (n - k) * mom(k, z, hp) * mom(n - k + m, y, hq) for k in range(n + 1))
# ---- Pointwise bounds by sums of Gaussians. Fits 0, 1, 2 lie above 1/r, fit 3 below it, fit 4 above 1/(1/r - w). ----
def nn(z: Nat) -> Nat: ...
def nc(z: Nat, k: Nat) -> Real: ...
def na(z: Nat, k: Nat) -> Real: ...
def eps(z: Nat) -> Real: ...
def wc(k: Nat) -> Real: ...
def wa(k: Nat) -> Real: ...
def pg(z: Nat, k: Nat) -> Real: ...
def pI(z: Nat, k: Nat) -> Nat: ...
def lo(c: Real, n: Nat, a: Real, r: Real, s: Real) -> Real:
    return min(c * (r ** n * exp(-a * s ** 2)), c * (s ** n * exp(-a * r ** 2)))
def pK(z: Nat, n: Nat) -> Nat:
    return (nn(z) if n == 2 else 1) if z < 3 else 0 if n == 2 else (1 if n == 0 else nn(z)) if z == 3 else nn(4) + (z - 4) if n == 0 else nn(4) * 4 + 1 if z == 4 else 0
@table(6, 3, 70)
def pc(z: Nat, n: Nat, k: Nat) -> Real:
    return (eps(z) / 4 if n == 0 else -1 if n == 1 else nc(z, k)) if z < 3 else (1 if n == 0 else -nc(z, k)) if z == 3 else (-0.0000001 if k == 0 else nc(4, k - 1)) if z == 5 else nc(4, k) if n == 0 else -1 if k == 0 else -(nc(4, (k - 1) // 4) * wc((k - 1) % 4))
@table(6, 3, 70)
def pa(z: Nat, n: Nat, k: Nat) -> Real:
    return (na(z, k) if n == 2 else 0) if z < 3 else (0 if n == 0 else na(z, k)) if z == 3 else (0 if k == 0 else na(4, k - 1)) if z == 5 else na(4, k) if n == 0 else 0 if k == 0 else na(4, (k - 1) // 4) + wa((k - 1) % 4)
def grid(z: Nat, i: Nat) -> Real:
    return pg(z, 0) * (exp(pg(z, 1) * i + 0.01 * (i - pI(z, 0))) - 1)
def tl(c: Real, n: Nat, a: Real, N: Nat, S: Real) -> Real:
    return min(c, 0) / (a * S) if 0 < a else c if n == N else min(c, 0) / S
def cellv(z: Nat, r: Real, s: Real) -> Real:
    return sum(pc(z, n, k) * (r ** n * exp(-pa(z, n, k) * r ** 2)) for n in range(3) for k in range(pK(z, n))) + (s - r) * min(0, sum(lo(pc(z, n, k) * n, n - 1, pa(z, n, k), r, s) + lo(-2 * pa(z, n, k) * pc(z, n, k), n + 1, pa(z, n, k), r, s) for n in range(3) for k in range(pK(z, n))))
assert all(all(0 <= pa(z, n, k) and (n <= pI(z, 2) or (0 < pa(z, n, k) and n <= pI(z, 2) + 1)) for n in range(3) for k in range(pK(z, n))) and 1 <= grid(z, pI(z, 1)) and 0 <= sum(tl(pc(z, n, k), n, pa(z, n, k), pI(z, 2), grid(z, pI(z, 1))) for n in range(3) for k in range(pK(z, n))) and all(0 <= grid(z, i) and 0 <= cellv(z, grid(z, i), grid(z, i + 1)) for i in range(pI(z, 1))) for z in range(6))
assert all(0 <= eps(z) and all(0 <= na(z, k) for k in range(nn(z))) for z in range(5))
assert wa(3) == 0 and all(0 < wa(k) and 0 < wc(k) for k in range(3))
# ---- The screened one-electron potential, and radial inequalities about each nucleus. ----
def bq(c: Nat, k: Nat, l: Nat) -> Real: ...
def bp(c: Nat, k: Nat, l: Nat) -> Real: ...
def kap(c: Nat) -> Real: ...
def th(c: Nat) -> Real: ...
assert all(0 < bp(c, k, l) for c in range(2) for k in range(3) for l in range(3))
def n3(p: Real) -> Real:
    return pi / p * sqrt(pi / p)
@table(2, 60)
def vc(c: Nat, t: Nat) -> Real:
    return wc(t // 3) / n3(2 * wa(t // 3) + 2 * wa(t // 3)) * bq(c, t // 3, t % 3) * n3(2 * wa(t // 3) + bp(c, t // 3, t % 3)) if t < 9 else kap(c) if t == 9 else -(real(15) if c == 0 else real(4)) * nc(c, t - 10)
@table(2, 60)
def va(c: Nat, t: Nat) -> Real:
    return 2 * wa(t // 3) * bp(c, t // 3, t % 3) / (2 * wa(t // 3) + bp(c, t // 3, t % 3)) if t < 9 else 0 if t == 9 else na(c, t - 10)
def rN() -> Nat: ...
def rg(i: Nat) -> Real: ...
def rL(c: Nat) -> Nat: ...
def rK(c: Nat, l: Nat) -> Nat: ...
def rs(c: Nat, l: Nat, k: Nat) -> Nat: ...
def se(s: Nat) -> Real: ...
def sc(s: Nat) -> Nat: ...
def eta(c: Nat, l: Nat, i: Nat) -> Real: ...
def rLa(c: Nat, l: Nat, k: Nat, i: Nat) -> Real: ...
def Mo(n: Nat, a: Real, s: Real) -> Real:
    return sqrt(pi) / sqrt(a) / 2 * (1 - erf(sqrt(a) * s)) if n == 0 else exp(-a * s ** 2) / (2 * a) if n == 1 else (s ** (n - 1) * exp(-a * s ** 2) + (n - 1) * Mo(n - 2, a, s)) / (2 * a)
@table(2, rN())
def W0(c: Nat, i: Nat) -> Real:
    return -sum(lo(vc(c, t), 2, va(c, t), rg(i), rg(i + 1)) for t in range(10 + nn(c))) / th(c)
def rW(c: Nat, l: Nat, i: Nat) -> Real:
    return W0(c, i) - real(l) * (real(l) + 1)
def rgg(c: Nat, l: Nat, i: Nat) -> Real:
    return 1 - 4 * (eta(c, l, i) + rW(c, l, i)) * ((rg(i + 1) - rg(i)) / rg(i + 1)) ** 2
def rt(c: Nat, l: Nat, i: Nat) -> Real:
    return rgg(c, l, i) * rg(i) ** 2 / (rg(i + 1) - rg(i))
def rd(c: Nat, l: Nat, i: Nat) -> Real:
    return (rW(c, l, i) + rW(c, l, i) ** 2 / eta(c, l, i)) * (rg(i + 1) - rg(i))
def M1(c: Nat, l: Nat, k: Nat, s: Real) -> Real:
    return Mo(l + 2, se(rs(c, l, k)), s)
def M2(c: Nat, l: Nat, k: Nat, j: Nat, s: Real) -> Real:
    return Mo(l + 2 + (l + 2), se(rs(c, l, k)) + se(rs(c, l, j)), s)
@table(2, 7, 14, 14)
def rG(c: Nat, l: Nat, k: Nat, j: Nat) -> Real:
    return sum((M2(c, l, k, j, rg(i)) - M2(c, l, k, j, rg(i + 1))) / eta(c, l, i) for i in range(rN())) + M2(c, l, k, j, rg(rN())) / 10
@table(2, 7, 14, rN())
def rZ(c: Nat, l: Nat, k: Nat, i: Nat) -> Real:
    return 2 * (1 + rW(c, l, i) / eta(c, l, i)) * (M1(c, l, k, rg(i)) - M1(c, l, k, rg(i + 1))) - sum(rG(c, l, k, j) * rLa(c, l, j, i) for j in range(rK(c, l)))
assert rg(0) == 0 and 1 <= rg(rN()) and all(0 <= rg(i) and rg(i) < rg(i + 1) for i in range(rN()))
assert all(0 < th(c) and all(0 <= va(c, t) for t in range(10 + nn(c))) and 10 * th(c) <= rg(rN()) ** 2 * sum(vc(c, t) if va(c, t) == 0 else min(vc(c, t), 0) * exp(-va(c, t) * rg(rN()) ** 2) for t in range(10 + nn(c))) and all(rW(c, rL(c), i) <= 0 for i in range(rN())) for c in range(2))
assert all(all(0 < se(rs(c, l, k)) for k in range(rK(c, l))) and all(0 < eta(c, l, i) and 0 <= eta(c, l, i) + rW(c, l, i) and 0 <= rgg(c, l, i) for i in range(rN())) and psd(rN(), lambda i, j: (rt(c, l, i) - rd(c, l, i) + sum(rt(c, l, k) if k - 1 == i else 0 for k in range(rN())) if i == j else 0) - (2 * rt(c, l, i) if i - 1 == j else 0) + sum(rLa(c, l, k, i) * rZ(c, l, k, j) for k in range(rK(c, l)))) for c in range(2) for l in range(rL(c)))
# ---- A finite-rank lower bound on the one-electron operator. Block m has angular momentum m - 5. ----
def nS() -> Nat: ...
def tN(w: Nat, m: Nat) -> Nat: ...
def ts(m: Nat, i: Nat) -> Nat: ...
def tk(m: Nat, i: Nat) -> Nat: ...
def tn(m: Nat, i: Nat) -> Nat: ...
def sdg(s: Nat) -> Nat: ...
def aN(m: Nat) -> Nat: ...
def aS(m: Nat, k: Nat) -> Nat: ...
def an(m: Nat, k: Nat) -> Nat: ...
def aI(m: Nat, s: Nat, n: Nat) -> Nat: ...
def cud(m: Nat, i: Nat, u: Nat) -> Real: ...
def Lam(m: Nat, i: Nat, k: Nat) -> Real: ...
def MM() -> Nat: ...
def om(p: Nat) -> Nat: ...
def oI(p: Nat, k: Nat) -> Real: ...
def oAd(p: Nat, q: Nat) -> Real: ...
def am(m: Nat) -> Nat:
    return (m - 5) + (5 - m)
def sa(s: Nat) -> Real:
    return se(s) if sc(s) == 0 else 0
def sb(s: Nat) -> Real:
    return 0 if sc(s) == 0 else se(s)
dl = 0.08
tau = 0.5 - 15 * eps(0) - 4 * eps(1)
nV = 10 + nn(0) + (10 + nn(1)) + 1
@table(nV)
def Vc(t: Nat) -> Real:
    return dl if t == 0 else vc(0, t - 1) if t - 1 < 10 + nn(0) else vc(1, t - 1 - (10 + nn(0)))
@table(nV)
def Va(t: Nat) -> Real:
    return 0 if t == 0 else va(0, t - 1) if t - 1 < 10 + nn(0) else 0
@table(nV)
def Vb(t: Nat) -> Real:
    return 0 if t == 0 else 0 if t - 1 < 10 + nn(0) else va(1, t - 1 - (10 + nn(0)))
def JV(w: Nat, a: Real, b: Real, k: Nat, n: Nat) -> Real:
    return J1(a, b, k, k, n) if w == 0 else sum(Vc(t) * J1(a + Va(t), b + Vb(t), k, k, n) for t in range(nV)) if w == 1 else sum(Vc(t) * (Vc(t) * J1(a + Va(t) + Va(t), b + Vb(t) + Vb(t), k, k, n) + 2 * sum(Vc(u) * J1(a + Va(t) + Va(u), b + Vb(t) + Vb(u), k, k, n) for u in range(t))) for t in range(nV))
def need(w: Nat, s: Nat, t: Nat, k: Nat, n: Nat) -> Nat:
    return 1 if s <= t and 2 * k + n + 2 * w <= sdg(s) + sdg(t) + 4 else 0
def pi1(x: Nat) -> Nat: ...
def pi2(x: Nat) -> Nat: ...
def Jq(s: Nat, r: Nat, t: Nat, u: Nat) -> Real:
    return 1 / (sa(s) + sa(r) + Va(t) + Va(u) + (sb(s) + sb(r) + Vb(t) + Vb(u)))
@table(nS() * (nS() + 1) // 2, nV * (nV + 1) // 2)
def JqT(x: Nat, y: Nat) -> Real:
    return Jq(pi1(x), pi2(x), pi2(y), pi1(y))
@table(nS() * (nS() + 1) // 2)
def Jb1(x: Nat) -> Real:
    return (sb(pi1(x)) + sb(pi2(x))) * RR
@table(nV * (nV + 1) // 2)
def Jb2(y: Nat) -> Real:
    return (Vb(pi2(y)) + Vb(pi1(y))) * RR
@table(nS() * (nS() + 1) // 2, nV * (nV + 1) // 2)
def JET(x: Nat, y: Nat) -> Real:
    p = PI * JqT(x, y)
    return Vc(pi1(y)) * exp(-((sa(pi1(x)) + sa(pi2(x)) + Va(pi2(y)) + Va(pi1(y))) * RR * ((Jb1(x) + Jb2(y)) * JqT(x, y)))) * sqrt(p) * p
def Jterm(x: Nat, y: Nat, k: Nat, n: Nat) -> Real:
    e = JET(x, y) if k == 0 else JET(x, y) * JqT(x, y) ** k
    return e if n == 0 else e * mom(n, (Jb1(x) + Jb2(y)) * JqT(x, y), 0.5 * JqT(x, y))
def tri(s: Nat, r: Nat) -> Nat:
    return r * (r + 1) // 2 + s
def Jfast(s: Nat, r: Nat, t: Nat, u: Nat, k: Nat, n: Nat) -> Real:
    return Jterm(tri(s, r), tri(u, t), k, n) if pi1(tri(s, r)) == s and pi2(tri(s, r)) == r and pi1(tri(u, t)) == u and pi2(tri(u, t)) == t else Vc(u) * J1(sa(s) + sa(r) + Va(t) + Va(u), sb(s) + sb(r) + Vb(t) + Vb(u), k, k, n) / factorial(k)
def JW(w: Nat, s: Nat, r: Nat, k: Nat, n: Nat) -> Real:
    return factorial(k) * sum(Vc(t) * (Jfast(s, r, t, t, k, n) + 2 * sum(Jfast(s, r, t, u, k, n) for u in range(t))) for t in range(nV)) if w == 2 else JV(w, sa(s) + sa(r), sb(s) + sb(r), k, n)
@table(nS(), nS(), 3, 10, 19)
def JT(s: Nat, t: Nat, w: Nat, k: Nat, n: Nat) -> Real:
    return JW(w, s, t, k, n) if need(w, s, t, k, n) == 1 else 0
def JM(w: Nat, s: Nat, t: Nat, k: Nat, n: Nat) -> Real:
    return JT(s, t, w, k, n) if need(w, s, t, k, n) == 1 else JT(t, s, w, k, n) if need(w, t, s, k, n) == 1 else JV(w, sa(s) + sa(t), sb(s) + sb(t), k, n)
def tM(w: Nat, m: Nat, u: Nat, v: Nat) -> Real:
    return JM(w, ts(m, u), ts(m, v), tk(m, u) + tk(m, v) + am(m), tn(m, u) + tn(m, v))
def hit(m: Nat, s: Nat, k: Nat, n: Nat, u: Nat) -> Nat:
    return 1 if ts(m, u) == s and tk(m, u) == k and tn(m, u) == n else 0
def cnt(m: Nat, s: Nat, k: Nat, n: Nat) -> Nat:
    return sum(hit(m, s, k, n, u) for u in range(tN(2, m)))
def beta(k: Nat, n: Nat) -> Real:
    return 1 / (2 * real(k) + 3) if n == 0 else (1 + beta(k, n - 1) * (2 * (real(k) + (n - 1)) + 1)) / (2 * (real(k) + (n - 1)) + 5)
def sz(s: Nat) -> Real:
    return 0 if sc(s) == 0 else RR
def co(m: Nat, s: Nat, u: Nat, n: Nat, k: Nat, e: Nat) -> Real:
    return sum(choose(e, j) * (-sz(s)) ** (e - j) * hit(m, s, k, j, u) for j in range(e + 1)) if n == 0 else co(m, s, u, n - 1, k, e + 1) if n == 1 else co(m, s, u, n - 1, k, e + 1) - beta(am(m), n - 2) * (co(m, s, u, n - 2, k + 1, e) + co(m, s, u, n - 2, k, e + 2))
@table(11, aN(5), tN(2, 5))
def cx(m: Nat, k: Nat, u: Nat) -> Real:
    return co(m, aS(m, k), u, an(m, k), 0, 0)
# Minus the Laplacian of a primitive is a sum of seven primitives.
def lapc(e: Nat, p: Real, t: Real, a: Nat, b: Nat, n: Nat) -> Real:
    return -(4 * real(a) * b) if e == 0 else -(real(n) * (n - 1)) if e == 1 else -(4 * t * n) if e == 2 else p * (4 * (real(a) + b + n) + 6) - 4 * t * t if e == 3 else 8 * p * t if e == 4 else -(4 * p * p)
def lapk(e: Nat, k: Nat) -> Nat:
    return k - 1 if e == 0 else k + 1 if e == 6 else k
def lapn(e: Nat, n: Nat) -> Nat:
    return n - 2 if e == 1 else n - 1 if e == 2 else n + 1 if e == 4 else n + 2 if e == 5 else n
@table(11, aN(5), tN(2, 5))
def cy(m: Nat, i: Nat, v: Nat) -> Real:
    return tau * sum(cud(am(m), i, u) * sum(lapc(e, sa(ts(m, u)) + sb(ts(m, u)), sb(ts(m, u)) * RR, tk(m, u) + (m - 5), tk(m, u) + (5 - m), tn(m, u)) * hit(m, ts(m, u), lapk(e, tk(m, u)), lapn(e, tn(m, u)), v) for e in range(7)) if ts(m, v) == ts(m, u) else 0 for u in range(tN(1, m)))
@table(11, aN(5), tN(2, 5))
def cr(m: Nat, i: Nat, v: Nat) -> Real:
    return cy(m, i, v) - sum(Lam(am(m), i, k) * cx(m, k, v) for k in range(aN(m)))
@table(3, 11, aN(5), tN(2, 5))
def Wu(w: Nat, m: Nat, i: Nat, v: Nat) -> Real:
    return sum(cud(am(m), i, u) * tM(w, m, v, u) for u in range(tN(1, m))) if i < aN(m) and v < tN(1 if w == 2 else 2, m) else 0
@table(11, aN(5), tN(2, 5))
def Wr(m: Nat, i: Nat, v: Nat) -> Real:
    return sum(cr(m, i, u) * tM(0, m, v, u) for u in range(tN(2, m))) if i < aN(m) and v < tN(2, m) else 0
@table(11, aN(5), aN(5))
def Xm(m: Nat, k: Nat, i: Nat) -> Real:
    return sum(cx(m, k, v) * Wu(0, m, i, v) for v in range(tN(2, m)))
def Hmat(m: Nat, i: Nat, j: Nat) -> Real:
    return sum(cy(m, i, v) * Wu(0, m, j, v) for v in range(tN(2, m))) + sum(cud(am(m), i, v) * Wu(1, m, j, v) for v in range(tN(1, m)))
def Rmat(m: Nat, i: Nat, j: Nat) -> Real:
    return sum(cr(m, i, v) * Wr(m, j, v) for v in range(tN(2, m))) + sum(cr(m, i, v) * Wu(1, m, j, v) for v in range(tN(2, m))) + sum(cr(m, j, v) * Wu(1, m, i, v) for v in range(tN(2, m))) + sum(cud(am(m), i, v) * Wu(2, m, j, v) for v in range(tN(1, m)))
@table(11, aN(5), tN(2, 5))
def Wx(m: Nat, k: Nat, v: Nat) -> Real:
    return sum(0 if cx(m, k, u) == 0 else cx(m, k, u) * tM(0, m, v, u) for u in range(tN(2, m)))
@table(11, aN(5), aN(5))
def oS(m: Nat, k: Nat, l: Nat) -> Real:
    return sum(cx(m, k, v) * Wx(m, l, v) for v in range(tN(2, m)))
def oB(m: Nat, u: Nat, k: Nat) -> Real: ...
def ocn(m: Nat) -> Nat: ...
@table(11, ocn(5), ocn(5))
def oS2(m: Nat, u: Nat, v: Nat) -> Real:
    return sum(oB(m, u, k) * sum(oB(m, v, l) * oS(m, k, l) for l in range(aN(m))) for k in range(aN(m)))
@table(MM(), ocn(5))
def oG(p: Nat, w: Nat) -> Real:
    return oI(p, w) - sum(sum(oI(p, u) * sum(oG(q, v) * oS2(om(q), u, v) for v in range(ocn(om(q)))) for u in range(ocn(om(q)))) / sum(oG(q, u) * sum(oG(q, v) * oS2(om(q), u, v) for v in range(ocn(om(q)))) for u in range(ocn(om(q)))) * oG(q, w) if om(q) == om(p) else 0 for q in range(p))
@table(MM())
def oN(q: Nat) -> Real:
    return sum(oG(q, u) * sum(oG(q, v) * oS2(om(q), u, v) for v in range(ocn(om(q)))) for u in range(ocn(om(q))))
@table(MM(), aN(5))
def oC(p: Nat, u: Nat) -> Real:
    return sum(1 / sqrt(oN(p)) * oG(p, k) * oB(om(p), k, u) for k in range(ocn(om(p))))
def ov(p: Real, q: Real, d: Real) -> Real:
    return n3(p + q) * exp(-(p * q / (p + q)) * d ** 2)
cst = 60 / RR + 153 * wc(3) - 18 * (kap(0) + kap(1) + dl) - sum(9 * wc(k) + wc(k) / n3(2 * wa(k) + 2 * wa(k)) / 2 * sum(bq(c, k, l) * bq(d, k, j) * ov(bp(c, k, l), bp(d, k, j), 0 if c == d else RR) for c in range(2) for l in range(3) for d in range(2) for j in range(3)) for k in range(3))
def oA(p: Nat, q: Nat) -> Real:
    return oAd(p, q) if om(p) == om(q) else 0
@table(MM(), aN(5))
def PX(p: Nat, i: Nat) -> Real:
    return sum(oC(p, k) * Xm(om(p), k, i) for k in range(aN(om(p))))
@table(MM(), tN(2, 5))
def LC(p: Nat, u: Nat) -> Real:
    return sum(oC(p, k) * cx(om(p), k, u) for k in range(aN(om(p))))
assert th(0) + th(1) <= tau and all(0 <= Va(t) and 0 <= Vb(t) for t in range(nV))
assert all(tN(0, m) <= tN(2, m) and tN(1, m) <= tN(2, m) and all(0 < se(ts(m, u)) for u in range(tN(2, m))) and all((sc(ts(m, u)) == 0 and (e == 2 or e == 4)) or cnt(m, ts(m, u), lapk(e, tk(m, u)), lapn(e, tn(m, u))) == 1 for u in range(tN(1, m)) for e in range(7)) and all(an(m, i) < 2 * k + j or (sc(aS(m, i)) == 0 and 2 * k + j != an(m, i)) or cnt(m, aS(m, i), k, j) == 1 for i in range(aN(m)) for k in range(an(m, i) + 1) for j in range(an(m, i) + 1)) for m in range(11))
assert all(l < 6 and sc(rs(c, l, k)) == c and all(l < am(m) or (aI(m, rs(c, l, k), l) < aN(m) and aS(m, aI(m, rs(c, l, k), l)) == rs(c, l, k) and am(m) + an(m, aI(m, rs(c, l, k), l)) == l) for m in range(11)) for c in range(2) for l in range(rL(c)) for k in range(rK(c, l)))
assert all(om(p) < 11 and all(u < tN(0, om(p)) or LC(p, u) == 0 for u in range(tN(2, om(p)))) for p in range(MM()))
assert all(psd(aN(m), lambda i, j: Xm(m, i, j) - (0.5 if i == j else 0)) and psd(aN(m), lambda i, j: Hmat(m, i, j) - 1 / dl * Rmat(m, i, j) - sum(PX(p, i) * sum(oA(p, q) * PX(q, j) for q in range(MM())) if om(p) == m else 0 for p in range(MM()))) for m in range(11))
assert all(0 < oN(p) for p in range(MM()))
def LM() -> Nat:
    return MM()
def Lom(p: Nat) -> Nat:
    return om(p)
def Lnm(m: Nat) -> Nat:
    return tN(0, m)
def Lal(m: Nat, u: Nat) -> Real:
    return sa(ts(m, u))
def Lbe(m: Nat, u: Nat) -> Real:
    return sb(ts(m, u))
def Lkk(m: Nat, u: Nat) -> Nat:
    return tk(m, u)
def Lnz(m: Nat, u: Nat) -> Nat:
    return tn(m, u)
# ---- Two-electron integrals, by the change d in angular momentum. ----
def Lnk(i: Nat) -> Nat: ...
def Lnx(i: Nat) -> Nat: ...
def Ln1(i: Nat) -> Nat: ...
def Ln2(i: Nat) -> Nat: ...
def LnZ() -> Nat: ...
def Lzi(i: Nat) -> Nat: ...
def Lzj(i: Nat) -> Nat: ...
def Lzn(i: Nat) -> Nat: ...
def Lxk(i: Nat, j: Nat) -> Nat: ...
def Lix(i: Nat, j: Nat) -> Nat: ...
def Liz(i: Nat, j: Nat) -> Nat: ...
def Lkid(i: Nat, j: Nat, k: Nat, l: Nat) -> Nat: ...
def Lf1(i: Nat, j: Nat) -> Nat: ...
def Ls1(i: Nat, j: Nat) -> Nat: ...
def Lo1(i: Nat, j: Nat) -> Nat: ...
def Lq2(i: Nat, j: Nat) -> Nat: ...
def Ls2(i: Nat, j: Nat) -> Nat: ...
def Li2(i: Nat, j: Nat) -> Nat: ...
def Lza(i: Nat) -> Real: ...
def Lzb(i: Nat) -> Real: ...
def Lxp(i: Nat, j: Nat) -> Real: ...
def LZr(i: Nat, j: Nat, t: Nat) -> Real:
    return z2(na(4, t), Lza(i), Lzb(i), Lzn(i), Lza(j), Lzb(j), Lzn(j))
@table(LnZ(), nn(4))
def LZT(x: Nat, t: Nat) -> Real:
    return LZr(Lzi(x), Lzj(x), t)
def LZ(i: Nat, j: Nat, t: Nat) -> Real:
    return LZT(j * (j + 1) // 2 + i, t) if Lzi(j * (j + 1) // 2 + i) == i and Lzj(j * (j + 1) // 2 + i) == j else LZr(i, j, t)
assert all(0 <= Lza(Liz(d, i)) and 0 <= Lzb(Liz(d, i)) and 0 < Lxp(d, Lix(d, i)) and Lxp(d, Lix(d, i)) == Lza(Liz(d, i)) + Lzb(Liz(d, i)) for d in range(11) for i in range(Lnk(d)))
assert all(Lkid(m, u, n, v) < Lnk(n - m) and Lza(Liz(n - m, Lkid(m, u, n, v))) == Lal(m, u) + Lal(n, v) and Lzb(Liz(n - m, Lkid(m, u, n, v))) == Lbe(m, u) + Lbe(n, v) and Lzn(Liz(n - m, Lkid(m, u, n, v))) == Lnz(m, u) + Lnz(n, v) and Lxk(n - m, Lix(n - m, Lkid(m, u, n, v))) == Lkk(m, u) + (m - 5) + (Lkk(n, v) + (5 - n)) for n in range(11) for m in range(n + 1) for u in range(Lnm(m)) for v in range(Lnm(n)))
assert all(Lom(s) < 11 and (Lom(s) < Lom(q) or (Lq2(Lom(s) - Lom(q), Li2(q, s)) == q and Ls2(Lom(s) - Lom(q), Li2(q, s)) == s and all(Lf1(Lom(s) - Lom(q), Lo1(Lom(s) - Lom(q), s) + u) == u and Ls1(Lom(s) - Lom(q), Lo1(Lom(s) - Lom(q), s) + u) == s for u in range(Lnm(Lom(q)))))) for q in range(LM()) for s in range(LM()))
def LXYr(d: Nat, i: Nat, j: Nat, t: Nat) -> Real:
    return nc(4, t) * xy2(na(4, t), Lxp(d, i), Lxk(d, i), Lxk(d, i) + d, Lxp(d, j), Lxk(d, j) + d, Lxk(d, j))
@table(Lnx(0), Lnx(0), nn(4))
def LXY_0(i: Nat, j: Nat, t: Nat) -> Real:
    return LXYr(0, i, j, t)
@table(Lnx(1), Lnx(1), nn(4))
def LXY_1(i: Nat, j: Nat, t: Nat) -> Real:
    return LXYr(1, i, j, t)
@table(Lnx(2), Lnx(2), nn(4))
def LXY_2(i: Nat, j: Nat, t: Nat) -> Real:
    return LXYr(2, i, j, t)
@table(Lnx(3), Lnx(3), nn(4))
def LXY_3(i: Nat, j: Nat, t: Nat) -> Real:
    return LXYr(3, i, j, t)
@table(Lnx(4), Lnx(4), nn(4))
def LXY_4(i: Nat, j: Nat, t: Nat) -> Real:
    return LXYr(4, i, j, t)
@table(Lnx(5), Lnx(5), nn(4))
def LXY_5(i: Nat, j: Nat, t: Nat) -> Real:
    return LXYr(5, i, j, t)
@table(Lnx(6), Lnx(6), nn(4))
def LXY_6(i: Nat, j: Nat, t: Nat) -> Real:
    return LXYr(6, i, j, t)
@table(Lnx(7), Lnx(7), nn(4))
def LXY_7(i: Nat, j: Nat, t: Nat) -> Real:
    return LXYr(7, i, j, t)
@table(Lnx(8), Lnx(8), nn(4))
def LXY_8(i: Nat, j: Nat, t: Nat) -> Real:
    return LXYr(8, i, j, t)
@table(Lnx(9), Lnx(9), nn(4))
def LXY_9(i: Nat, j: Nat, t: Nat) -> Real:
    return LXYr(9, i, j, t)
@table(Lnx(10), Lnx(10), nn(4))
def LXY_10(i: Nat, j: Nat, t: Nat) -> Real:
    return LXYr(10, i, j, t)
def LXY(d: Nat, i: Nat, j: Nat, t: Nat) -> Real:
    return LXY_0(i, j, t) if d == 0 else LXY_1(i, j, t) if d == 1 else LXY_2(i, j, t) if d == 2 else LXY_3(i, j, t) if d == 3 else LXY_4(i, j, t) if d == 4 else LXY_5(i, j, t) if d == 5 else LXY_6(i, j, t) if d == 6 else LXY_7(i, j, t) if d == 7 else LXY_8(i, j, t) if d == 8 else LXY_9(i, j, t) if d == 9 else LXY_10(i, j, t) if d == 10 else LXYr(d, i, j, t)
def LKr(d: Nat, i: Nat, j: Nat) -> Real:
    return sum(LXY(d, Lix(d, i), Lix(d, j), t) * LZ(Liz(d, i), Liz(d, j), t) for t in range(nn(4))) if Liz(d, i) <= Liz(d, j) else sum(LXY(d, Lix(d, j), Lix(d, i), t) * LZ(Liz(d, j), Liz(d, i), t) for t in range(nn(4)))
@table(Lnk(0), Lnk(0))
def LK_0(i: Nat, j: Nat) -> Real:
    return LKr(0, i, j)
@table(Lnk(1), Lnk(1))
def LK_1(i: Nat, j: Nat) -> Real:
    return LKr(1, i, j)
@table(Lnk(2), Lnk(2))
def LK_2(i: Nat, j: Nat) -> Real:
    return LKr(2, i, j)
@table(Lnk(3), Lnk(3))
def LK_3(i: Nat, j: Nat) -> Real:
    return LKr(3, i, j)
@table(Lnk(4), Lnk(4))
def LK_4(i: Nat, j: Nat) -> Real:
    return LKr(4, i, j)
@table(Lnk(5), Lnk(5))
def LK_5(i: Nat, j: Nat) -> Real:
    return LKr(5, i, j)
@table(Lnk(6), Lnk(6))
def LK_6(i: Nat, j: Nat) -> Real:
    return LKr(6, i, j)
@table(Lnk(7), Lnk(7))
def LK_7(i: Nat, j: Nat) -> Real:
    return LKr(7, i, j)
@table(Lnk(8), Lnk(8))
def LK_8(i: Nat, j: Nat) -> Real:
    return LKr(8, i, j)
@table(Lnk(9), Lnk(9))
def LK_9(i: Nat, j: Nat) -> Real:
    return LKr(9, i, j)
@table(Lnk(10), Lnk(10))
def LK_10(i: Nat, j: Nat) -> Real:
    return LKr(10, i, j)
def LK(d: Nat, i: Nat, j: Nat) -> Real:
    return LK_0(i, j) if d == 0 else LK_1(i, j) if d == 1 else LK_2(i, j) if d == 2 else LK_3(i, j) if d == 3 else LK_4(i, j) if d == 4 else LK_5(i, j) if d == 5 else LK_6(i, j) if d == 6 else LK_7(i, j) if d == 7 else LK_8(i, j) if d == 8 else LK_9(i, j) if d == 9 else LK_10(i, j) if d == 10 else LKr(d, i, j)
def LH1r(d: Nat, i: Nat, j: Nat) -> Real:
    return sum(LC(Ls1(d, j), v) * LK(d, i, Lkid(Lom(Ls1(d, j)) - d, Lf1(d, j), Lom(Ls1(d, j)), v)) for v in range(Lnm(Lom(Ls1(d, j)))))
@table(Lnk(0), Ln1(0))
def LH1_0(i: Nat, j: Nat) -> Real:
    return LH1r(0, i, j)
@table(Lnk(1), Ln1(1))
def LH1_1(i: Nat, j: Nat) -> Real:
    return LH1r(1, i, j)
@table(Lnk(2), Ln1(2))
def LH1_2(i: Nat, j: Nat) -> Real:
    return LH1r(2, i, j)
@table(Lnk(3), Ln1(3))
def LH1_3(i: Nat, j: Nat) -> Real:
    return LH1r(3, i, j)
@table(Lnk(4), Ln1(4))
def LH1_4(i: Nat, j: Nat) -> Real:
    return LH1r(4, i, j)
@table(Lnk(5), Ln1(5))
def LH1_5(i: Nat, j: Nat) -> Real:
    return LH1r(5, i, j)
@table(Lnk(6), Ln1(6))
def LH1_6(i: Nat, j: Nat) -> Real:
    return LH1r(6, i, j)
@table(Lnk(7), Ln1(7))
def LH1_7(i: Nat, j: Nat) -> Real:
    return LH1r(7, i, j)
@table(Lnk(8), Ln1(8))
def LH1_8(i: Nat, j: Nat) -> Real:
    return LH1r(8, i, j)
@table(Lnk(9), Ln1(9))
def LH1_9(i: Nat, j: Nat) -> Real:
    return LH1r(9, i, j)
@table(Lnk(10), Ln1(10))
def LH1_10(i: Nat, j: Nat) -> Real:
    return LH1r(10, i, j)
def LH1(d: Nat, i: Nat, j: Nat) -> Real:
    return LH1_0(i, j) if d == 0 else LH1_1(i, j) if d == 1 else LH1_2(i, j) if d == 2 else LH1_3(i, j) if d == 3 else LH1_4(i, j) if d == 4 else LH1_5(i, j) if d == 5 else LH1_6(i, j) if d == 6 else LH1_7(i, j) if d == 7 else LH1_8(i, j) if d == 8 else LH1_9(i, j) if d == 9 else LH1_10(i, j) if d == 10 else LH1r(d, i, j)
def LH2r(d: Nat, i: Nat, j: Nat) -> Real:
    return sum(LC(Lq2(d, j), u) * LH1(d, i, Lo1(d, Ls2(d, j)) + u) for u in range(Lnm(Lom(Lq2(d, j)))))
@table(Lnk(0), Ln2(0))
def LH2_0(i: Nat, j: Nat) -> Real:
    return LH2r(0, i, j)
@table(Lnk(1), Ln2(1))
def LH2_1(i: Nat, j: Nat) -> Real:
    return LH2r(1, i, j)
@table(Lnk(2), Ln2(2))
def LH2_2(i: Nat, j: Nat) -> Real:
    return LH2r(2, i, j)
@table(Lnk(3), Ln2(3))
def LH2_3(i: Nat, j: Nat) -> Real:
    return LH2r(3, i, j)
@table(Lnk(4), Ln2(4))
def LH2_4(i: Nat, j: Nat) -> Real:
    return LH2r(4, i, j)
@table(Lnk(5), Ln2(5))
def LH2_5(i: Nat, j: Nat) -> Real:
    return LH2r(5, i, j)
@table(Lnk(6), Ln2(6))
def LH2_6(i: Nat, j: Nat) -> Real:
    return LH2r(6, i, j)
@table(Lnk(7), Ln2(7))
def LH2_7(i: Nat, j: Nat) -> Real:
    return LH2r(7, i, j)
@table(Lnk(8), Ln2(8))
def LH2_8(i: Nat, j: Nat) -> Real:
    return LH2r(8, i, j)
@table(Lnk(9), Ln2(9))
def LH2_9(i: Nat, j: Nat) -> Real:
    return LH2r(9, i, j)
@table(Lnk(10), Ln2(10))
def LH2_10(i: Nat, j: Nat) -> Real:
    return LH2r(10, i, j)
def LH2(d: Nat, i: Nat, j: Nat) -> Real:
    return LH2_0(i, j) if d == 0 else LH2_1(i, j) if d == 1 else LH2_2(i, j) if d == 2 else LH2_3(i, j) if d == 3 else LH2_4(i, j) if d == 4 else LH2_5(i, j) if d == 5 else LH2_6(i, j) if d == 6 else LH2_7(i, j) if d == 7 else LH2_8(i, j) if d == 8 else LH2_9(i, j) if d == 9 else LH2_10(i, j) if d == 10 else LH2r(d, i, j)
def LH3r(d: Nat, i: Nat, j: Nat) -> Real:
    return sum(LC(Ls1(d, j), v) * LH2(d, Lkid(Lom(Ls1(d, j)) - d, Lf1(d, j), Lom(Ls1(d, j)), v), i) for v in range(Lnm(Lom(Ls1(d, j)))))
@table(Ln2(0), Ln1(0))
def LH3_0(i: Nat, j: Nat) -> Real:
    return LH3r(0, i, j) if Ls1(0, j) <= Ls2(0, i) else 0
@table(Ln2(1), Ln1(1))
def LH3_1(i: Nat, j: Nat) -> Real:
    return LH3r(1, i, j) if Ls1(1, j) <= Ls2(1, i) else 0
@table(Ln2(2), Ln1(2))
def LH3_2(i: Nat, j: Nat) -> Real:
    return LH3r(2, i, j) if Ls1(2, j) <= Ls2(2, i) else 0
@table(Ln2(3), Ln1(3))
def LH3_3(i: Nat, j: Nat) -> Real:
    return LH3r(3, i, j) if Ls1(3, j) <= Ls2(3, i) else 0
@table(Ln2(4), Ln1(4))
def LH3_4(i: Nat, j: Nat) -> Real:
    return LH3r(4, i, j) if Ls1(4, j) <= Ls2(4, i) else 0
@table(Ln2(5), Ln1(5))
def LH3_5(i: Nat, j: Nat) -> Real:
    return LH3r(5, i, j) if Ls1(5, j) <= Ls2(5, i) else 0
@table(Ln2(6), Ln1(6))
def LH3_6(i: Nat, j: Nat) -> Real:
    return LH3r(6, i, j) if Ls1(6, j) <= Ls2(6, i) else 0
@table(Ln2(7), Ln1(7))
def LH3_7(i: Nat, j: Nat) -> Real:
    return LH3r(7, i, j) if Ls1(7, j) <= Ls2(7, i) else 0
@table(Ln2(8), Ln1(8))
def LH3_8(i: Nat, j: Nat) -> Real:
    return LH3r(8, i, j) if Ls1(8, j) <= Ls2(8, i) else 0
@table(Ln2(9), Ln1(9))
def LH3_9(i: Nat, j: Nat) -> Real:
    return LH3r(9, i, j) if Ls1(9, j) <= Ls2(9, i) else 0
@table(Ln2(10), Ln1(10))
def LH3_10(i: Nat, j: Nat) -> Real:
    return LH3r(10, i, j) if Ls1(10, j) <= Ls2(10, i) else 0
def LH3(d: Nat, i: Nat, j: Nat) -> Real:
    return (LH3_0(i, j) if d == 0 else LH3_1(i, j) if d == 1 else LH3_2(i, j) if d == 2 else LH3_3(i, j) if d == 3 else LH3_4(i, j) if d == 4 else LH3_5(i, j) if d == 5 else LH3_6(i, j) if d == 6 else LH3_7(i, j) if d == 7 else LH3_8(i, j) if d == 8 else LH3_9(i, j) if d == 9 else LH3_10(i, j) if d == 10 else LH3r(d, i, j)) if Ls1(d, j) <= Ls2(d, i) else LH3r(d, i, j)
# Left out here: 37 repetitive lines, which define LH4r, LH4_0, LH4_1, LH4_2, LH4_3, LH4_4, LH4_5, LH4_6, LH4_7, LH4_8, LH4_9, LH4_10 and more.

def LHS(d: Nat, i: Nat, j: Nat) -> Real:
    return LH4(d, i, j) if Ls2(d, j) <= Ls2(d, i) else LH4(d, j, i)
def LV(p: Nat, q: Nat, r: Nat, s: Nat) -> Real:
    return 0 if Lom(p) + Lom(q) != Lom(r) + Lom(s) else LHS(Lom(p) - Lom(r), Li2(r, p), Li2(q, s)) if Lom(r) <= Lom(p) else LHS(Lom(q) - Lom(s), Li2(s, q), Li2(p, r))
# ---- The sum-of-squares certificate, as Gram matrices of integer rows. ----
def gR() -> Nat: ...
def gb(x: Nat) -> Nat: ...
def gn(x: Nat) -> Nat: ...
def gk(x: Nat) -> Nat: ...
def gj(x: Nat) -> Nat: ...
def g0(x: Nat) -> Nat: ...
def gp(x: Nat) -> Nat: ...
def gs(x: Nat) -> Real: ...
def gH(x: Nat) -> Nat: ...
def gL(x: Nat) -> Nat: ...
def row(w: Nat, p: Nat, q: Nat) -> Nat: ...
def row0() -> Nat: ...
def zC(p: Nat, q: Nat) -> Real: ...
def zH(p: Nat, q: Nat) -> Real: ...
def zN() -> Real: ...
@table(gp(gR()))
def gF(x: Nat) -> Nat:
    return gH(x) * 256 + gL(x) - 128
@table(gR())
def gS(x: Nat) -> Nat:
    return sum(gF(gp(x) + k) for k in range(gk(gb(x))))
def gdot(x: Nat, y: Nat) -> Nat:
    a = gp(x)
    b = gp(y)
    return sum(gF(a + k) * gF(b + k) for k in range(gk(gb(x))))
def GDr(d: Nat, i: Nat, j: Nat) -> Nat:
    return gdot(g0(d) + i, g0(d) + j)
@table(gn(0), gn(0))
def GD_0(i: Nat, j: Nat) -> Nat:
    return GDr(0, i, j)
@table(gn(1), gn(1))
def GD_1(i: Nat, j: Nat) -> Nat:
    return GDr(1, i, j)
@table(gn(2), gn(2))
def GD_2(i: Nat, j: Nat) -> Nat:
    return GDr(2, i, j)
@table(gn(3), gn(3))
def GD_3(i: Nat, j: Nat) -> Nat:
    return GDr(3, i, j)
@table(gn(4), gn(4))
def GD_4(i: Nat, j: Nat) -> Nat:
    return GDr(4, i, j)
@table(gn(5), gn(5))
def GD_5(i: Nat, j: Nat) -> Nat:
    return GDr(5, i, j)
@table(gn(6), gn(6))
def GD_6(i: Nat, j: Nat) -> Nat:
    return GDr(6, i, j)
@table(gn(7), gn(7))
def GD_7(i: Nat, j: Nat) -> Nat:
    return GDr(7, i, j)
@table(gn(8), gn(8))
def GD_8(i: Nat, j: Nat) -> Nat:
    return GDr(8, i, j)
@table(gn(9), gn(9))
def GD_9(i: Nat, j: Nat) -> Nat:
    return GDr(9, i, j)
def GD(d: Nat, i: Nat, j: Nat) -> Nat:
    return GD_0(i, j) if d == 0 else GD_1(i, j) if d == 1 else GD_2(i, j) if d == 2 else GD_3(i, j) if d == 3 else GD_4(i, j) if d == 4 else GD_5(i, j) if d == 5 else GD_6(i, j) if d == 6 else GD_7(i, j) if d == 7 else GD_8(i, j) if d == 8 else GD_9(i, j) if d == 9 else GDr(d, i, j)
def ZL(l: Nat, x: Nat, m: Nat, y: Nat) -> Real:
    return gs(x) * gs(y) * (real((GD(gb(x), gj(x), gj(y)) if g0(gb(x)) + gj(x) == x and g0(gb(x)) + gj(y) == y else gdot(x, y)) + gk(gb(x)) * 70368744177664) - 8388608 * (gS(x) + gS(y))) if l == m and gb(x) == gb(y) and gk(gb(x)) != 0 else 0
def ZG(w: Nat, p: Nat, q: Nat, r: Nat, s: Nat) -> Real:
    return ZL(om(p) + 10 - om(q), row(w, p, q), om(r) + 10 - om(s), row(w, r, s))
def ZQ(p: Nat, q: Nat, r: Nat, s: Nat) -> Real:
    return ZL(om(p) + om(q), row(2, p, q), om(r) + om(s), row(2, r, s))
def ZC(p: Nat, q: Nat) -> Real:
    return zC(p, q) + zC(q, p) if om(p) == om(q) else 0
def ZH(p: Nat, q: Nat) -> Real:
    return zH(p, q) + zH(q, p)
def T2(p: Nat, q: Nat, r: Nat, s: Nat) -> Real:
    return ZG(0, r, p, q, s) - 2 * ZG(1, s, p, q, r) - ZG(1, r, p, q, s) + ZQ(p, q, r, s) + ((zN() if p == r else 0) - ZC(p, r) if q == s else 0)
def LY(p: Nat, q: Nat, r: Nat, s: Nat) -> Real:
    return T2(p, q, r, s) + T2(q, p, s, r)
def T1(p: Nat, q: Nat) -> Real:
    return ZL(10, row0(), om(p) + 10 - om(q), row(0, p, q)) + ZL(om(p) + 10 - om(q), row(0, p, q), 10, row0()) + sum(ZG(0, r, p, r, q) + 3 * ZG(1, r, p, r, q) - 2 * ZQ(r, p, r, q) - 2 * ZQ(p, r, q, r) + ZQ(r, p, q, r) + ZQ(p, r, r, q) for r in range(MM())) - ZH(p, q) + 17 * ZC(p, q) - (34 * zN() if p == q else 0)
T0 = ZL(10, row0(), 10, row0()) + sum(4 * ZQ(p, q, p, q) - 2 * ZQ(p, q, q, p) for p in range(MM()) for q in range(MM())) + 2 * sum(ZH(p, p) for p in range(MM())) + 306 * zN()
assert 0 <= zN() and psd(MM(), lambda p, q: ZC(p, q)) and psd(MM(), lambda p, q: ZH(p, q)) and psd(MM(), lambda p, q: oA(p, q) - T1(p, q))
# ---- The two-electron inequality Y <= 1 / U, block by block, after rounding both matrices to integers. ----
def bc(m: Nat) -> Nat: ...
def bP(m: Nat, i: Nat) -> Nat: ...
def bQ(m: Nat, i: Nat) -> Nat: ...
def bo(m: Nat, i: Nat) -> Nat: ...
def bs(d: Nat, i: Nat) -> Real: ...
def bm(m: Nat) -> Nat:
    return (m - 10) + (10 - m)
def bn(d: Nat) -> Nat:
    return bc(d // 2) * 64
@table(21, bn(0))
def bw(m: Nat, i: Nat) -> Real:
    return sqrt(bo(m, i)) / 2
def BU(m: Nat, t: Nat, i: Nat, j: Nat) -> Real:
    return 2 * bw(m, i) * bw(m, j) * (LV(bP(m, i), bQ(m, i), bP(m, j), bQ(m, j)) + (1 if t == 0 else -1) * LV(bP(m, i), bQ(m, i), bQ(m, j), bP(m, j)))
def BY(m: Nat, t: Nat, i: Nat, j: Nat) -> Real:
    return 2 * bw(m, i) * bw(m, j) * (LY(bP(m, i), bQ(m, i), bP(m, j), bQ(m, j)) + (1 if t == 0 else -1) * LY(bP(m, i), bQ(m, i), bQ(m, j), bP(m, j)))
def rnd(k: Nat, x: Real, a: Nat, s: Nat) -> Nat:
    return a if k == 0 else rnd(k - 1, x, a if x < a + s else a + s, s // 2)
def RUr(d: Nat, i: Nat, j: Nat) -> Nat:
    return rnd(29, BU(10 + d // 2, d % 2, i, j) * bs(d, i) * bs(d, j) + 268435456.49991373, 0, 268435456) + (32 if i == j else 0)
@table(bn(0), bn(0))
def RU_0(i: Nat, j: Nat) -> Nat:
    return RUr(0, i, j)
# Left out here: 63 repetitive lines, which define RU_1, RU_2, RU_3, RU_4, RU_5, RU_6, RU_7, RU_8, RU_9, RU_10, RU_11, RU_12 and more.

def RU(d: Nat, i: Nat, j: Nat) -> Nat:
    return RU_0(i, j) if d == 0 else RU_1(i, j) if d == 1 else RU_2(i, j) if d == 2 else RU_3(i, j) if d == 3 else RU_4(i, j) if d == 4 else RU_5(i, j) if d == 5 else RU_6(i, j) if d == 6 else RU_7(i, j) if d == 7 else RU_8(i, j) if d == 8 else RU_9(i, j) if d == 9 else RU_10(i, j) if d == 10 else RU_11(i, j) if d == 11 else RU_12(i, j) if d == 12 else RU_13(i, j) if d == 13 else RU_14(i, j) if d == 14 else RU_15(i, j) if d == 15 else RU_16(i, j) if d == 16 else RU_17(i, j) if d == 17 else RU_18(i, j) if d == 18 else RU_19(i, j) if d == 19 else RU_20(i, j) if d == 20 else RU_21(i, j) if d == 21 else RUr(d, i, j)
def RYr(d: Nat, i: Nat, j: Nat) -> Nat:
    return rnd(29, BY(10 + d // 2, d % 2, i, j) / (bs(d, i) * bs(d, j)) * 17592186044416 + 268435456.49991373, 0, 268435456) + (32 if i == j else 0)
@table(bn(0), bn(0))
def RY_0(i: Nat, j: Nat) -> Nat:
    return RYr(0, i, j)
# Left out here: 63 repetitive lines, which define RY_1, RY_2, RY_3, RY_4, RY_5, RY_6, RY_7, RY_8, RY_9, RY_10, RY_11, RY_12 and more.

def RY(d: Nat, i: Nat, j: Nat) -> Nat:
    return RY_0(i, j) if d == 0 else RY_1(i, j) if d == 1 else RY_2(i, j) if d == 2 else RY_3(i, j) if d == 3 else RY_4(i, j) if d == 4 else RY_5(i, j) if d == 5 else RY_6(i, j) if d == 6 else RY_7(i, j) if d == 7 else RY_8(i, j) if d == 8 else RY_9(i, j) if d == 9 else RY_10(i, j) if d == 10 else RY_11(i, j) if d == 11 else RY_12(i, j) if d == 12 else RY_13(i, j) if d == 13 else RY_14(i, j) if d == 14 else RY_15(i, j) if d == 15 else RY_16(i, j) if d == 16 else RY_17(i, j) if d == 17 else RY_18(i, j) if d == 18 else RY_19(i, j) if d == 19 else RY_20(i, j) if d == 20 else RY_21(i, j) if d == 21 else RYr(d, i, j)
def DotA(d: Nat, i: Nat, j: Nat) -> Real:
    return sum(real(sum(RY_0(j, c * 64 + k) * RU_0(i, c * 64 + k) for k in range(64))) for c in range(bc(d // 2))) if d == 0 else sum(real(sum(RY_1(j, c * 64 + k) * RU_1(i, c * 64 + k) for k in range(64))) for c in range(bc(d // 2))) if d == 1 else sum(real(sum(RY_2(j, c * 64 + k) * RU_2(i, c * 64 + k) for k in range(64))) for c in range(bc(d // 2))) if d == 2 else sum(real(sum(RY_3(j, c * 64 + k) * RU_3(i, c * 64 + k) for k in range(64))) for c in range(bc(d // 2))) if d == 3 else sum(real(sum(RY_4(j, c * 64 + k) * RU_4(i, c * 64 + k) for k in range(64))) for c in range(bc(d // 2))) if d == 4 else sum(real(sum(RY_5(j, c * 64 + k) * RU_5(i, c * 64 + k) for k in range(64))) for c in range(bc(d // 2))) if d == 5 else sum(real(sum(RY_6(j, c * 64 + k) * RU_6(i, c * 64 + k) for k in range(64))) for c in range(bc(d // 2))) if d == 6 else sum(real(sum(RY_7(j, c * 64 + k) * RU_7(i, c * 64 + k) for k in range(64))) for c in range(bc(d // 2))) if d == 7 else sum(real(sum(RY_8(j, c * 64 + k) * RU_8(i, c * 64 + k) for k in range(64))) for c in range(bc(d // 2))) if d == 8 else sum(real(sum(RY_9(j, c * 64 + k) * RU_9(i, c * 64 + k) for k in range(64))) for c in range(bc(d // 2))) if d == 9 else sum(real(sum(RY(d, j, c * 64 + k) * RU(d, i, c * 64 + k) for k in range(64))) for c in range(bc(d // 2)))
@table(22, bn(0))
def SU(d: Nat, i: Nat) -> Real:
    return real(sum(RU(d, i, k) for k in range(bn(d)))) if i < bn(d) else 0
@table(22, bn(0))
def SV(d: Nat, i: Nat) -> Real:
    return real(sum(RY(d, i, k) for k in range(bn(d)))) if i < bn(d) else 0
def whole(x: Real) -> Nat:
    k = rnd(58, x, 0, 144115188075855872)
    return k if real(k) == x else 0
def RPr(d: Nat, i: Nat, j: Nat) -> Nat:
    return whole(DotA(d, i, j) - 268435456 * (SV(d, j) + SU(d, i)) + real(bn(d)) * 72057594037927936 + 144115188075855872)
@table(bn(0), bn(0))
def RP_0(i: Nat, j: Nat) -> Nat:
    return RPr(0, i, j)
# Left out here: 63 repetitive lines, which define RP_1, RP_2, RP_3, RP_4, RP_5, RP_6, RP_7, RP_8, RP_9, RP_10, RP_11, RP_12 and more.

def RP(d: Nat, i: Nat, j: Nat) -> Nat:
    return RP_0(i, j) if d == 0 else RP_1(i, j) if d == 1 else RP_2(i, j) if d == 2 else RP_3(i, j) if d == 3 else RP_4(i, j) if d == 4 else RP_5(i, j) if d == 5 else RP_6(i, j) if d == 6 else RP_7(i, j) if d == 7 else RP_8(i, j) if d == 8 else RP_9(i, j) if d == 9 else RP_10(i, j) if d == 10 else RP_11(i, j) if d == 11 else RP_12(i, j) if d == 12 else RP_13(i, j) if d == 13 else RP_14(i, j) if d == 14 else RP_15(i, j) if d == 15 else RP_16(i, j) if d == 16 else RP_17(i, j) if d == 17 else RP_18(i, j) if d == 18 else RP_19(i, j) if d == 19 else RP_20(i, j) if d == 20 else RP_21(i, j) if d == 21 else RPr(d, i, j)
def DotB(d: Nat, i: Nat, j: Nat) -> Real:
    return sum(real(sum(RU_0(i, c * 64 + k) * (RP_0(j, c * 64 + k) // 536870912) for k in range(64))) for c in range(bc(d // 2))) * 536870912 + sum(real(sum(RU_0(i, c * 64 + k) * (RP_0(j, c * 64 + k) % 536870912) for k in range(64))) for c in range(bc(d // 2))) if d == 0 else sum(real(sum(RU_1(i, c * 64 + k) * (RP_1(j, c * 64 + k) // 536870912) for k in range(64))) for c in range(bc(d // 2))) * 536870912 + sum(real(sum(RU_1(i, c * 64 + k) * (RP_1(j, c * 64 + k) % 536870912) for k in range(64))) for c in range(bc(d // 2))) if d == 1 else sum(real(sum(RU_2(i, c * 64 + k) * (RP_2(j, c * 64 + k) // 536870912) for k in range(64))) for c in range(bc(d // 2))) * 536870912 + sum(real(sum(RU_2(i, c * 64 + k) * (RP_2(j, c * 64 + k) % 536870912) for k in range(64))) for c in range(bc(d // 2))) if d == 2 else sum(real(sum(RU_3(i, c * 64 + k) * (RP_3(j, c * 64 + k) // 536870912) for k in range(64))) for c in range(bc(d // 2))) * 536870912 + sum(real(sum(RU_3(i, c * 64 + k) * (RP_3(j, c * 64 + k) % 536870912) for k in range(64))) for c in range(bc(d // 2))) if d == 3 else sum(real(sum(RU_4(i, c * 64 + k) * (RP_4(j, c * 64 + k) // 536870912) for k in range(64))) for c in range(bc(d // 2))) * 536870912 + sum(real(sum(RU_4(i, c * 64 + k) * (RP_4(j, c * 64 + k) % 536870912) for k in range(64))) for c in range(bc(d // 2))) if d == 4 else sum(real(sum(RU_5(i, c * 64 + k) * (RP_5(j, c * 64 + k) // 536870912) for k in range(64))) for c in range(bc(d // 2))) * 536870912 + sum(real(sum(RU_5(i, c * 64 + k) * (RP_5(j, c * 64 + k) % 536870912) for k in range(64))) for c in range(bc(d // 2))) if d == 5 else sum(real(sum(RU_6(i, c * 64 + k) * (RP_6(j, c * 64 + k) // 536870912) for k in range(64))) for c in range(bc(d // 2))) * 536870912 + sum(real(sum(RU_6(i, c * 64 + k) * (RP_6(j, c * 64 + k) % 536870912) for k in range(64))) for c in range(bc(d // 2))) if d == 6 else sum(real(sum(RU_7(i, c * 64 + k) * (RP_7(j, c * 64 + k) // 536870912) for k in range(64))) for c in range(bc(d // 2))) * 536870912 + sum(real(sum(RU_7(i, c * 64 + k) * (RP_7(j, c * 64 + k) % 536870912) for k in range(64))) for c in range(bc(d // 2))) if d == 7 else sum(real(sum(RU_8(i, c * 64 + k) * (RP_8(j, c * 64 + k) // 536870912) for k in range(64))) for c in range(bc(d // 2))) * 536870912 + sum(real(sum(RU_8(i, c * 64 + k) * (RP_8(j, c * 64 + k) % 536870912) for k in range(64))) for c in range(bc(d // 2))) if d == 8 else sum(real(sum(RU_9(i, c * 64 + k) * (RP_9(j, c * 64 + k) // 536870912) for k in range(64))) for c in range(bc(d // 2))) * 536870912 + sum(real(sum(RU_9(i, c * 64 + k) * (RP_9(j, c * 64 + k) % 536870912) for k in range(64))) for c in range(bc(d // 2))) if d == 9 else sum(real(sum(RU(d, i, c * 64 + k) * (RP(d, j, c * 64 + k) // 536870912) for k in range(64))) for c in range(bc(d // 2))) * 536870912 + sum(real(sum(RU(d, i, c * 64 + k) * (RP(d, j, c * 64 + k) % 536870912) for k in range(64))) for c in range(bc(d // 2)))
@table(22, bn(0))
def SP(d: Nat, i: Nat) -> Real:
    return sum(real(RP(d, i, k)) - 144115188075855872 for k in range(bn(d))) if i < bn(d) else 0
def UYU(d: Nat, i: Nat, j: Nat) -> Real:
    return DotB(d, i, j) - 144115188075855872 * SU(d, i) - 268435456 * SP(d, j)
assert all(sum(bo(m, i) * ((1 if p == bP(m, i) and q == bQ(m, i) else 0) + (1 if p == bQ(m, i) and q == bP(m, i) else 0)) for m in range(21) for i in range(bc(bm(m)) * 64)) == 2 for p in range(MM()) for q in range(MM()))
assert all(bP(m, i) < MM() and bQ(m, i) < MM() and om(bP(m, i)) + om(bQ(m, i)) == m for m in range(21) for i in range(bc(bm(m)) * 64))
assert all(0 < bs(d, i) and all(0 < RP(d, i, j) and RY(d, i, j) == RY(d, j, i) for j in range(bn(d))) for d in range(22) for i in range(bn(d)))
assert all(psd(bn(2 * bm(m) + t), lambda i, j: real(RU(2 * bm(m) + t, i, j)) - 268435456 - BU(m, t, i, j) * bs(2 * bm(m) + t, i) * bs(2 * bm(m) + t, j)) and psd(bn(2 * bm(m) + t), lambda i, j: real(RY(2 * bm(m) + t, i, j)) - 268435456 - BY(m, t, i, j) / (bs(2 * bm(m) + t, i) * bs(2 * bm(m) + t, j)) * 17592186044416) for m in range(21) for t in range(2))
assert all(psd(bn(d), lambda i, j: (real(RU(d, i, j)) - 268435456) * 17592186044416 - (1 if i == j else 0) - (2 * UYU(d, i, j) if j < i else UYU(d, i, j) if j == i else 0)) for d in range(22))
# ---- The upper bound: a singlet with all double excitations. ----
def UM() -> Nat: ...
def Unv() -> Nat: ...
def Uom(p: Nat) -> Nat: ...
def Unm(m: Nat) -> Nat: ...
def Ual(m: Nat, u: Nat) -> Real: ...
def Ube(m: Nat, u: Nat) -> Real: ...
def Ukk(m: Nat, u: Nat) -> Nat: ...
def Unz(m: Nat, u: Nat) -> Nat: ...
def UI(p: Nat, u: Nat) -> Real: ...
def td(i: Nat, j: Nat, a: Nat, b: Nat) -> Real: ...
def UJ(m: Nat, v: Nat, al: Real, be: Real, a: Nat, b: Nat, n: Nat) -> Real:
    return J1(al + Ual(m, v), be + Ube(m, v), b + (Ukk(m, v) + (m - 5)), a + (Ukk(m, v) + (5 - m)), n + Unz(m, v))
@table(11, Unm(5), Unm(5))
def US(m: Nat, u: Nat, v: Nat) -> Real:
    return UJ(m, v, Ual(m, u), Ube(m, u), Ukk(m, u) + (m - 5), Ukk(m, u) + (5 - m), Unz(m, u))
@table(11, Unm(5), Unm(5))
def Uhm(m: Nat, u: Nat, v: Nat) -> Real:
    return (0.5 + 17 * eps(2)) * sum(lapc(e, Ual(m, u) + Ube(m, u), Ube(m, u) * RR, Ukk(m, u) + (m - 5), Ukk(m, u) + (5 - m), Unz(m, u)) * UJ(m, v, Ual(m, u), Ube(m, u), lapk(e, Ukk(m, u) + (m - 5)), lapk(e, Ukk(m, u) + (5 - m)), lapn(e, Unz(m, u))) for e in range(7)) - sum(nc(3, t) * (15 * UJ(m, v, Ual(m, u) + na(3, t), Ube(m, u) + 0, Ukk(m, u) + (m - 5), Ukk(m, u) + (5 - m), Unz(m, u)) + 4 * UJ(m, v, Ual(m, u) + 0, Ube(m, u) + na(3, t), Ukk(m, u) + (m - 5), Ukk(m, u) + (5 - m), Unz(m, u))) for t in range(nn(3)))
def UB(m: Nat, u: Nat, k: Nat) -> Real: ...
def Ucn(m: Nat) -> Nat: ...
@table(11, Ucn(5), Ucn(5))
def US2(m: Nat, u: Nat, v: Nat) -> Real:
    return sum(UB(m, u, k) * sum(UB(m, v, l) * US(m, k, l) for l in range(Unm(m))) for k in range(Unm(m)))
@table(UM(), Ucn(5))
def UG(p: Nat, w: Nat) -> Real:
    return UI(p, w) - sum(sum(UI(p, u) * sum(UG(q, v) * US2(Uom(q), u, v) for v in range(Ucn(Uom(q)))) for u in range(Ucn(Uom(q)))) / sum(UG(q, u) * sum(UG(q, v) * US2(Uom(q), u, v) for v in range(Ucn(Uom(q)))) for u in range(Ucn(Uom(q)))) * UG(q, w) if Uom(q) == Uom(p) else 0 for q in range(p))
@table(UM())
def UN(q: Nat) -> Real:
    return sum(UG(q, u) * sum(UG(q, v) * US2(Uom(q), u, v) for v in range(Ucn(Uom(q)))) for u in range(Ucn(Uom(q))))
@table(UM(), Unm(5))
def UC(p: Nat, u: Nat) -> Real:
    return sum(1 / sqrt(UN(p)) * UG(p, k) * UB(Uom(p), k, u) for k in range(Ucn(Uom(p))))
# ---- Two-electron integrals, by the change d in angular momentum. ----
def Unk(i: Nat) -> Nat: ...
def Unx(i: Nat) -> Nat: ...
def Un1(i: Nat) -> Nat: ...
def Un2(i: Nat) -> Nat: ...
def UnZ() -> Nat: ...
def Uzi(i: Nat) -> Nat: ...
def Uzj(i: Nat) -> Nat: ...
def Uzn(i: Nat) -> Nat: ...
def Uxk(i: Nat, j: Nat) -> Nat: ...
def Uix(i: Nat, j: Nat) -> Nat: ...
def Uiz(i: Nat, j: Nat) -> Nat: ...
def Ukid(i: Nat, j: Nat, k: Nat, l: Nat) -> Nat: ...
def Uf1(i: Nat, j: Nat) -> Nat: ...
def Us1(i: Nat, j: Nat) -> Nat: ...
def Uo1(i: Nat, j: Nat) -> Nat: ...
def Uq2(i: Nat, j: Nat) -> Nat: ...
def Us2(i: Nat, j: Nat) -> Nat: ...
def Ui2(i: Nat, j: Nat) -> Nat: ...
def Uza(i: Nat) -> Real: ...
def Uzb(i: Nat) -> Real: ...
def Uxp(i: Nat, j: Nat) -> Real: ...
def UZr(i: Nat, j: Nat, t: Nat) -> Real:
    return z2(na(2, t), Uza(i), Uzb(i), Uzn(i), Uza(j), Uzb(j), Uzn(j))
@table(UnZ(), nn(2))
def UZT(x: Nat, t: Nat) -> Real:
    return UZr(Uzi(x), Uzj(x), t)
def UZ(i: Nat, j: Nat, t: Nat) -> Real:
    return UZT(j * (j + 1) // 2 + i, t) if Uzi(j * (j + 1) // 2 + i) == i and Uzj(j * (j + 1) // 2 + i) == j else UZr(i, j, t)
assert all(0 <= Uza(Uiz(d, i)) and 0 <= Uzb(Uiz(d, i)) and 0 < Uxp(d, Uix(d, i)) and Uxp(d, Uix(d, i)) == Uza(Uiz(d, i)) + Uzb(Uiz(d, i)) for d in range(11) for i in range(Unk(d)))
assert all(Ukid(m, u, n, v) < Unk(n - m) and Uza(Uiz(n - m, Ukid(m, u, n, v))) == Ual(m, u) + Ual(n, v) and Uzb(Uiz(n - m, Ukid(m, u, n, v))) == Ube(m, u) + Ube(n, v) and Uzn(Uiz(n - m, Ukid(m, u, n, v))) == Unz(m, u) + Unz(n, v) and Uxk(n - m, Uix(n - m, Ukid(m, u, n, v))) == Ukk(m, u) + (m - 5) + (Ukk(n, v) + (5 - n)) for n in range(11) for m in range(n + 1) for u in range(Unm(m)) for v in range(Unm(n)))
assert all(Uom(s) < 11 and (Uom(s) < Uom(q) or (Uq2(Uom(s) - Uom(q), Ui2(q, s)) == q and Us2(Uom(s) - Uom(q), Ui2(q, s)) == s and all(Uf1(Uom(s) - Uom(q), Uo1(Uom(s) - Uom(q), s) + u) == u and Us1(Uom(s) - Uom(q), Uo1(Uom(s) - Uom(q), s) + u) == s for u in range(Unm(Uom(q)))))) for q in range(UM()) for s in range(UM()))
def UXYr(d: Nat, i: Nat, j: Nat, t: Nat) -> Real:
    return nc(2, t) * xy2(na(2, t), Uxp(d, i), Uxk(d, i), Uxk(d, i) + d, Uxp(d, j), Uxk(d, j) + d, Uxk(d, j))
@table(Unx(0), Unx(0), nn(2))
def UXY_0(i: Nat, j: Nat, t: Nat) -> Real:
    return UXYr(0, i, j, t)
@table(Unx(1), Unx(1), nn(2))
def UXY_1(i: Nat, j: Nat, t: Nat) -> Real:
    return UXYr(1, i, j, t)
@table(Unx(2), Unx(2), nn(2))
def UXY_2(i: Nat, j: Nat, t: Nat) -> Real:
    return UXYr(2, i, j, t)
@table(Unx(3), Unx(3), nn(2))
def UXY_3(i: Nat, j: Nat, t: Nat) -> Real:
    return UXYr(3, i, j, t)
@table(Unx(4), Unx(4), nn(2))
def UXY_4(i: Nat, j: Nat, t: Nat) -> Real:
    return UXYr(4, i, j, t)
@table(Unx(5), Unx(5), nn(2))
def UXY_5(i: Nat, j: Nat, t: Nat) -> Real:
    return UXYr(5, i, j, t)
@table(Unx(6), Unx(6), nn(2))
def UXY_6(i: Nat, j: Nat, t: Nat) -> Real:
    return UXYr(6, i, j, t)
@table(Unx(7), Unx(7), nn(2))
def UXY_7(i: Nat, j: Nat, t: Nat) -> Real:
    return UXYr(7, i, j, t)
@table(Unx(8), Unx(8), nn(2))
def UXY_8(i: Nat, j: Nat, t: Nat) -> Real:
    return UXYr(8, i, j, t)
def UXY(d: Nat, i: Nat, j: Nat, t: Nat) -> Real:
    return UXY_0(i, j, t) if d == 0 else UXY_1(i, j, t) if d == 1 else UXY_2(i, j, t) if d == 2 else UXY_3(i, j, t) if d == 3 else UXY_4(i, j, t) if d == 4 else UXY_5(i, j, t) if d == 5 else UXY_6(i, j, t) if d == 6 else UXY_7(i, j, t) if d == 7 else UXY_8(i, j, t) if d == 8 else UXYr(d, i, j, t)
def UKr(d: Nat, i: Nat, j: Nat) -> Real:
    return sum(UXY(d, Uix(d, i), Uix(d, j), t) * UZ(Uiz(d, i), Uiz(d, j), t) for t in range(nn(2))) if Uiz(d, i) <= Uiz(d, j) else sum(UXY(d, Uix(d, j), Uix(d, i), t) * UZ(Uiz(d, j), Uiz(d, i), t) for t in range(nn(2)))
@table(Unk(0), Unk(0))
def UK_0(i: Nat, j: Nat) -> Real:
    return UKr(0, i, j)
@table(Unk(1), Unk(1))
def UK_1(i: Nat, j: Nat) -> Real:
    return UKr(1, i, j)
@table(Unk(2), Unk(2))
def UK_2(i: Nat, j: Nat) -> Real:
    return UKr(2, i, j)
@table(Unk(3), Unk(3))
def UK_3(i: Nat, j: Nat) -> Real:
    return UKr(3, i, j)
@table(Unk(4), Unk(4))
def UK_4(i: Nat, j: Nat) -> Real:
    return UKr(4, i, j)
@table(Unk(5), Unk(5))
def UK_5(i: Nat, j: Nat) -> Real:
    return UKr(5, i, j)
@table(Unk(6), Unk(6))
def UK_6(i: Nat, j: Nat) -> Real:
    return UKr(6, i, j)
@table(Unk(7), Unk(7))
def UK_7(i: Nat, j: Nat) -> Real:
    return UKr(7, i, j)
@table(Unk(8), Unk(8))
def UK_8(i: Nat, j: Nat) -> Real:
    return UKr(8, i, j)
def UK(d: Nat, i: Nat, j: Nat) -> Real:
    return UK_0(i, j) if d == 0 else UK_1(i, j) if d == 1 else UK_2(i, j) if d == 2 else UK_3(i, j) if d == 3 else UK_4(i, j) if d == 4 else UK_5(i, j) if d == 5 else UK_6(i, j) if d == 6 else UK_7(i, j) if d == 7 else UK_8(i, j) if d == 8 else UKr(d, i, j)
def UH1r(d: Nat, i: Nat, j: Nat) -> Real:
    return sum(UC(Us1(d, j), v) * UK(d, i, Ukid(Uom(Us1(d, j)) - d, Uf1(d, j), Uom(Us1(d, j)), v)) for v in range(Unm(Uom(Us1(d, j)))))
@table(Unk(0), Un1(0))
def UH1_0(i: Nat, j: Nat) -> Real:
    return UH1r(0, i, j)
@table(Unk(1), Un1(1))
def UH1_1(i: Nat, j: Nat) -> Real:
    return UH1r(1, i, j)
@table(Unk(2), Un1(2))
def UH1_2(i: Nat, j: Nat) -> Real:
    return UH1r(2, i, j)
@table(Unk(3), Un1(3))
def UH1_3(i: Nat, j: Nat) -> Real:
    return UH1r(3, i, j)
@table(Unk(4), Un1(4))
def UH1_4(i: Nat, j: Nat) -> Real:
    return UH1r(4, i, j)
@table(Unk(5), Un1(5))
def UH1_5(i: Nat, j: Nat) -> Real:
    return UH1r(5, i, j)
@table(Unk(6), Un1(6))
def UH1_6(i: Nat, j: Nat) -> Real:
    return UH1r(6, i, j)
@table(Unk(7), Un1(7))
def UH1_7(i: Nat, j: Nat) -> Real:
    return UH1r(7, i, j)
@table(Unk(8), Un1(8))
def UH1_8(i: Nat, j: Nat) -> Real:
    return UH1r(8, i, j)
def UH1(d: Nat, i: Nat, j: Nat) -> Real:
    return UH1_0(i, j) if d == 0 else UH1_1(i, j) if d == 1 else UH1_2(i, j) if d == 2 else UH1_3(i, j) if d == 3 else UH1_4(i, j) if d == 4 else UH1_5(i, j) if d == 5 else UH1_6(i, j) if d == 6 else UH1_7(i, j) if d == 7 else UH1_8(i, j) if d == 8 else UH1r(d, i, j)
def UH2r(d: Nat, i: Nat, j: Nat) -> Real:
    return sum(UC(Uq2(d, j), u) * UH1(d, i, Uo1(d, Us2(d, j)) + u) for u in range(Unm(Uom(Uq2(d, j)))))
@table(Unk(0), Un2(0))
def UH2_0(i: Nat, j: Nat) -> Real:
    return UH2r(0, i, j)
@table(Unk(1), Un2(1))
def UH2_1(i: Nat, j: Nat) -> Real:
    return UH2r(1, i, j)
@table(Unk(2), Un2(2))
def UH2_2(i: Nat, j: Nat) -> Real:
    return UH2r(2, i, j)
@table(Unk(3), Un2(3))
def UH2_3(i: Nat, j: Nat) -> Real:
    return UH2r(3, i, j)
@table(Unk(4), Un2(4))
def UH2_4(i: Nat, j: Nat) -> Real:
    return UH2r(4, i, j)
@table(Unk(5), Un2(5))
def UH2_5(i: Nat, j: Nat) -> Real:
    return UH2r(5, i, j)
@table(Unk(6), Un2(6))
def UH2_6(i: Nat, j: Nat) -> Real:
    return UH2r(6, i, j)
@table(Unk(7), Un2(7))
def UH2_7(i: Nat, j: Nat) -> Real:
    return UH2r(7, i, j)
@table(Unk(8), Un2(8))
def UH2_8(i: Nat, j: Nat) -> Real:
    return UH2r(8, i, j)
def UH2(d: Nat, i: Nat, j: Nat) -> Real:
    return UH2_0(i, j) if d == 0 else UH2_1(i, j) if d == 1 else UH2_2(i, j) if d == 2 else UH2_3(i, j) if d == 3 else UH2_4(i, j) if d == 4 else UH2_5(i, j) if d == 5 else UH2_6(i, j) if d == 6 else UH2_7(i, j) if d == 7 else UH2_8(i, j) if d == 8 else UH2r(d, i, j)
def UH3r(d: Nat, i: Nat, j: Nat) -> Real:
    return sum(UC(Us1(d, j), v) * UH2(d, Ukid(Uom(Us1(d, j)) - d, Uf1(d, j), Uom(Us1(d, j)), v), i) for v in range(Unm(Uom(Us1(d, j)))))
@table(Un2(0), Un1(0))
def UH3_0(i: Nat, j: Nat) -> Real:
    return UH3r(0, i, j) if Us1(0, j) <= Us2(0, i) else 0
@table(Un2(1), Un1(1))
def UH3_1(i: Nat, j: Nat) -> Real:
    return UH3r(1, i, j) if Us1(1, j) <= Us2(1, i) else 0
@table(Un2(2), Un1(2))
def UH3_2(i: Nat, j: Nat) -> Real:
    return UH3r(2, i, j) if Us1(2, j) <= Us2(2, i) else 0
@table(Un2(3), Un1(3))
def UH3_3(i: Nat, j: Nat) -> Real:
    return UH3r(3, i, j) if Us1(3, j) <= Us2(3, i) else 0
@table(Un2(4), Un1(4))
def UH3_4(i: Nat, j: Nat) -> Real:
    return UH3r(4, i, j) if Us1(4, j) <= Us2(4, i) else 0
@table(Un2(5), Un1(5))
def UH3_5(i: Nat, j: Nat) -> Real:
    return UH3r(5, i, j) if Us1(5, j) <= Us2(5, i) else 0
@table(Un2(6), Un1(6))
def UH3_6(i: Nat, j: Nat) -> Real:
    return UH3r(6, i, j) if Us1(6, j) <= Us2(6, i) else 0
@table(Un2(7), Un1(7))
def UH3_7(i: Nat, j: Nat) -> Real:
    return UH3r(7, i, j) if Us1(7, j) <= Us2(7, i) else 0
@table(Un2(8), Un1(8))
def UH3_8(i: Nat, j: Nat) -> Real:
    return UH3r(8, i, j) if Us1(8, j) <= Us2(8, i) else 0
def UH3(d: Nat, i: Nat, j: Nat) -> Real:
    return (UH3_0(i, j) if d == 0 else UH3_1(i, j) if d == 1 else UH3_2(i, j) if d == 2 else UH3_3(i, j) if d == 3 else UH3_4(i, j) if d == 4 else UH3_5(i, j) if d == 5 else UH3_6(i, j) if d == 6 else UH3_7(i, j) if d == 7 else UH3_8(i, j) if d == 8 else UH3r(d, i, j)) if Us1(d, j) <= Us2(d, i) else UH3r(d, i, j)
# Left out here: 31 repetitive lines, which define UH4r, UH4_0, UH4_1, UH4_2, UH4_3, UH4_4, UH4_5, UH4_6, UH4_7, UH4_8, UH4.

def UHS(d: Nat, i: Nat, j: Nat) -> Real:
    return UH4(d, i, j) if Us2(d, j) <= Us2(d, i) else UH4(d, j, i)
def UV(p: Nat, q: Nat, r: Nat, s: Nat) -> Real:
    return 0 if Uom(p) + Uom(q) != Uom(r) + Uom(s) else UHS(Uom(p) - Uom(r), Ui2(r, p), Ui2(q, s)) if Uom(r) <= Uom(p) else UHS(Uom(q) - Uom(s), Ui2(s, q), Ui2(p, r))
@table(UM(), UM())
def Uh(p: Nat, q: Nat) -> Real:
    return sum(UC(p, u) * sum(UC(q, v) * Uhm(Uom(q), u, v) for v in range(Unm(Uom(q)))) for u in range(Unm(Uom(q)))) if Uom(p) == Uom(q) else 0
def hs(p: Nat, q: Nat) -> Real:
    return Uh(p // 2, q // 2) if p % 2 == q % 2 else 0
def Vs(p: Nat, q: Nat, r: Nat, s: Nat) -> Real:
    return UV(p // 2, q // 2, r // 2, s // 2) if p % 2 == r % 2 and q % 2 == s % 2 else 0
def Ws(p: Nat, q: Nat, r: Nat, s: Nat) -> Real:
    return Vs(p, q, r, s) - Vs(p, q, s, r)
def t0(i: Nat, j: Nat, a: Nat, b: Nat) -> Real:
    return td(i // 2, j // 2, a // 2, b // 2) if i % 2 == a % 2 and j % 2 == b % 2 else 0
no = 2 * 9
nv = 2 * Unv()
@table(no, no, nv, nv)
def t2(i: Nat, j: Nat, a: Nat, b: Nat) -> Real:
    return t0(i, j, a, b) - t0(j, i, a, b) - t0(i, j, b, a) + t0(j, i, b, a)
cN = 1 + sum(t2(i, j, a, b) * t2(i, j, a, b) for a in range(nv) for b in range(nv) for j in range(no) for i in range(no)) / 4
lad = sum(0 if t2(i, j, a, b) == 0 else t2(i, j, a, b) * sum(0 if t2(i, j, c, d) == 0 else Ws(18 + a, 18 + b, 18 + c, 18 + d) * t2(i, j, c, d) for c in range(nv) for d in range(c)) for j in range(no) for i in range(no) for a in range(nv) for b in range(a))
ring = sum(0 if Ws(18 + a, i, 18 + b, j) == 0 else Ws(18 + a, i, 18 + b, j) * sum(0 if t2(k, j, a, c) == 0 else t2(k, j, a, c) * t2(k, i, b, c) for c in range(nv) for k in range(no)) for a in range(nv) for i in range(no) for b in range(nv) for j in range(no))
cE = (sum(hs(i, i) for i in range(no)) + sum(Ws(i, j, i, j) for i in range(no) for j in range(no)) / 2) * cN + sum(0 if (hs(18 + a, 18 + b) + sum(Ws(18 + a, k, 18 + b, k) for k in range(no))) == 0 else (hs(18 + a, 18 + b) + sum(Ws(18 + a, k, 18 + b, k) for k in range(no))) * (sum(t2(i, j, a, c) * t2(i, j, b, c) for c in range(nv) for j in range(no) for i in range(no)) / 2) for a in range(nv) for b in range(nv)) - sum((hs(i, j) + sum(Ws(i, k, j, k) for k in range(no))) * (sum(t2(k, i, a, b) * t2(k, j, a, b) for a in range(nv) for b in range(nv) for k in range(no)) / 2) for i in range(no) for j in range(no)) + sum(Ws(i, j, 18 + a, 18 + b) * t2(i, j, a, b) for i in range(no) for j in range(no) for a in range(nv) for b in range(nv)) / 2 + sum(Ws(i, j, k, l) * (sum(0 if t2(j, i, a, b) == 0 else t2(j, i, a, b) * t2(l, k, a, b) for a in range(nv) for b in range(nv)) / 2) for i in range(no) for j in range(no) for k in range(no) for l in range(no)) / 4 + lad / 2 - ring
assert UM() == 9 + Unv() and all(0 < UN(p) for p in range(UM())) and all(0 <= Ual(m, u) and 0 <= Ube(m, u) and 0 < Ual(m, u) + Ube(m, u) for m in range(11) for u in range(Unm(m)))
assert show(T0) <= cst - (-357.1541) and cE + (60 / RR - (-355.485)) * cN < 0
```

## Proof

Comments that start with `-->` or `/->` are Lean's own output: what is new in the first goal and its hypotheses before the next tactic, apart from very long entries. In them, … is a subterm that hasn't changed since that goal or hypothesis was last shown.

```lean
--X
def Facts0 : Prop :=
  (∀ «z» : ℕ, «z» < (6 : ℕ) → ((∀ «n» : ℕ, «n» < (3 : ℕ) → (∀ «k» : ℕ, «k» < (Numerics.«pK» «z» «n») → (((0 : ℝ) ≤ (Numerics.«pa» «z» «n» «k»)) ∧ ((«n» ≤ (Numerics.«pI» «z» (2 : ℕ))) ∨ (((0 : ℝ) < (Numerics.«pa» «z» «n» «k»)) ∧ («n» ≤ ((Numerics.«pI» «z» (2 : ℕ)) + (1 : … (the rest restates the numerics in Lean)
--X
def Facts1 : Prop :=
  (∀ «d» : ℕ, «d» < (11 : ℕ) → (∀ «i» : ℕ, «i» < (Numerics.«Lnk» «d») → (((0 : ℝ) ≤ (Numerics.«Lza» (Numerics.«Liz» «d» «i»))) ∧ (((0 : ℝ) ≤ (Numerics.«Lzb» (Numerics.«Liz» «d» «i»))) ∧ (((0 : ℝ) < (Numerics.«Lxp» «d» (Numerics.«Lix» «d» «i»))) ∧ ((Numerics.«Lxp» «d» … (the rest restates the numerics in Lean)
--X
def Facts2 : Prop :=
  (∀ «d» : ℕ, «d» < (11 : ℕ) → (∀ «i» : ℕ, «i» < (Numerics.«Unk» «d») → (((0 : ℝ) ≤ (Numerics.«Uza» (Numerics.«Uiz» «d» «i»))) ∧ (((0 : ℝ) ≤ (Numerics.«Uzb» (Numerics.«Uiz» «d» «i»))) ∧ (((0 : ℝ) < (Numerics.«Uxp» «d» (Numerics.«Uix» «d» «i»))) ∧ ((Numerics.«Uxp» «d» … (the rest restates the numerics in Lean)
section PartA
open MeasureTheory Finset ComplexConjugate Filter Topology
noncomputable section
namespace Z
class WS (E : Type) [TopologicalSpace E] [MeasureSpace E] where
  wt : E → ℝ
  one_le : ∀ x, 1 ≤ wt x
  int : Integrable fun x => (wt x)⁻¹
export WS (wt)
section
variable {E F 𝕜 : Type} [TopologicalSpace E] [MeasureSpace E] [WS E] [TopologicalSpace F] [MeasureSpace F] [WS F] [RCLike 𝕜] {f g : E → 𝕜}
lemma wt_pos (x : E) : 0 < wt x := one_pos.trans_le (WS.one_le x)
structure Dec (f : E → 𝕜) : Prop where
  c : Continuous f
  b : ∀ n : ℕ, ∃ C, ∀ x, wt x ^ n * ‖f x‖ ≤ C
structure Tmp (f : E → 𝕜) : Prop where
  c : Continuous f
  b : ∃ (n : ℕ) (C : ℝ), 0 ≤ C ∧ ∀ x, ‖f x‖ ≤ C * wt x ^ n
lemma Tmp.bdd (h : Continuous f) (C : ℝ) (b : ∀ x, ‖f x‖ ≤ C) : Tmp f :=
  ⟨h, 0, |C|, abs_nonneg _, fun x => by simpa using (b x).trans (le_abs_self _)⟩
lemma Tmp.const (c : 𝕜) : Tmp fun _ : E => c := .bdd continuous_const _ fun _ => le_rfl
lemma Dec.tmp (h : Dec f) : Tmp f := by
  obtain ⟨C, b⟩ := h.b 0; /-> C : ℝ;  b : ∀ (x : E), wt x ^ 0 * ‖f x‖ ≤ C -/ exact .bdd h.c C (by simpa using b)
lemma Dec.zero : Dec fun _ : E => (0:𝕜) := ⟨continuous_const, fun _ => ⟨0, by simp⟩⟩
lemma Dec.add (h : Dec f) (k : Dec g) : Dec fun x => f x + g x := ⟨h.c.add k.c, fun n => by
  --> ⊢ ∃ C, ∀ (x : E), wt x ^ n * ‖f x + g x‖ ≤ C
  obtain ⟨C, a⟩ := h.b n; obtain ⟨D, b⟩ := k.b n
  --> C : ℝ;  a : ∀ (x : E), wt x ^ n * ‖f x‖ ≤ C;  D : ℝ;  b : ∀ (x : E), wt x ^ n * ‖g x‖ ≤ D
  exact ⟨C + D, fun x => by nlinarith [a x, b x, norm_add_le (f x) (g x), pow_pos (wt_pos x) n]⟩⟩
lemma Dec.tmul (k : Dec g) (h : Tmp f) : Dec fun x => f x * g x := ⟨h.c.mul k.c, fun n => by
  --> ⊢ ∃ C, ∀ (x : E), wt x ^ n * ‖f x * g x‖ ≤ C
  obtain ⟨m, C, c, a⟩ := h.b; obtain ⟨D, b⟩ := k.b (n + m)
  --> m : ℕ;  C : ℝ;  c : 0 ≤ C;  a : ∀ (x : E), ‖f x‖ ≤ C * wt x ^ m;  D : ℝ
  --> b : ∀ (x : E), wt x ^ (n + m) * ‖g x‖ ≤ D
  refine ⟨C * D, fun x => ?_⟩
  --> x : E  ⊢ wt x ^ n * ‖f x * g x‖ ≤ C * D
  have := wt_pos x
  --> this : 0 < wt x
  rw [norm_mul]; grw [a x, ← b x]; apply le_of_eq; /-> ⊢ wt x ^ n * (C * wt x ^ m * ‖g x‖) = C * (wt x ^ (n + m) * ‖g x‖) -/ ring⟩
lemma Dec.mult (k : Dec g) (h : Tmp f) : Dec fun x => g x * f x := by simpa only [mul_comm] using k.tmul h
lemma Dec.cmul (k : Dec g) (c : 𝕜) : Dec fun x => c * g x := k.tmul (.const c)
lemma Dec.mul (h : Dec f) (k : Dec g) : Dec fun x => f x * g x := k.tmul h.tmp
lemma Dec.sub (h : Dec f) (k : Dec g) : Dec fun x => f x - g x := by simpa [sub_eq_add_neg] using h.add (k.cmul (-1))
lemma Dec.sum {ι : Type} (s : Finset ι) {f : ι → E → 𝕜} (h : ∀ i ∈ s, Dec (f i)) : Dec fun x => ∑ i ∈ s, f i x := by
  rw [← Finset.sum_fn]; exact Finset.sum_induction _ Dec (fun _ _ => Dec.add) Dec.zero h
lemma Dec.mono {K : Type} [RCLike K] {g : E → K} (h : Dec f) (c : Continuous g) (b : ∀ x, ‖g x‖ ≤ ‖f x‖) : Dec g :=
  ⟨c, fun n => (h.b n).imp fun _ a x => (mul_le_mul_of_nonneg_left (b x) (pow_pos (wt_pos x) n).le).trans (a x)⟩
lemma Dec.cj {f : E → ℂ} (h : Dec f) : Dec fun x => conj (f x) := h.mono h.c.star (by simp)
lemma Dec.re {f : E → ℂ} (h : Dec f) : Dec fun x => (f x).re := h.mono (Complex.continuous_re.comp h.c) fun _ => Complex.abs_re_le_norm _
lemma Dec.cx {f : E → ℝ} (h : Dec f) : Dec fun x => (f x : ℂ) := h.mono (Complex.continuous_ofReal.comp h.c) (by simp)
lemma Tmp.cx {f : E → ℝ} (h : Tmp f) : Tmp fun x => (f x : ℂ) := ⟨Complex.continuous_ofReal.comp h.c, by simpa using h.b⟩
lemma Dec.sq (h : Dec f) : Dec fun x => ‖f x‖ ^ 2 := by
  have := h.mono h.c.norm (by simp); /-> this : Dec fun x => ‖f x‖ -/ simpa only [pow_two] using this.mul this
lemma Dec.comp (h : Dec f) {u : F → E} (c : Continuous u) (K : ℝ) (b : ∀ x, wt x ≤ K * wt (u x)) : Dec fun x => f (u x) :=
  ⟨h.c.comp c, fun n => by
    --> ⊢ ∃ C, ∀ (x : F), wt x ^ n * ‖f (u x)‖ ≤ C
    obtain ⟨C, a⟩ := h.b n
    --> C : ℝ;  a : ∀ (x : E), wt x ^ n * ‖f x‖ ≤ C
    refine ⟨|K| ^ n * C, fun x => ?_⟩
    --> x : F  ⊢ wt x ^ n * ‖f (u x)‖ ≤ |K| ^ n * C
    have := wt_pos x; have := wt_pos (u x)
    --> this✝ : 0 < wt x;  this : 0 < wt (u x)
    have b' : wt x ≤ |K| * wt (u x) := (b x).trans (by gcongr; /-> ⊢ K ≤ |K| -/ exact le_abs_self _)
    grw [b', ← a (u x)]; apply le_of_eq; /-> ⊢ (|K| * wt (u x)) ^ n * ‖f (u x)‖ = |K| ^ n * (wt (u x) ^ n * ‖f (u x)‖) -/ ring⟩
lemma Dec.int [OpensMeasurableSpace E] (h : Dec f) : Integrable f := by
  obtain ⟨C, a⟩ := h.b 1
  --> C : ℝ;  a : ∀ (x : E), wt x ^ 1 * ‖f x‖ ≤ C
  refine (WS.int.mul_const C).mono' h.c.aestronglyMeasurable (.of_forall fun x => ?_)
  --> x : E  ⊢ ‖f x‖ ≤ (wt x)⁻¹ * C
  rw [le_inv_mul_iff₀ (wt_pos x)]; /-> ⊢ wt x * ‖f x‖ ≤ C -/ simpa using a x
instance [SFinite (volume : Measure F)] [SFinite (volume : Measure E)] : WS (E × F) where
  wt x := wt x.1 * wt x.2
  one_le x := one_le_mul_of_one_le_of_one_le (WS.one_le _) (WS.one_le _)
  int := by simp only [mul_inv]; /-> ⊢ Integrable (fun x => (wt x.1)⁻¹ * (wt x.2)⁻¹) volume -/ exact Integrable.mul_prod (WS.int (E := E)) (WS.int (E := F))
instance {n : ℕ} [SigmaFinite (volume : Measure E)] : WS (Fin n → E) where
  wt x := ∏ i, wt (x i)
  one_le x := Finset.one_le_prod fun _ _ => WS.one_le _
  int := by simp only [← prod_inv_distrib]; /-> ⊢ Integrable (fun x => ∏ x_1, (wt (x x_1))⁻¹) volume -/ exact Integrable.fintype_prod fun _ => WS.int (E := E)
lemma wt_pi {n : ℕ} [SigmaFinite (volume : Measure E)] (x : Fin n → E) : wt x = ∏ i, wt (x i) := rfl
variable [SFinite (volume : Measure F)] [SFinite (volume : Measure E)]
lemma wt_prod (x : E × F) : wt x = wt x.1 * wt x.2 := rfl
lemma Dec.ten {g : F → 𝕜} (h : Dec f) (k : Dec g) : Dec fun x : E × F => f x.1 * g x.2 :=
  ⟨h.c.fst'.mul k.c.snd', fun n => by
    --> ⊢ ∃ C, ∀ (x : E × F), wt x ^ n * ‖f x.1 * g x.2‖ ≤ C
    obtain ⟨C, a⟩ := h.b n; obtain ⟨D, b⟩ := k.b n
    --> C : ℝ;  a : ∀ (x : E), wt x ^ n * ‖f x‖ ≤ C;  D : ℝ;  b : ∀ (x : F), wt x ^ n * ‖g x‖ ≤ D
    refine ⟨C * D, fun x => ?_⟩
    --> x : E × F  ⊢ wt x ^ n * ‖f x.1 * g x.2‖ ≤ C * D
    have := wt_pos x.1; have := wt_pos x.2
    --> this✝ : 0 < wt x.1;  this : 0 < wt x.2
    refine le_trans (le_of_eq ?_) (mul_le_mul (a x.1) (b x.2) (by positivity) (le_trans (by positivity) (a x.1)))
    --> ⊢ wt x ^ n * ‖f x.1 * g x.2‖ = wt x.1 ^ n * ‖f x.1‖ * (wt x.2 ^ n * ‖g x.2‖)
    rw [wt_prod, norm_mul]; /-> ⊢ (wt x.1 * wt x.2) ^ n * (‖f x.1‖ * ‖g x.2‖) = wt x.1 ^ n * ‖f x.1‖ * (wt x.2 ^ n * ‖g x.2‖) -/ ring⟩
lemma Dec.marg [OpensMeasurableSpace E] [FirstCountableTopology F] {f : E × F → 𝕜} (h : Dec f) : Dec fun y => ∫ x, f (x, y) := by
  have k : ∀ n : ℕ, ∃ C, ∀ y x, ‖f (x, y)‖ ≤ (wt x)⁻¹ * ((wt y ^ n)⁻¹ * C) := fun n => (h.b (n+1)).imp fun C a y x => by
    --> n : ℕ;  C : ℝ;  a : ∀ (x : E × F), wt x ^ (n + 1) * ‖f x‖ ≤ C;  y : F;  x : E
    --> ⊢ ‖f (x, y)‖ ≤ (wt x)⁻¹ * ((wt y ^ n)⁻¹ * C)
    have := wt_pos x; have := wt_pos y
    --> this✝ : 0 < wt x;  this : 0 < wt y
    rw [le_inv_mul_iff₀ (wt_pos x), le_inv_mul_iff₀ (by positivity), ← mul_assoc]
    --> ⊢ wt y ^ n * wt x * ‖f (x, y)‖ ≤ C
    refine le_trans ?_ (a (x, y))
    --> ⊢ wt y ^ n * wt x * ‖f (x, y)‖ ≤ wt (x, y) ^ (n + 1) * ‖f (x, y)‖
    rw [wt_prod, mul_pow, mul_comm (wt y ^ n)]; gcongr
    --> ⊢ wt x ≤ wt (x, y).1 ^ (n + 1)
    · exact le_self_pow₀ (WS.one_le _) (by simp)
    --> ⊢ 1 ≤ wt y
    · exact WS.one_le _
    --> ⊢ n ≤ n + 1
    · simp
  constructor
  --> ⊢ Continuous[inst✝⁷, PseudoMetricSpace.toUniformSpace.toTopologicalSpace] fun y => ∫ (x : E), f (x, y)
  · obtain ⟨C, a⟩ := k 0
    --> C : ℝ;  a : ∀ (y : F) (x : E), ‖f (x, y)‖ ≤ (wt x)⁻¹ * ((wt y ^ 0)⁻¹ * C)
    have := h.c
    --> this : Continuous[instTopologicalSpaceProd, PseudoMetricSpace.toUniformSpace.toTopologicalSpace] f
    exact continuous_of_dominated (fun y => Continuous.aestronglyMeasurable (by fun_prop)) (fun y => .of_forall (by simpa using a y)) (WS.int.mul_const C) (.of_forall fun x => by fun_prop)
  --> ⊢ ∀ (n : ℕ), ∃ C, ∀ (x : F), wt x ^ n * ‖∫ (x_1 : E), f (x_1, x)‖ ≤ C
  · intro n; obtain ⟨C, a⟩ := k n
    --> n : ℕ;  C : ℝ;  a : ∀ (y : F) (x : E), ‖f (x, y)‖ ≤ (wt x)⁻¹ * ((wt y ^ n)⁻¹ * C)
    refine ⟨(∫ x : E, (wt x)⁻¹) * C, fun y => ?_⟩
    --> y : F  ⊢ wt y ^ n * ‖∫ (x : E), f (x, y)‖ ≤ (∫ (x : E), (wt x)⁻¹) * C
    have := wt_pos y
    --> this : 0 < wt y
    grw [norm_integral_le_of_norm_le (WS.int.mul_const _) (.of_forall (a y))]
    --> ⊢ wt y ^ n * ∫ (x : E), (wt x)⁻¹ * ((wt y ^ n)⁻¹ * C) ≤ (∫ (x : E), (wt x)⁻¹) * C
    rw [integral_mul_const]; apply le_of_eq; /-> ⊢ wt y ^ n * ((∫ (a : E), (wt a)⁻¹) * ((wt y ^ n)⁻¹ * C)) = (∫ (x : E), (wt x)⁻¹) * C -/ field_simp
end
instance : WS Space where
  wt x := (1 + ‖x‖) ^ 4
  one_le x := one_le_pow₀ (by simp)
  int := by simpa using integrable_one_add_norm (E := Space) (μ := volume) (r := 4) (by simp; /-> ⊢ 3 < 4 -/ norm_num)
lemma wt_sp (x : Space) : wt x = (1 + ‖x‖) ^ 4 := rfl
lemma Tmp.co (k : Fin 3) : Tmp fun x : Space => x k := ⟨by fun_prop, 1, 1, zero_le_one, fun x => by
  --> ⊢ ‖x.ofLp k‖ ≤ 1 * wt x ^ 1
  have := PiLp.norm_apply_le x k
  --> this : ‖x.ofLp k‖ ≤ ‖x‖
  have : 1 + ‖x‖ ≤ (1 + ‖x‖) ^ 4 := le_self_pow₀ (by simp) (by simp)
  rw [wt_sp]; /-> ⊢ ‖x.ofLp k‖ ≤ 1 * ((1 + ‖x‖) ^ 4) ^ 1 -/ linarith⟩
lemma Dec.shift {𝕜 : Type} [RCLike 𝕜] {f : Space → 𝕜} (h : Dec f) (c : Space) : Dec fun x => f (x + c) :=
  h.comp (by fun_prop) (wt c) fun x => by
    --> ⊢ wt x ≤ wt c * wt (x + c)
    simp only [wt_sp, ← mul_pow]; gcongr
    --> ⊢ 1 + ‖x‖ ≤ (1 + ‖c‖) * (1 + ‖x + c‖)
    nlinarith [norm_le_add_norm_add x c, norm_nonneg c, norm_nonneg (x + c)]

section
variable {E 𝕜 : Type} [MeasurableSpace E] [RCLike 𝕜] {μ : Measure E} {f g : E → 𝕜} {a b : 𝕜}
/-- `f` is integrable with integral `a`. -/
structure HI (μ : Measure E) (f : E → 𝕜) (a : 𝕜) : Prop where
  i : Integrable f μ
  e : ∫ x, f x ∂μ = a
lemma HI.add (h : HI μ f a) (k : HI μ g b) : HI μ (fun x => f x + g x) (a + b) := ⟨h.i.add k.i, by rw [integral_add h.i k.i, h.e, k.e]⟩
lemma HI.sub (h : HI μ f a) (k : HI μ g b) : HI μ (fun x => f x - g x) (a - b) := ⟨h.i.sub k.i, by rw [integral_sub h.i k.i, h.e, k.e]⟩
lemma HI.cmul (h : HI μ f a) (c : 𝕜) : HI μ (fun x => c * f x) (c * a) := ⟨h.i.const_mul c, by rw [integral_const_mul, h.e]⟩
lemma HI.sum {ι : Type} (s : Finset ι) {f : ι → E → 𝕜} {a : ι → 𝕜} (h : ∀ i ∈ s, HI μ (f i) (a i)) : HI μ (fun x => ∑ i ∈ s, f i x) (∑ i ∈ s, a i) := …  -- left out, as it's much like another proof
lemma HI.usum {ι : Type} [Fintype ι] {f : ι → E → 𝕜} {a : ι → 𝕜} (h : ∀ i, HI μ (f i) (a i)) : HI μ (fun x => ∑ i, f i x) (∑ i, a i) := .sum _ fun i _ => h i
lemma HI.cg (h : HI μ f a) (k : ∀ x, f x = g x) : HI μ g a := funext k ▸ h
lemma HI.cv (h : HI μ f a) (k : a = b) : HI μ f b := k ▸ h
lemma HI.eq (h : HI μ f a) (k : HI μ g b) (e : ∀ x, f x = g x) : a = b := (h.cg e).e.symm.trans k.e
lemma HI.re {f : E → ℂ} {a} (h : HI μ f a) : HI μ (fun x => (f x).re) a.re := ⟨h.i.re, h.e ▸ integral_re h.i⟩
lemma HI.lea {f g : E → ℝ} {a b} (h : HI μ f a) (k : HI μ g b) (e : ∀ᵐ x ∂μ, f x ≤ g x) : a ≤ b := h.e ▸ k.e ▸ integral_mono_ae h.i k.i e
lemma HI.le {f g : E → ℝ} {a b} (h : HI μ f a) (k : HI μ g b) (e : ∀ x, f x ≤ g x) : a ≤ b := h.lea k (.of_forall e)
lemma HI.nn {f : E → ℝ} {a} (h : HI μ f a) (e : ∀ x, 0 ≤ f x) : 0 ≤ a := h.e ▸ integral_nonneg e
end
lemma Dec.hi {E 𝕜 : Type} [TopologicalSpace E] [MeasureSpace E] [WS E] [OpensMeasurableSpace E] [RCLike 𝕜] {f : E → 𝕜} (h : Dec f) : HI volume f (∫ x, f x) := ⟨h.int, rfl⟩
lemma nsq (z : ℂ) : ‖z‖ ^ 2 = z.re ^ 2 + z.im ^ 2 := by rw [Complex.sq_norm, Complex.normSq_apply]; ring
notation "Sm" => ContDiff ℝ ((⊤ : ℕ∞) : WithTop ℕ∞)
section
variable {E : Type} [NormedAddCommGroup E] [NormedSpace ℝ E] {f g : E → ℂ} {v : E}
def D (v : E) (f : E → ℂ) (x : E) : ℂ := fderiv ℝ f x v
@[fun_prop] lemma sm_cx : Sm fun x : ℝ => (x:ℂ) := Complex.ofRealCLM.contDiff
@[fun_prop] lemma sm_D (h : Sm f) : Sm (D v f) := (h.fderiv_right (by simp)).clm_apply contDiff_const
lemma dif (h : Sm f) (x) : DifferentiableAt ℝ f x := h.differentiable (by simp) x
lemma D_add (h : Sm f) (k : Sm g) : D v (fun x => f x + g x) = fun x => D v f x + D v g x := by
  ext x; /-> x : E  ⊢ D v (fun x => f x + g x) x = D v f x + D v g x -/ simp [D, fderiv_fun_add (dif h x) (dif k x)]
lemma D_sub (h : Sm f) (k : Sm g) : D v (fun x => f x - g x) = fun x => D v f x - D v g x := by
  ext x; simp [D, fderiv_fun_sub (dif h x) (dif k x)]
lemma D_mul (h : Sm f) (k : Sm g) : D v (fun x => f x * g x) = fun x => D v f x * g x + f x * D v g x := by
  ext x; simp [D, fderiv_fun_mul (dif h x) (dif k x)]; /-> x : E  ⊢ f x * (fderiv ℝ g x) v + g x * (fderiv ℝ f x) v = (fderiv ℝ f x) v * g x + f x * (fderiv ℝ g x) v -/ ring
lemma D_const (c : ℂ) : D v (fun _ => c) = fun _ => 0 := by ext; /-> ⊢ D v (fun x => c) x✝ = 0 -/ simp [D]
lemma D_cmul (h : Sm f) (c : ℂ) : D v (fun x => c * f x) = fun x => c * D v f x := by simp [D_mul contDiff_const h, D_const]
lemma D_pow (h : Sm f) (n : ℕ) : D v (fun x => f x ^ n) = fun x => n * f x ^ (n-1) * D v f x := by
  ext x; /-> x : E  ⊢ D v (fun x => f x ^ n) x = ↑n * f x ^ (n - 1) * D v f x -/ simp [D, ((dif h x).hasFDerivAt.pow n).fderiv]
lemma D_sum {ι : Type} (s : Finset ι) {f : ι → E → ℂ} (h : ∀ i ∈ s, Sm (f i)) : D v (fun x => ∑ i ∈ s, f i x) = fun x => ∑ i ∈ s, D v (f i) x := by
  ext x; /-> x : E  ⊢ D v (fun x => ∑ i ∈ s, f i x) x = ∑ i ∈ s, D v (f i) x -/ simp [D, fderiv_fun_sum fun i k => dif (h i k) x]
lemma D_cx {f : E → ℝ} (h : Sm f) : D v (fun x => (f x : ℂ)) = fun x => (fderiv ℝ f x v : ℂ) := by
  ext x; /-> x : E  ⊢ D v (fun x => ↑(f x)) x = ↑((fderiv ℝ f x) v) -/ exact congrArg (· v) (Complex.ofRealCLM.hasFDerivAt.comp x (h.differentiable (by simp) x).hasFDerivAt).fderiv
lemma D_line (h : Sm f) (x) : HasDerivAt (fun t : ℝ => f (x + t • v)) (D v f x) 0 := (dif h x).hasFDerivAt.hasLineDerivAt v
lemma D_eq {F : Type} [NormedAddCommGroup F] [NormedSpace ℝ F] {g : F → ℂ} (h : Sm f) (k : Sm g) {x y w} (e : ∀ t : ℝ, f (x + t • v) = g (y + t • w)) : D v f x = D w g y :=
  (D_line h x).unique (by simp only [e]; /-> ⊢ HasDerivAt (fun t => g (y + t • w)) (D w g y) 0 -/ exact D_line k y)
lemma D_exp (h : Sm f) : D v (fun x => Complex.exp (f x)) = fun x => Complex.exp (f x) * D v f x := by
  ext x; /-> x : E  ⊢ D v (fun x => Complex.exp (f x)) x = Complex.exp (f x) * D v f x -/ simp [D, (dif h x).hasFDerivAt.cexp.fderiv]
variable [MeasureSpace E] [WS E]
structure Nice (f : E → ℂ) : Prop where
  s : Sm f
  d : Dec f
  dd : ∀ v, Dec (D v f)
lemma Nice.zero : Nice fun _ : E => 0 := ⟨contDiff_const, .zero, fun v => by rw [D_const]; /-> ⊢ Dec fun x => 0 -/ exact .zero⟩
lemma Nice.add (h : Nice f) (k : Nice g) : Nice fun x => f x + g x := ⟨h.s.add k.s, h.d.add k.d, fun v => by rw [D_add h.s k.s]; exact (h.dd v).add (k.dd v)⟩
lemma Nice.cmul (h : Nice f) (c : ℂ) : Nice fun x => c * f x := ⟨contDiff_const.mul h.s, h.d.cmul c, fun v => by rw [D_cmul h.s]; /-> ⊢ Dec fun x => c * D v f x -/ exact (h.dd v).cmul c⟩
lemma Nice.sub (h : Nice f) (k : Nice g) : Nice fun x => f x - g x := by simpa [sub_eq_add_neg] using h.add (k.cmul (-1))
lemma Nice.sum {ι : Type} (s : Finset ι) {f : ι → E → ℂ} (h : ∀ i ∈ s, Nice (f i)) : Nice fun x => ∑ i ∈ s, f i x := by
  rw [← Finset.sum_fn]; exact Finset.sum_induction _ Nice (fun _ _ => Nice.add) Nice.zero h
end
def ee (k : Fin 3) : Space := EuclideanSpace.single k 1
@[simp] lemma ee_ap (k j) : ee k j = if j = k then 1 else 0 := by simp [ee]
def X (k : Fin 3) (x : Space) : ℂ := x k
@[fun_prop] lemma sm_X (k) : Sm (X k) := by unfold X; /-> ⊢ ContDiff ℝ ↑⊤ fun x => ↑(x.ofLp k) -/ fun_prop
lemma D_X (v k) : D v (X k) = fun _ => (v k : ℂ) := by
  ext x; /-> x : Space  ⊢ D v (X k) x = ↑(v.ofLp k) -/ exact congrArg (· v) (Complex.ofRealCLM.comp (EuclideanSpace.proj k)).fderiv
lemma nrm (x : Space) : ‖x‖ ^ 2 = x 0 ^ 2 + x 1 ^ 2 + x 2 ^ 2 := by simp [EuclideanSpace.norm_sq_eq, Fin.sum_univ_three]
lemma D_lin (v : Space) (f x) : D v f x = ∑ k, X k v * D (ee k) f x := by
  have : v = ∑ k, v k • ee k := by ext j; /-> j : Fin 3  ⊢ v.ofLp j = (∑ k, v.ofLp k • ee k).ofLp j -/ simp
  conv_lhs => rw [D, this]
  --> ⊢ (fderiv ℝ f x) (∑ k, v.ofLp k • ee k) = ∑ k, X k v * D (ee k) f x
  simp [D, X]
lemma D_shift (v c : Space) (f : Space → ℂ) : D v (fun x => f (x + c)) = fun x => D v f (x + c) := by ext; /-> ⊢ D v (fun x => f (x + c)) x✝ = D v f (x✝ + c) -/ simp [D, fderiv_comp_add_right]
lemma Nice.shift {f : Space → ℂ} (h : Nice f) (c) : Nice fun x => f (x + c) :=
  ⟨h.s.comp (by fun_prop), h.d.shift c, fun v => by rw [D_shift]; /-> ⊢ Dec fun x => D v f (x + c) -/ exact (h.dd v).shift c⟩
macro "dsim" : tactic => `(tactic| simp (disch := fun_prop) only [D_add, D_sub, D_mul, D_const, D_pow, D_X, D_exp])
def gr (f : Space → ℂ) (x : Space) : ℝ := ∑ k, ‖D (ee k) f x‖ ^ 2
lemma Nice.gr {f} (h : Nice f) : Dec (gr f) := Dec.sum _ fun _ _ => (h.dd _).sq
def ip (f g : Space → ℂ) : ℂ := ∫ x, conj (f x) * g x
lemma Dec.ip {f g} (h : Dec f) (k : Dec g) : HI volume (fun x => conj (f x) * g x) (ip f g) := (h.cj.mul k).hi
/-- The one-body quadratic form. -/
def e1 (τ : ℝ) (V : Space → ℝ) (f : Space → ℂ) : ℝ := ∫ x, τ * gr f x + V x * ‖f x‖ ^ 2
lemma Nice.e1 {f V} (h : Nice f) (τ) (k : Tmp V) : HI volume (fun x => τ * Z.gr f x + V x * ‖f x‖ ^ 2) (e1 τ V f) := ((h.gr.cmul τ).add (h.d.sq.tmul k)).hi
end Z
end
end PartA
section PartB
open MeasureTheory Finset ComplexConjugate Filter Topology
noncomputable section
namespace Z
def sg : Measure Space := (volume : Measure Space).toSphere.map Subtype.val
instance : IsFiniteMeasure sg := by unfold sg; infer_instance
lemma sg_ae : ∀ᵐ x ∂sg, x ∈ Metric.sphere 0 1 :=
  (ae_map_iff measurable_subtype_coe.aemeasurable Metric.isClosed_sphere.measurableSet).2 (.of_forall fun x => x.2)
lemma sg_hi {𝕜 : Type} [RCLike 𝕜] (f : Space → 𝕜) (h : Continuous f := by fun_prop) : HI sg f (∫ x, f x ∂sg) := by
  refine ⟨?_, rfl⟩
  --> ⊢ Integrable f sg
  rw [← Measure.restrict_eq_self_of_ae_mem sg_ae]; /-> ⊢ Integrable f (sg.restrict (Metric.sphere 0 1)) -/ exact h.continuousOn.integrableOn_compact (isCompact_sphere _ _)
lemma sg_cont {𝕜 : Type} [RCLike 𝕜] {f : ℝ → Space → 𝕜} (h : Continuous fun p : ℝ × Space => f p.1 p.2) : Continuous fun s => ∫ x, f s x ∂sg := by
  rw [← Measure.restrict_eq_self_of_ae_mem sg_ae]; /-> ⊢ … fun s => ∫ (x : Space) in Metric.sphere 0 1, f s x ∂sg -/ exact continuous_parametric_integral_of_continuous h (isCompact_sphere _ _)
lemma sg_der {f g : ℝ → Space → ℂ} (h : ∀ s, Continuous (f s)) (k : Continuous fun p : ℝ × Space => g p.1 p.2)
    (d : ∀ s x, HasDerivAt (f · x) (g s x) s) (s) : HasDerivAt (fun s => ∫ x, f s x ∂sg) (∫ x, g s x ∂sg) s := by
  obtain ⟨C, c⟩ := ((isCompact_closedBall s 1).prod (isCompact_sphere (0:Space) 1)).exists_bound_of_continuousOn k.continuousOn
  --> C : ℝ;  c : ∀ x ∈ Metric.closedBall s 1 ×ˢ Metric.sphere 0 1, ‖g x.1 x.2‖ ≤ C
  exact (hasDerivAt_integral_of_dominated_loc_of_deriv_le (F' := g) (bound := fun _ => C) (Metric.closedBall_mem_nhds s one_pos) (.of_forall fun s => (h s).aestronglyMeasurable) (sg_hi _ (h s)).i
    (k.comp (.prodMk_right s)).aestronglyMeasurable (sg_ae.mono fun x a t b => c (t, x) ⟨b, a⟩) (integrable_const _) (.of_forall fun x t _ => d t x)).2
lemma polar {𝕜 : Type} [RCLike 𝕜] {f : Space → 𝕜} (h : Dec f) : Tendsto (fun T => ∫ s in (0:ℝ)..T, s ^ 2 • ∫ x, f (s • x) ∂sg) atTop (𝓝 (∫ x, f x)) := by
  have m := (volume : Measure Space).measurePreserving_homeomorphUnitSphereProd
  --> m : MeasurePreserving (⇑(homeomorphUnitSphereProd Space)) (Measure.comap Subtype.val volume) (volume.toSphere.prod (Measure.volumeIoiPow (Module.finrank ℝ Space - 1)))
  rw [show Module.finrank ℝ Space - 1 = 2 by simp] at m
  --> m : MeasurePreserving (⇑(homeomorphUnitSphereProd Space)) (Measure.comap Subtype.val volume) (volume.toSphere.prod (Measure.volumeIoiPow 2))
  let g : Metric.sphere (0:Space) 1 × Set.Ioi (0:ℝ) → 𝕜 := fun p => f (p.2.1 • p.1.1)
  have e : ∀ x, g (homeomorphUnitSphereProd Space x) = f x := fun x => by
    --> x : ↑{0}ᶜ  ⊢ g ((homeomorphUnitSphereProd Space) x) = f ↑x
    have : ‖x.1‖ ≠ 0 := norm_ne_zero_iff.2 x.2
    simp [g, this]
  have ms := (measurableSet_singleton (0:Space)).compl
  --> ms : MeasurableSet {0}ᶜ
  have i := (m.integrable_comp_emb (Homeomorph.measurableEmbedding _) (g := g)).1 (by
    --> ⊢ Integrable (g ∘ ⇑(homeomorphUnitSphereProd Space)) (Measure.comap Subtype.val volume)
    simp only [Function.comp_def, e]; /-> ⊢ Integrable (fun x => f ↑x) (Measure.comap Subtype.val volume) -/ exact (integrableOn_iff_comap_subtypeVal ms).1 h.int.integrableOn)
  --> i : Integrable g (volume.toSphere.prod (Measure.volumeIoiPow 2))
  have j := m.integral_comp (Homeomorph.measurableEmbedding _) g
  --> j : ∫ (x : ↑{0}ᶜ), g ((homeomorphUnitSphereProd Space) x) ∂Measure.comap Subtype.val volume = ∫ (y : ↑(Metric.sphere 0 1) × ↑(Set.Ioi 0)), g y ∂volume.toSphere.prod (Measure.volumeIoiPow 2)
  simp only [e] at j
  --> j : ∫ (x : ↑{0}ᶜ), f ↑x ∂Measure.comap Subtype.val volume = …
  rw [integral_subtype_comap ms, restrict_compl_singleton, integral_prod_symm _ i] at j
  --> j : ∫ (x : Space), f x ∂volume = ∫ (y : ↑(Set.Ioi 0)), ∫ (x : ↑(Metric.sphere 0 1)), g (x, y) ∂volume.toSphere ∂Measure.volumeIoiPow 2
  have k : ∀ s, ∫ x, g (x, s) ∂(volume : Measure Space).toSphere = ∫ x, f (s.1 • x) ∂sg := fun s =>
    (integral_map measurable_subtype_coe.aemeasurable (h.c.comp (continuous_const_smul s.1)).aestronglyMeasurable).symm
  have i2 := i.integral_prod_right
  --> i2 : Integrable (fun y => ∫ (x : ↑(Metric.sphere 0 1)), g (x, y) ∂volume.toSphere) (Measure.volumeIoiPow 2)
  simp only [k, Measure.volumeIoiPow, ENNReal.ofReal] at j i2
  --> j : ∫ (x : Space), f x ∂volume = ∫ (y : ↑(Set.Ioi 0)), ∫ (x : Space), f (↑y • x) ∂sg ∂(Measure.comap Subtype.val volume).withDensity fun r => ↑(↑r ^ 2).toNNReal
  --> i2 : Integrable (fun y => ∫ (x : Space), f (↑y • x) ∂sg) ((Measure.comap Subtype.val volume).withDensity fun r => ↑(↑r ^ 2).toNNReal)
  rw [integral_withDensity_eq_integral_smul (by fun_prop)] at j
  --> j : ∫ (x : Space), f x ∂volume = ∫ (x : ↑(Set.Ioi 0)), (↑x ^ 2).toNNReal • ∫ (x_1 : Space), f (↑x • x_1) ∂sg ∂Measure.comap Subtype.val volume
  rw [integrable_withDensity_iff_integrable_smul (by fun_prop)] at i2
  --> i2 : Integrable (fun x => (↑x ^ 2).toNNReal • ∫ (x_1 : Space), f (↑x • x_1) ∂sg) (Measure.comap Subtype.val volume)
  simp only [NNReal.smul_def, Real.coe_toNNReal _ (sq_nonneg _)] at j i2
  --> j : ∫ (x : Space), f x ∂volume = ∫ (x : ↑(Set.Ioi 0)), ↑x ^ 2 • ∫ (x_1 : Space), f (↑x • x_1) ∂sg ∂Measure.comap Subtype.val volume
  --> i2 : Integrable (fun x => ↑x ^ 2 • ∫ (x_1 : Space), f (↑x • x_1) ∂sg) (Measure.comap Subtype.val volume)
  rw [j, integral_subtype_comap measurableSet_Ioi fun s : ℝ => s ^ 2 • ∫ x, f (s • x) ∂sg]
  --> ⊢ Tendsto … atTop (𝓝 (∫ (x : ℝ) in Set.Ioi 0, x ^ 2 • ∫ (x_1 : Space), f (x • x_1) ∂sg ∂volume))
  exact intervalIntegral_tendsto_integral_Ioi _ ((integrableOn_iff_comap_subtypeVal measurableSet_Ioi).2 i2) tendsto_id
open Pointwise in
lemma sg_inv (e : Space ≃ₗᵢ[ℝ] Space) (f : Space → ℂ) : ∫ x, f (e x) ∂sg = ∫ x, f x ∂sg := by
  refine MeasurePreserving.integral_comp ⟨e.continuous.measurable, ?_⟩ e.toHomeomorph.measurableEmbedding f
  --> ⊢ Measure.map (⇑e) sg = sg
  have k : ∀ s, MeasurableSet s → sg s = (Module.finrank ℝ Space) * volume (Set.Ioo (0:ℝ) 1 • (Metric.sphere 0 1 ∩ s)) := fun s h => by
    --> s : Set Space;  h : MeasurableSet s
    --> ⊢ sg s = ↑(Module.finrank ℝ Space) * volume (Set.Ioo 0 1 • (Metric.sphere 0 1 ∩ s))
    rw [sg, Measure.map_apply measurable_subtype_coe h, Measure.toSphere_apply' _ (measurable_subtype_coe h), Subtype.image_preimage_coe]
  ext s h
  --> s : Set Space;  h : MeasurableSet s  ⊢ (Measure.map (⇑e) sg) s = sg s
  rw [Measure.map_apply e.continuous.measurable h, k s h, k _ (e.continuous.measurable h)]
  --> ⊢ ↑(Module.finrank ℝ Space) * volume (Set.Ioo 0 1 • (Metric.sphere 0 1 ∩ ⇑e ⁻¹' s)) = ↑(Module.finrank ℝ Space) * volume (Set.Ioo 0 1 • (Metric.sphere 0 1 ∩ s))
  congr 1
  --> ⊢ volume (Set.Ioo 0 1 • (Metric.sphere 0 1 ∩ ⇑e ⁻¹' s)) = volume (Set.Ioo 0 1 • (Metric.sphere 0 1 ∩ s))
  conv_rhs => rw [← e.measurePreserving.measure_preimage_emb e.toHomeomorph.measurableEmbedding]
  --> ⊢ … = volume (⇑e ⁻¹' …)
  congr 1; ext x; simp only [Set.mem_preimage, Set.mem_smul]
  --> x : Space
  --> ⊢ (∃ x_1 ∈ Set.Ioo 0 1, ∃ y ∈ Metric.sphere 0 1 ∩ ⇑e ⁻¹' s, x_1 • y = x) ↔ ∃ x_1 ∈ Set.Ioo 0 1, ∃ y ∈ Metric.sphere 0 1 ∩ s, x_1 • y = e x
  constructor
  --> ⊢ (∃ x_1 ∈ Set.Ioo 0 1, ∃ y ∈ Metric.sphere 0 1 ∩ ⇑e ⁻¹' s, x_1 • y = x) → ∃ x_1 ∈ Set.Ioo 0 1, ∃ y ∈ Metric.sphere 0 1 ∩ s, x_1 • y = e x
  · rintro ⟨t, a, y, b, rfl⟩; /-> t : ℝ;  a : t ∈ Set.Ioo 0 1;  y : Space;  b : y ∈ Metric.sphere 0 1 ∩ ⇑e ⁻¹' s  ⊢ ∃ x ∈ Set.Ioo 0 1, ∃ y_1 ∈ Metric.sphere 0 1 ∩ s, x • y_1 = e (t • y) -/ exact ⟨t, a, e y, by simpa using b, by simp⟩
  --> ⊢ (∃ x_1 ∈ Set.Ioo 0 1, …) → ∃ x_1 ∈ Set.Ioo 0 1, ∃ y ∈ Metric.sphere 0 1 ∩ ⇑e ⁻¹' s, x_1 • y = x
  · rintro ⟨t, a, y, b, c⟩; /-> t : ℝ;  a : t ∈ Set.Ioo 0 1;  y : Space;  b : y ∈ Metric.sphere 0 1 ∩ s;  c : t • y = e x -/ exact ⟨t, a, e.symm y, by simpa using b, e.injective (by simpa using c)⟩
def rot (i j : Fin 3) (t : ℝ) (x : Space) : Space := x + (Real.cos t - 1) • (x i • ee i + x j • ee j) + Real.sin t • (x i • ee j - x j • ee i)
lemma rot_iso {i j} (h : i ≠ j) (t) : ∃ e : Space ≃ₗᵢ[ℝ] Space, ∀ x, e x = rot i j t x := by
  refine ⟨LinearIsometry.toLinearIsometryEquiv ⟨⟨⟨rot i j t, fun x y => ?_⟩, fun c x => ?_⟩, fun x => ?_⟩ rfl, fun _ => rfl⟩
  --> x y : Space  ⊢ rot i j t (x + y) = rot i j t x + rot i j t y
  · simp only [rot, PiLp.add_apply]; /-> ⊢ x + y + (Real.cos t - 1) • ((x.ofLp i + y.ofLp i) • ee i + (x.ofLp j + y.ofLp j) • ee j) + Real.sin t • ((x.ofLp i + y.ofLp i) • ee j - (x.ofLp j + y.ofLp j) • ee i) = x + (Real.cos t - 1) • (x.ofLp i • ee i + x.ofLp j • ee j) + Real.sin t • (x.ofLp i • ee j - x.ofLp j • ee i) + (y + (Real.cos t - 1) • (y.ofLp i • ee i + y.ofLp j • ee j) + Real.sin t • (y.ofLp i • ee j - y.ofLp j • ee i)) -/ module
  --> c : ℝ;  x : Space
  --> ⊢ { toFun := rot i j t, map_add' := ⋯ }.toFun (c • x) = (RingHom.id ℝ) c • { toFun := rot i j t, map_add' := ⋯ }.toFun x
  · simp only [rot, PiLp.smul_apply, smul_eq_mul, RingHom.id_apply]; /-> ⊢ c • x + (Real.cos t - 1) • ((c * x.ofLp i) • ee i + (c * x.ofLp j) • ee j) + Real.sin t • ((c * x.ofLp i) • ee j - (c * x.ofLp j) • ee i) = c • (x + (Real.cos t - 1) • (x.ofLp i • ee i + x.ofLp j • ee j) + Real.sin t • (x.ofLp i • ee j - x.ofLp j • ee i)) -/ module
  --> x : Space  ⊢ ‖{ toFun := rot i j t, map_add' := ⋯, map_smul' := ⋯ } x‖ = ‖x‖
  · change ‖rot i j t x‖ = _
    --> ⊢ ‖rot i j t x‖ = ‖x‖
    rw [← sq_eq_sq₀ (norm_nonneg _) (norm_nonneg _), nrm, nrm]
    --> ⊢ (rot i j t x).ofLp 0 ^ 2 + (rot i j t x).ofLp 1 ^ 2 + (rot i j t x).ofLp 2 ^ 2 = x.ofLp 0 ^ 2 + x.ofLp 1 ^ 2 + x.ofLp 2 ^ 2
    have := Real.sin_sq_add_cos_sq t
    --> this : Real.sin t ^ 2 + Real.cos t ^ 2 = 1
    fin_cases i <;> fin_cases j <;> simp [rot] at h ⊢ <;> grind
def LL (i j : Fin 3) (f : Space → ℂ) (x : Space) := X i x * D (ee j) f x - X j x * D (ee i) f x
@[fun_prop] lemma sm_LL {i j f} (h : Sm f) : Sm (LL i j f) := by unfold LL; /-> ⊢ ContDiff ℝ ↑⊤ fun x => X i x * D (ee j) f x - X j x * D (ee i) f x -/ fun_prop
lemma D_cont {f : Space → ℂ} (h : Sm f) {u v : ℝ × Space → Space} (a : Continuous u) (b : Continuous v) : Continuous fun p => D (v p) f (u p) :=
  ((h.continuous_fderiv (by simp)).comp a).clm_apply b
lemma LL_int (i j) {f} (h : Sm f) : ∫ x, LL i j f x ∂sg = 0 := by
  by_cases n : i = j
  --> n : i = j
  · simp [LL, n]
  --> n : ¬i = j
  have := sg_der (f := fun t x => f (rot i j t x)) (g := fun t x => D ((-Real.sin t) • (x i • ee i + x j • ee j) + Real.cos t • (x i • ee j - x j • ee i)) f (rot i j t x))
    (fun s => h.continuous.comp (by unfold rot; fun_prop)) (D_cont h (by unfold rot; fun_prop) (by fun_prop))
    (fun s x => (dif h _).hasFDerivAt.comp_hasDerivAt s (((((Real.hasDerivAt_cos s).sub_const 1).smul_const _).const_add x).add ((Real.hasDerivAt_sin s).smul_const _))) 0
  --> this : HasDerivAt (fun s => ∫ (x : Space), f (rot i j s x) ∂sg) (∫ (x : Space), D (-Real.sin 0 • (x.ofLp i • ee i + x.ofLp j • ee j) + Real.cos 0 • (x.ofLp i • ee j - x.ofLp j • ee i)) f (rot i j 0 x) ∂sg) 0
  have k : ∀ t, ∫ x, f (rot i j t x) ∂sg = ∫ x, f x ∂sg := fun t => by
    --> t : ℝ  ⊢ ∫ (x : Space), f (rot i j t x) ∂sg = ∫ (x : Space), f x ∂sg
    obtain ⟨e, k⟩ := rot_iso n t; /-> e : Space ≃ₗᵢ[ℝ] Space;  k : ∀ (x : Space), e x = rot i j t x -/ simp only [← k, sg_inv]
  simp only [k] at this
  --> this : HasDerivAt (fun s => ∫ (x : Space), f x ∂sg) … 0
  simpa [LL, rot, D, X] using this.unique (hasDerivAt_const _ _)
def si (f g : Space → ℂ) : ℂ := ∫ x, conj (f x) * g x ∂sg
lemma si_hi {f g : Space → ℂ} (h : Sm f) (k : Sm g) : HI sg (fun x => conj (f x) * g x) (si f g) := sg_hi _ (h.continuous.star.mul k.continuous)
lemma sm_cj {f : Space → ℂ} (h : Sm f) : Sm fun x => conj (f x) := Complex.conjCLE.contDiff.comp h
lemma D_cj {f : Space → ℂ} (h : Sm f) (v) : D v (fun x => conj (f x)) = fun x => conj (D v f x) := funext fun x => (D_line (sm_cj h) x).unique (D_line h x).star
lemma si_LL (i j) {f g} (h : Sm f) (k : Sm g) : si (LL i j f) g + si f (LL i j g) = 0 := by
  rw [← LL_int i j ((sm_cj h).mul k)]
  --> ⊢ si (LL i j f) g + si f (LL i j g) = ∫ (x : Space), LL i j (fun x => (starRingEnd ℂ) (f x) * g x) x ∂sg
  refine (((si_hi (sm_LL h) k).add (si_hi h (sm_LL k))).cg fun x => ?_).e.symm
  --> x : Space  ⊢ (starRingEnd ℂ) (LL i j f x) * g x + (starRingEnd ℂ) (f x) * LL i j g x = …
  simp [LL, D_mul (sm_cj h) k, D_cj h, X]; /-> ⊢ (↑(x.ofLp i) * (starRingEnd ℂ) (D (ee j) f x) - ↑(x.ofLp j) * (starRingEnd ℂ) (D (ee i) f x)) * g x + (starRingEnd ℂ) (f x) * (↑(x.ofLp i) * D (ee j) g x - ↑(x.ofLp j) * D (ee i) g x) = ↑(x.ofLp i) * ((starRingEnd ℂ) (D (ee j) f x) * g x + (starRingEnd ℂ) (f x) * D (ee j) g x) - ↑(x.ofLp j) * ((starRingEnd ℂ) (D (ee i) f x) * g x + (starRingEnd ℂ) (f x) * D (ee i) g x) -/ ring
def r2 (x : Space) : ℂ := X 0 x * X 0 x + X 1 x * X 1 x + X 2 x * X 2 x
lemma r2_eq (x) : r2 x = (‖x‖ ^ 2 : ℝ) := by rw [nrm]; /-> ⊢ r2 x = ↑(x.ofLp 0 ^ 2 + x.ofLp 1 ^ 2 + x.ofLp 2 ^ 2) -/ simp [r2, X, sq]
structure Hm (l m : ℂ) (f : Space → ℂ) : Prop where
  s : Sm f
  eu : ∀ x, X 0 x * D (ee 0) f x + X 1 x * D (ee 1) f x + X 2 x * D (ee 2) f x = l * f x
  la : ∀ x, D (ee 0) (D (ee 0) f) x + D (ee 1) (D (ee 1) f) x + D (ee 2) (D (ee 2) f) x = 0
  lz : ∀ x, X 0 x * D (ee 1) f x - X 1 x * D (ee 0) f x = m * f x
lemma Hm.eig {l m f g} (h : Hm l m f) (k : Sm g) : ∑ p : Fin 3 × Fin 3, si (LL p.1 p.2 f) (LL p.1 p.2 g) = conj (2 * l * (l + 1)) * si f g := by
  have s := h.s
  --> s : ContDiff ℝ (↑⊤) f
  have e : ∀ x, ∑ p : Fin 3 × Fin 3, LL p.1 p.2 (LL p.1 p.2 f) x = -(2 * l * (l+1)) * f x := fun x => by
    --> x : Space  ⊢ ∑ p, LL p.1 p.2 (LL p.1 p.2 f) x = -(2 * l * (l + 1)) * f x
    have a := fun k => congrArg (fun f => D (ee k) f x) (funext h.eu)
    --> a : ∀ (k : Fin 3), D (ee k) (fun x => X 0 x * D (ee 0) f x + X 1 x * D (ee 1) f x + X 2 x * D (ee 2) f x) x = D (ee k) (fun x => l * f x) x
    simp (disch := fun_prop) only [D_add, D_mul, D_const, D_X] at a
    --> a : ∀ (k : Fin 3), ↑((ee k).ofLp 0) * D (ee 0) f x + X 0 x * D (ee k) (D (ee 0) f) x + (↑((ee k).ofLp 1) * D (ee 1) f x + X 1 x * D (ee k) (D (ee 1) f) x) + (↑((ee k).ofLp 2) * D (ee 2) f x + X 2 x * D (ee k) (D (ee 2) f) x) = 0 * f x + l * D (ee k) f x
    unfold LL; dsim
    have a0 := a 0; have a1 := a 1; have a2 := a 2
    --> a0 : ↑((ee 0).ofLp 0) * D (ee 0) f x + X 0 x * D (ee 0) (D (ee 0) f) x + (↑((ee 0).ofLp 1) * D (ee 1) f x + X 1 x * D (ee 0) (D (ee 1) f) x) + (↑((ee 0).ofLp 2) * D (ee 2) f x + X 2 x * D (ee 0) (D (ee 2) f) x) = 0 * f x + l * D (ee 0) f x
    --> a1 : ↑((ee 1).ofLp 0) * D (ee 0) f x + X 0 x * D (ee 1) (D (ee 0) f) x + (↑((ee 1).ofLp 1) * D (ee 1) f x + X 1 x * D (ee 1) (D (ee 1) f) x) + (↑((ee 1).ofLp 2) * D (ee 2) f x + X 2 x * D (ee 1) (D (ee 2) f) x) = 0 * f x + l * D (ee 1) f x
    --> a2 : ↑((ee 2).ofLp 0) * D (ee 0) f x + X 0 x * D (ee 2) (D (ee 0) f) x + (↑((ee 2).ofLp 1) * D (ee 1) f x + X 1 x * D (ee 2) (D (ee 1) f) x) + (↑((ee 2).ofLp 2) * D (ee 2) f x + X 2 x * D (ee 2) (D (ee 2) f) x) = 0 * f x + l * D (ee 2) f x
    --> ⊢ (long)
    simp [Fintype.sum_prod_type, Fin.sum_univ_three] at a0 a1 a2 ⊢
    --> a0 : D (ee 0) f x + X 0 x * D (ee 0) (D (ee 0) f) x + X 1 x * D (ee 0) (D (ee 1) f) x + X 2 x * D (ee 0) (D (ee 2) f) x = l * D (ee 0) f x
    --> a1 : X 0 x * D (ee 1) (D (ee 0) f) x + (D (ee 1) f x + X 1 x * D (ee 1) (D (ee 1) f) x) + X 2 x * D (ee 1) (D (ee 2) f) x = l * D (ee 1) f x
    --> a2 : X 0 x * D (ee 2) (D (ee 0) f) x + X 1 x * D (ee 2) (D (ee 1) f) x + (D (ee 2) f x + X 2 x * D (ee 2) (D (ee 2) f) x) = l * D (ee 2) f x
    --> ⊢ (long)
    linear_combination 2 * (X 0 x ^ 2 + X 1 x ^ 2 + X 2 x ^ 2) * h.la x - 2 * (X 0 x * a0 + X 1 x * a1 + X 2 x * a2) - 2 * (l + 1) * h.eu x
  simp only [fun i j => eq_neg_of_add_eq_zero_right (si_LL i j (sm_LL (i := i) (j := j) s) k), sum_neg_distrib, neg_eq_iff_eq_neg, ← neg_mul]
  --> ⊢ ∑ x, si (LL x.1 x.2 (LL x.1 x.2 f)) g = -(starRingEnd ℂ) (2 * l * (l + 1)) * si f g
  refine (HI.usum fun p : Fin 3 × Fin 3 => si_hi (sm_LL (sm_LL s)) k).eq ((si_hi s k).cmul _) fun x => ?_
  --> x : Space
  --> ⊢ ∑ i, (starRingEnd ℂ) (LL i.1 i.2 (LL i.1 i.2 f) x) * g x = -(starRingEnd ℂ) (2 * l * (l + 1)) * ((starRingEnd ℂ) (f x) * g x)
  rw [← sum_mul, ← map_sum, e, map_mul, map_neg]; /-> ⊢ -(starRingEnd ℂ) (2 * l * (l + 1)) * (starRingEnd ℂ) (f x) * g x = … -/ ring
def bet (k : ℕ) : ℕ → ℝ
  | 0 => 1 / (2 * k + 3)
  | n+1 => (1 + bet k n * (2 * (k + n) + 1)) / (2 * (k + n) + 5)
def YY (k : ℕ) (w : Space → ℂ) : ℕ → Space → ℂ
  | 0 => w
  | 1 => fun x => X 2 x * w x
  | n+2 => fun x => X 2 x * YY k w (n+1) x - bet k n * (r2 x * YY k w n x)
lemma YY_hm {k : ℕ} {m w} (h : Hm k m w) (z : D (ee 2) w = fun _ => 0) (n : ℕ) : Hm (k + n) m (YY k w n) ∧ Hm (k + (n + 1)) m (YY k w (n+1)) ∧
    (∀ x, D (ee 2) (YY k w (n+1)) x = bet k n * (2 * (k + n) + 3) * YY k w n x) ∧ ∀ x, r2 x * D (ee 2) (YY k w n) x = (2 * (k + n) + 1) * (X 2 x * YY k w n x - YY k w (n+1) x) := by
  induction n with
  | zero =>
    --> ⊢ Hm (↑k + ↑0) m (YY k w 0) ∧ Hm (↑k + (↑0 + 1)) m (YY k w (0 + 1)) ∧ (∀ (x : Space), D (ee 2) (YY k w (0 + 1)) x = ↑(bet k 0) * (2 * (↑k + ↑0) + 3) * YY k w 0 x) ∧ ∀ (x : Space), r2 x * D (ee 2) (YY k w 0) x = (2 * (↑k + ↑0) + 1) * (X 2 x * YY k w 0 x - YY k w (0 + 1) x)
    have s := h.s
    --> s : ContDiff ℝ (↑⊤) w
    have : (2 * k + 3 : ℂ) ≠ 0 := by norm_cast
    simp only [YY]
    --> ⊢ Hm (↑k + ↑0) m w ∧ (Hm (↑k + (↑0 + 1)) m fun x => X 2 x * w x) ∧ (∀ (x : Space), D (ee 2) (fun x => X 2 x * w x) x = ↑(bet k 0) * (2 * (↑k + ↑0) + 3) * w x) ∧ ∀ (x : Space), r2 x * D (ee 2) w x = (2 * (↑k + ↑0) + 1) * (X 2 x * w x - X 2 x * w x)
    refine ⟨by simpa using h, ⟨by fun_prop, fun x => ?_, fun x => ?_, fun x => ?_⟩, fun x => ?_, by simp [z]⟩
    --> x : Space
    --> ⊢ X 0 x * D (ee 0) (fun x => X 2 x * w x) x + X 1 x * D (ee 1) (fun x => X 2 x * w x) x + X 2 x * D (ee 2) (fun x => X 2 x * w x) x = (↑k + (↑0 + 1)) * (X 2 x * w x)
    · dsim; simp; /-> ⊢ X 0 x * (X 2 x * D (ee 0) w x) + X 1 x * (X 2 x * D (ee 1) w x) + X 2 x * (w x + X 2 x * D (ee 2) w x) = (↑k + 1) * (X 2 x * w x) -/ linear_combination X 2 x * h.eu x
    --> x : Space
    --> ⊢ D (ee 0) (D (ee 0) fun x => X 2 x * w x) x + D (ee 1) (D (ee 1) fun x => X 2 x * w x) x + D (ee 2) (D (ee 2) fun x => X 2 x * w x) x = 0
    · dsim; simp; /-> ⊢ X 2 x * D (ee 0) (D (ee 0) w) x + X 2 x * D (ee 1) (D (ee 1) w) x + (D (ee 2) w x + (D (ee 2) w x + X 2 x * D (ee 2) (D (ee 2) w) x)) = 0 -/ linear_combination X 2 x * h.la x + 2 * congrFun z x
    --> x : Space
    --> ⊢ X 0 x * D (ee 1) (fun x => X 2 x * w x) x - X 1 x * D (ee 0) (fun x => X 2 x * w x) x = m * (X 2 x * w x)
    · dsim; simp; /-> ⊢ X 0 x * (X 2 x * D (ee 1) w x) - X 1 x * (X 2 x * D (ee 0) w x) = m * (X 2 x * w x) -/ linear_combination X 2 x * h.lz x
    --> x : Space  ⊢ D (ee 2) (fun x => X 2 x * w x) x = ↑(bet k 0) * (2 * (↑k + ↑0) + 3) * w x
    · dsim; /-> ⊢ ↑((ee 2).ofLp 2) * w x + X 2 x * D (ee 2) w x = ↑(bet k 0) * (2 * (↑k + ↑0) + 3) * w x -/ simp [z, bet, this]
  | succ n ih =>
    --> ih : Hm (↑k + ↑n) m (YY k w n) ∧ Hm (↑k + (↑n + 1)) m (YY k w (n + 1)) ∧ (∀ (x : Space), D (ee 2) (YY k w (n + 1)) x = ↑(bet k n) * (2 * (↑k + ↑n) + 3) * YY k w n x) ∧ ∀ (x : Space), r2 x * D (ee 2) (YY k w n) x = (2 * (↑k + ↑n) + 1) * (X 2 x * YY k w n x - YY k w (n + 1) x)
    --> ⊢ Hm (↑k + ↑(n + 1)) m (YY k w (n + 1)) ∧ Hm (↑k + (↑(n + 1) + 1)) m (YY k w (n + 1 + 1)) ∧ (∀ (x : Space), D (ee 2) (YY k w (n + 1 + 1)) x = ↑(bet k (n + 1)) * (2 * (↑k + ↑(n + 1)) + 3) * YY k w (n + 1) x) ∧ ∀ (x : Space), r2 x * D (ee 2) (YY k w (n + 1)) x = (2 * (↑k + ↑(n + 1)) + 1) * (X 2 x * YY k w (n + 1) x - YY k w (n + 1 + 1) x)
    obtain ⟨a, b, c, d⟩ := ih
    --> a : Hm (↑k + ↑n) m (YY k w n);  b : Hm (↑k + (↑n + 1)) m (YY k w (n + 1))
    --> c : ∀ (x : Space), D (ee 2) (YY k w (n + 1)) x = ↑(bet k n) * (2 * (↑k + ↑n) + 3) * YY k w n x
    --> d : ∀ (x : Space), r2 x * D (ee 2) (YY k w n) x = (2 * (↑k + ↑n) + 1) * (X 2 x * YY k w n x - YY k w (n + 1) x)
    have e : (bet k (n+1) : ℂ) * (2 * (k + (n + 1)) + 3) = 1 + bet k n * (2 * (k + n) + 1) := by
      have : (2 * (k + n) + 5 : ℂ) ≠ 0 := by norm_cast
      rw [bet]; push_cast; field_simp; /-> ⊢ (1 + ↑(bet k n) * (2 * (↑k + ↑n) + 1)) * (2 * (↑k + (↑n + 1)) + 3) = (1 + ↑(bet k n) * (2 * (↑k + ↑n) + 1)) * (2 * (↑k + ↑n) + 5) -/ ring
    rw [YY]; push_cast; rw [e]
    generalize YY k w n = f at *; generalize YY k w (n+1) = g at *
    --> f : Space → ℂ;  a : Hm (↑k + ↑n) m f;  g : Space → ℂ;  b : Hm (↑k + (↑n + 1)) m g
    --> c : ∀ (x : Space), D (ee 2) g x = ↑(bet k n) * (2 * (↑k + ↑n) + 3) * f x
    --> d : ∀ (x : Space), r2 x * D (ee 2) f x = (2 * (↑k + ↑n) + 1) * (X 2 x * f x - g x)
    --> ⊢ Hm (↑k + (↑n + 1)) m g ∧ (Hm (↑k + (↑n + 1 + 1)) m fun x => X 2 x * g x - ↑(bet k n) * (r2 x * f x)) ∧ (∀ (x : Space), D (ee 2) (fun x => X 2 x * g x - ↑(bet k n) * (r2 x * f x)) x = (1 + ↑(bet k n) * (2 * (↑k + ↑n) + 1)) * g x) ∧ ∀ (x : Space), r2 x * D (ee 2) g x = (2 * (↑k + (↑n + 1)) + 1) * (X 2 x * g x - (X 2 x * g x - ↑(bet k n) * (r2 x * f x)))
    have s := a.s; have t := b.s
    --> s : ContDiff ℝ (↑⊤) f;  t : ContDiff ℝ (↑⊤) g
    generalize (bet k n : ℂ) = β at *
    --> β : ℂ;  e : ↑(bet k (n + 1)) * (2 * (↑k + (↑n + 1)) + 3) = 1 + β * (2 * (↑k + ↑n) + 1)
    --> c : ∀ (x : Space), D (ee 2) g x = β * (2 * (↑k + ↑n) + 3) * f x
    --> ⊢ Hm (↑k + (↑n + 1)) m g ∧ (Hm (↑k + (↑n + 1 + 1)) m fun x => X 2 x * g x - β * (r2 x * f x)) ∧ (∀ (x : Space), D (ee 2) (fun x => X 2 x * g x - β * (r2 x * f x)) x = (1 + β * (2 * (↑k + ↑n) + 1)) * g x) ∧ ∀ (x : Space), r2 x * D (ee 2) g x = (2 * (↑k + (↑n + 1)) + 1) * (X 2 x * g x - (X 2 x * g x - β * (r2 x * f x)))
    unfold r2 at *
    --> d : ∀ (x : Space), (X 0 x * X 0 x + X 1 x * X 1 x + X 2 x * X 2 x) * D (ee 2) f x = …  ⊢ (long)
    refine ⟨b, ⟨by fun_prop, fun x => ?_, fun x => ?_, fun x => ?_⟩, fun x => ?_, fun x => by rw [c]; /-> x : Space  ⊢ (X 0 x * X 0 x + X 1 x * X 1 x + X 2 x * X 2 x) * (β * (2 * (↑k + ↑n) + 3) * f x) = (2 * (↑k + (↑n + 1)) + 1) * (X 2 x * g x - (X 2 x * g x - β * ((X 0 x * X 0 x + X 1 x * X 1 x + X 2 x * X 2 x) * f x))) -/ ring⟩
    --> x : Space
    --> ⊢ X 0 x * D (ee 0) (fun x => X 2 x * g x - β * ((X 0 x * X 0 x + X 1 x * X 1 x + X 2 x * X 2 x) * f x)) x + X 1 x * D (ee 1) (fun x => X 2 x * g x - β * ((X 0 x * X 0 x + X 1 x * X 1 x + X 2 x * X 2 x) * f x)) x + X 2 x * D (ee 2) (fun x => X 2 x * g x - β * ((X 0 x * X 0 x + X 1 x * X 1 x + X 2 x * X 2 x) * f x)) x = (↑k + (↑n + 1 + 1)) * (X 2 x * g x - β * ((X 0 x * X 0 x + X 1 x * X 1 x + X 2 x * X 2 x) * f x))
    · dsim; simp; /-> ⊢ X 0 x * (X 2 x * D (ee 0) g x - β * ((X 0 x + X 0 x) * f x + … * D (ee 0) f x)) + X 1 x * (X 2 x * D (ee 1) g x - β * ((X 1 x + X 1 x) * f x + … * D (ee 1) f x)) + X 2 x * (g x + X 2 x * D (ee 2) g x - β * ((X 2 x + X 2 x) * f x + … * D (ee 2) f x)) = … -/ linear_combination X 2 x * b.eu x - β * (X 0 x ^ 2 + X 1 x ^ 2 + X 2 x ^ 2) * a.eu x
    --> x : Space
    --> ⊢ D (ee 0) (D (ee 0) fun x => X 2 x * g x - β * ((X 0 x * X 0 x + X 1 x * X 1 x + X 2 x * X 2 x) * f x)) x + D (ee 1) (D (ee 1) fun x => X 2 x * g x - β * ((X 0 x * X 0 x + X 1 x * X 1 x + X 2 x * X 2 x) * f x)) x + D (ee 2) (D (ee 2) fun x => X 2 x * g x - β * ((X 0 x * X 0 x + X 1 x * X 1 x + X 2 x * X 2 x) * f x)) x = 0
    · dsim; simp; linear_combination X 2 x * b.la x - β * (X 0 x ^ 2 + X 1 x ^ 2 + X 2 x ^ 2) * a.la x + 2 * c x - 4 * β * a.eu x
    --> x : Space
    --> ⊢ X 0 x * D (ee 1) (fun x => X 2 x * g x - β * ((X 0 x * X 0 x + X 1 x * X 1 x + X 2 x * X 2 x) * f x)) x - X 1 x * D (ee 0) (fun x => X 2 x * g x - β * ((X 0 x * X 0 x + X 1 x * X 1 x + X 2 x * X 2 x) * f x)) x = m * (X 2 x * g x - β * ((X 0 x * X 0 x + X 1 x * X 1 x + X 2 x * X 2 x) * f x))
    · dsim; simp; /-> ⊢ X 0 x * (X 2 x * D (ee 1) g x - β * ((X 1 x + X 1 x) * f x + … * D (ee 1) f x)) - X 1 x * (X 2 x * D (ee 0) g x - β * ((X 0 x + X 0 x) * f x + … * D (ee 0) f x)) = … -/ linear_combination X 2 x * b.lz x - β * (X 0 x ^ 2 + X 1 x ^ 2 + X 2 x ^ 2) * a.lz x
    --> x : Space
    --> ⊢ D (ee 2) (fun x => X 2 x * g x - β * ((X 0 x * X 0 x + X 1 x * X 1 x + X 2 x * X 2 x) * f x)) x = (1 + β * (2 * (↑k + ↑n) + 1)) * g x
    · dsim; simp; /-> ⊢ g x + X 2 x * D (ee 2) g x - β * ((X 2 x + X 2 x) * f x + … * D (ee 2) f x) = (1 + β * (2 * (↑k + ↑n) + 1)) * g x -/ linear_combination X 2 x * c x - β * d x
def zp (x : Space) := X 0 x + Complex.I * X 1 x
def zm (x : Space) := X 0 x + -Complex.I * X 1 x
lemma base_hm (s : ℂ) (h : s * s = -1) (k : ℕ) : Hm k (s * k) fun x => (X 0 x + s * X 1 x) ^ k := by
  refine ⟨by fun_prop, fun x => ?_, fun x => ?_, fun x => ?_⟩ <;> dsim <;> rcases k with _ | k <;> simp [pow_succ] <;> grind
def Y (j : ℤ × ℕ) := YY j.1.natAbs (fun x => zp x ^ j.1.toNat * zm x ^ (-j.1).toNat) j.2
def dg (j : ℤ × ℕ) : ℕ := j.1.natAbs + j.2
lemma Y_hm (j) : Hm (dg j) (Complex.I * j.1) (Y j) := by
  obtain ⟨m, n⟩ := j
  --> m : ℤ;  n : ℕ  ⊢ Hm (↑(dg (m, n))) (Complex.I * ↑(m, n).1) (Y (m, n))
  obtain ⟨k, rfl | rfl⟩ := m.eq_nat_or_neg
  --> k : ℕ  ⊢ Hm (↑(dg (↑k, n))) (Complex.I * ↑(↑k, n).1) (Y (↑k, n))
  · simpa [Y, dg, zp] using (YY_hm (base_hm Complex.I (by simp) k) (by dsim; simp) n).1
  --> k : ℕ  ⊢ Hm (↑(dg (-↑k, n))) (Complex.I * ↑(-↑k, n).1) (Y (-↑k, n))
  · simpa [Y, dg, zm] using (YY_hm (base_hm (-Complex.I) (by simp) k) (by dsim; simp) n).1
lemma Y_smul (j) (s : ℝ) (x) : Y j (s • x) = s ^ dg j * Y j x := by
  obtain ⟨m, n⟩ := j
  --> m : ℤ;  n : ℕ  ⊢ Y (m, n) (s • x) = ↑s ^ dg (m, n) * Y (m, n) x
  have a : ∀ k, X k (s • x) = s * X k x := by simp [X]
  have b : zp (s • x) ^ m.toNat * zm (s • x) ^ (-m).toNat = s ^ m.natAbs * (zp x ^ m.toNat * zm x ^ (-m).toNat) := by
    rw [show zp (s • x) = s * zp x by simp [zp, a]; ring, show zm (s • x) = s * zm x by simp [zm, a]; ring, show m.natAbs = m.toNat + (-m).toNat by omega]; /-> ⊢ (↑s * zp x) ^ m.toNat * (↑s * zm x) ^ (-m).toNat = ↑s ^ (m.toNat + (-m).toNat) * … -/ ring
  simp only [Y, dg]
  --> ⊢ YY m.natAbs (fun x => zp x ^ m.toNat * zm x ^ (-m).toNat) n (s • x) = ↑s ^ (m.natAbs + n) * YY m.natAbs (fun x => zp x ^ m.toNat * zm x ^ (-m).toNat) n x
  induction n using Nat.twoStepInduction with
  --> ⊢ YY m.natAbs … 0 (s • x) = ↑s ^ (m.natAbs + 0) * YY m.natAbs … 0 x
  | zero => exact b
  --> ⊢ YY m.natAbs … 1 (s • x) = ↑s ^ (m.natAbs + 1) * YY m.natAbs … 1 x
  | one => simp only [YY, a, b]; /-> ⊢ ↑s * X 2 x * (↑s ^ m.natAbs * (zp x ^ m.toNat * zm x ^ (-m).toNat)) = ↑s ^ (m.natAbs + 1) * (X 2 x * (zp x ^ m.toNat * zm x ^ (-m).toNat)) -/ ring
  --> c : YY m.natAbs (fun x => zp x ^ m.toNat * zm x ^ (-m).toNat) n (s • x) = ↑s ^ (m.natAbs + n) * YY m.natAbs (fun x => zp x ^ m.toNat * zm x ^ (-m).toNat) n x
  --> d : YY m.natAbs (fun x => zp x ^ m.toNat * zm x ^ (-m).toNat) (n + 1) (s • x) = ↑s ^ (m.natAbs + (n + 1)) * YY m.natAbs (fun x => zp x ^ m.toNat * zm x ^ (-m).toNat) (n + 1) x
  --> ⊢ YY m.natAbs … (n + 2) (s • x) = ↑s ^ (m.natAbs + (n + 2)) * YY m.natAbs … (n + 2) x
  | more n c d => simp only [YY, c, d, r2, a]; ring
lemma si_cj (f g) : conj (si f g) = si g f := by simp [si, ← integral_conj, mul_comm]
lemma Y_orth {i j} (h : i ≠ j) : si (Y i) (Y j) = 0 := by
  by_contra n
  --> n : ¬si (Y i) (Y j) = 0  ⊢ False
  have a := (Y_hm i).eig (Y_hm j).s
  --> a : ∑ p, si (LL p.1 p.2 (Y i)) (LL p.1 p.2 (Y j)) = (starRingEnd ℂ) (2 * ↑(dg i) * (↑(dg i) + 1)) * si (Y i) (Y j)
  have b := congrArg conj ((Y_hm j).eig (Y_hm i).s)
  --> b : (starRingEnd ℂ) (∑ p, si (LL p.1 p.2 (Y j)) (LL p.1 p.2 (Y i))) = (starRingEnd ℂ) ((starRingEnd ℂ) (2 * ↑(dg j) * (↑(dg j) + 1)) * si (Y j) (Y i))
  rw [map_sum, map_mul] at b; simp only [si_cj] at b
  --> b : ∑ x, si (LL x.1 x.2 (Y i)) (LL x.1 x.2 (Y j)) = (starRingEnd ℂ) ((starRingEnd ℂ) (2 * ↑(dg j) * (↑(dg j) + 1))) * si (Y i) (Y j)
  have c := mul_right_cancel₀ n (a.symm.trans b)
  --> c : (starRingEnd ℂ) (2 * ↑(dg i) * (↑(dg i) + 1)) = (starRingEnd ℂ) ((starRingEnd ℂ) (2 * ↑(dg j) * (↑(dg j) + 1)))
  simp [map_ofNat] at c; norm_cast at c
  --> c : 2 * dg i * (dg i + 1) = 2 * dg j * (dg j + 1)
  have d : dg i = dg j := by nlinarith
  have e := (((si_hi (sm_LL (i := 0) (j := 1) (Y_hm i).s) (Y_hm j).s).add (si_hi (Y_hm i).s (sm_LL (i := 0) (j := 1) (Y_hm j).s))).eq
    ((si_hi (Y_hm i).s (Y_hm j).s).cmul (Complex.I * (j.1 - i.1))) fun x => by simp only [LL, (Y_hm _).lz]; simp; /-> x : Space  ⊢ -(Complex.I * ↑i.1 * (starRingEnd ℂ) (Y i x) * Y j x) + (starRingEnd ℂ) (Y i x) * (Complex.I * ↑j.1 * Y j x) = Complex.I * (↑j.1 - ↑i.1) * ((starRingEnd ℂ) (Y i x) * Y j x) -/ ring)
  --> e : si (LL 0 1 (Y i)) (Y j) + si (Y i) (LL 0 1 (Y j)) = Complex.I * (↑j.1 - ↑i.1) * si (Y i) (Y j)
  rw [si_LL _ _ (Y_hm i).s (Y_hm j).s] at e
  --> e : 0 = Complex.I * (↑j.1 - ↑i.1) * si (Y i) (Y j)
  simp [n, sub_eq_zero] at e
  --> e : j.1 = i.1
  unfold dg at d; /-> d : i.1.natAbs + i.2 = j.1.natAbs + j.2 -/ exact h (Prod.ext e.symm (by omega))
def SY := Submodule.span ℂ (Set.range Y)
def TY : Submodule ℂ (Space → ℂ) where
  carrier := {f | ∃ g ∈ SY, ∀ x, r2 x = 1 → f x = g x}
  zero_mem' := ⟨0, SY.zero_mem, by simp⟩
  add_mem' := fun ⟨f, a, b⟩ ⟨g, c, d⟩ => ⟨f + g, SY.add_mem a c, fun x h => by simp [b x h, d x h]⟩
  smul_mem' := fun c _ ⟨f, a, b⟩ => ⟨c • f, SY.smul_mem c a, fun x h => by simp [b x h]⟩
lemma TY_cg {f g} (h : f ∈ TY) (e : ∀ x, r2 x = 1 → g x = f x) : g ∈ TY := let ⟨u, a, b⟩ := h; ⟨u, a, fun x k => (e x k).trans (b x k)⟩
lemma TY_Y (j) : Y j ∈ TY := ⟨_, Submodule.subset_span ⟨j, rfl⟩, fun _ _ => rfl⟩
lemma TY_z {f} (h : f ∈ TY) : X 2 * f ∈ TY := by
  obtain ⟨g, a, b⟩ := h
  --> g : Space → ℂ;  a : g ∈ SY;  b : ∀ (x : Space), r2 x = 1 → f x = g x
  refine TY_cg (f := X 2 * g) ?_ fun x k => by simp [b x k]
  --> ⊢ X 2 * g ∈ TY
  refine (Submodule.span_le (p := TY.comap (LinearMap.mulLeft ℂ (X 2)))).2 ?_ a
  --> ⊢ Set.range Y ⊆ ↑(Submodule.comap (LinearMap.mulLeft ℂ (X 2)) TY)
  rintro _ ⟨⟨m, _ | n⟩, rfl⟩
  --> m : ℤ  ⊢ Y (m, 0) ∈ ↑(Submodule.comap (LinearMap.mulLeft ℂ (X 2)) TY)
  · exact TY_Y (m, 1)
  --> m : ℤ;  n : ℕ  ⊢ Y (m, n + 1) ∈ ↑(Submodule.comap (LinearMap.mulLeft ℂ (X 2)) TY)
  · exact TY_cg (TY.add_mem (TY_Y (m, n+2)) (TY.smul_mem (bet m.natAbs n) (TY_Y (m, n)))) fun x k => by simp [Y, YY, k]
def mon (p : ℕ × ℕ × ℕ) (x : Space) := zp x ^ p.1 * zm x ^ p.2.1 * X 2 x ^ p.2.2
lemma zpm (x) : r2 x = zp x * zm x + X 2 x ^ 2 := by unfold r2 zp zm; /-> ⊢ X 0 x * X 0 x + X 1 x * X 1 x + X 2 x * X 2 x = (X 0 x + Complex.I * X 1 x) * (X 0 x + -Complex.I * X 1 x) + X 2 x ^ 2 -/ linear_combination X 1 x ^ 2 * Complex.I_mul_I
lemma TY_mon (a b n) : mon (a, b, n) ∈ TY := by
  induction n with
  --> h : mon (a, b, n) ∈ TY  ⊢ mon (a, b, n + 1) ∈ TY
  | succ n h => exact TY_cg (TY_z h) fun x _ => by simp [mon]; /-> x : Space;  x✝ : r2 x = 1  ⊢ zp x ^ a * zm x ^ b * X 2 x ^ (n + 1) = X 2 x * (zp x ^ a * zm x ^ b * X 2 x ^ n) -/ ring
  | zero =>
    --> ⊢ mon (a, b, 0) ∈ TY
    induction a generalizing b with
    --> ⊢ mon (0, b, 0) ∈ TY
    | zero => exact TY_cg (TY_Y (-b, 0)) fun x _ => by simp [mon, Y, YY]
    | succ a h =>
      --> h : ∀ (b : ℕ), mon (a, b, 0) ∈ TY  ⊢ mon (a + 1, b, 0) ∈ TY
      rcases b with _ | b
      --> ⊢ mon (a + 1, 0, 0) ∈ TY
      · generalize a + 1 = a; /-> h : ∀ (b : ℕ), mon (a✝, b, 0) ∈ TY  ⊢ mon (a, 0, 0) ∈ TY -/ exact TY_cg (TY_Y (a, 0)) fun x _ => by simp [mon, Y, YY]
      --> ⊢ mon (a + 1, b + 1, 0) ∈ TY
      · exact TY_cg (TY.sub_mem (h b) (TY_z (TY_z (h b)))) fun x k => by rw [zpm] at k; simp [mon]; /-> x : Space;  k : zp x * zm x + X 2 x ^ 2 = 1  ⊢ zp x ^ (a + 1) * zm x ^ (b + 1) = zp x ^ a * zm x ^ b - X 2 x * (X 2 x * (zp x ^ a * zm x ^ b)) -/ linear_combination zp x ^ a * zm x ^ b * k
lemma Y_denseR (f : C(Space, ℝ)) {ε : ℝ} (h : 0 < ε) : ∃ g ∈ SY, ∀ x ∈ Metric.sphere 0 1, ‖f x - g x‖ < ε := by
  let B := Algebra.adjoin ℂ (Set.range mon)
  have b : ∀ p, mon p ∈ B := fun p => Algebra.subset_adjoin ⟨p, rfl⟩
  let A : Subalgebra ℝ C(Space, ℝ) :=
    { carrier := {g | (fun x => (g x : ℂ)) ∈ B}
      mul_mem' := fun a b => by simpa [Pi.mul_def] using B.mul_mem a b
      add_mem' := fun a b => by simpa [Pi.add_def] using B.add_mem a b
      algebraMap_mem' := fun r => B.algebraMap_mem r }
  have c : ∀ k, X k ∈ B := fun k => by
    --> k : Fin 3  ⊢ X k ∈ B
    fin_cases k
    --> ⊢ X ((fun i => i) ⟨0, ⋯⟩) ∈ B
    · convert B.smul_mem (B.add_mem (b (1,0,0)) (b (0,1,0))) (1/2) using 1; ext x; simp [mon, zp, zm]; /-> x : Space  ⊢ X 0 x = 2⁻¹ * (X 0 x + Complex.I * X 1 x + (X 0 x + -(Complex.I * X 1 x))) -/ ring
    --> ⊢ X ((fun i => i) ⟨1, ⋯⟩) ∈ B
    · convert B.smul_mem (B.sub_mem (b (0,1,0)) (b (1,0,0))) (Complex.I/2) using 1; ext x; simp [mon, zp, zm]; /-> x : Space  ⊢ X 1 x = Complex.I / 2 * (-(Complex.I * X 1 x) - Complex.I * X 1 x) -/ linear_combination X 1 x * Complex.I_mul_I
    --> ⊢ X ((fun i => i) ⟨2, ⋯⟩) ∈ B
    · convert b (0,0,1) using 1; ext x; /-> x : Space  ⊢ X ((fun i => i) ⟨2, ⋯⟩) x = mon (0, 0, 1) x -/ simp [mon]
  obtain ⟨g, a, e⟩ := ContinuousMap.exists_mem_subalgebra_near_continuous_of_isCompact_of_separatesPoints (A := A) (fun x y n => by
    --> x y : Space;  n : x ≠ y  ⊢ ∃ f ∈ (fun f => ⇑f) '' ↑A, f x ≠ f y
    obtain ⟨k, n⟩ : ∃ k, x k ≠ y k := by by_contra! h; /-> h : ∀ (k : Fin 3), x.ofLp k = y.ofLp k  ⊢ False -/ exact n (PiLp.ext h)
    exact ⟨_, ⟨⟨fun x => x k, by fun_prop⟩, c k, rfl⟩, n⟩) f (isCompact_sphere 0 1) h
  --> g : C(Space, ℝ);  a : g ∈ A;  e : ∀ x ∈ Metric.sphere 0 1, ‖g x - f x‖ < ε
  have : Subalgebra.toSubmodule B ≤ TY := by
    rw [Algebra.adjoin_eq_span, Submodule.span_le]
    --> ⊢ ↑(Submonoid.closure (Set.range mon)) ⊆ ↑TY
    intro u k
    --> u : Space → ℂ;  k : u ∈ ↑(Submonoid.closure (Set.range mon))  ⊢ u ∈ ↑TY
    obtain ⟨p, rfl⟩ : u ∈ Set.range mon := by
      refine Submonoid.closure_induction (fun _ h => h) ⟨0, by ext; simp [mon]⟩ ?_ k
      --> ⊢ ∀ (x y : Space → ℂ), x ∈ Submonoid.closure (Set.range mon) → y ∈ Submonoid.closure (Set.range mon) → x ∈ Set.range mon → y ∈ Set.range mon → x * y ∈ Set.range mon
      rintro _ _ _ _ ⟨p, rfl⟩ ⟨q, rfl⟩; /-> p : ℕ × ℕ × ℕ;  hx✝ : mon p ∈ Submonoid.closure (Set.range mon);  q : ℕ × ℕ × ℕ;  hy✝ : mon q ∈ Submonoid.closure (Set.range mon)  ⊢ mon p * mon q ∈ Set.range mon -/ exact ⟨p + q, by ext; simp [mon]; /-> x✝ : Space  ⊢ zp x✝ ^ (p.1 + q.1) * zm x✝ ^ (p.2.1 + q.2.1) * X 2 x✝ ^ (p.2.2 + q.2.2) = zp x✝ ^ p.1 * zm x✝ ^ p.2.1 * X 2 x✝ ^ p.2.2 * (zp x✝ ^ q.1 * zm x✝ ^ q.2.1 * X 2 x✝ ^ q.2.2) -/ ring⟩
    --> ⊢ mon p ∈ ↑TY
    exact TY_mon ..
  obtain ⟨u, m, k⟩ := this a
  --> u : Space → ℂ;  m : u ∈ SY;  k : ∀ (x : Space), r2 x = 1 → (fun x => ↑(g x)) x = u x
  refine ⟨u, m, fun x s => ?_⟩
  --> x : Space;  s : x ∈ Metric.sphere 0 1  ⊢ ‖↑(f x) - u x‖ < ε
  rw [← k x (by rw [r2_eq, mem_sphere_zero_iff_norm.1 s]; simp), norm_sub_rev, ← Complex.ofReal_sub, Complex.norm_real]; /-> ⊢ ‖g x - f x‖ < ε -/ exact e x s
section
variable {H ι : Type} [NormedAddCommGroup H] [InnerProductSpace ℂ H] (y : ι → H) (o : ∀ i j, i ≠ j → inner ℂ (y i) (y j) = 0) (f : H) (s : Finset ι)
include o
lemma pyth (c : ι → ℂ) : ‖f - ∑ i ∈ s, c i • y i‖ ^ 2 = ‖f‖ ^ 2 - ∑ i ∈ s, ‖inner ℂ (y i) f‖ ^ 2 / ‖y i‖ ^ 2 + ∑ i ∈ s, ‖y i‖ ^ 2 * ‖c i - (‖y i‖ ^ 2)⁻¹ • inner ℂ (y i) f‖ ^ 2 := by
  classical
  induction s using Finset.induction with
  --> ⊢ ‖f - ∑ i ∈ ∅, c i • y i‖ ^ 2 = ‖f‖ ^ 2 - ∑ i ∈ ∅, ‖inner ℂ (y i) f‖ ^ 2 / ‖y i‖ ^ 2 + ∑ i ∈ ∅, …
  | empty => simp
  | insert a s n h =>
    --> a : ι;  n : a ∉ s
    --> h : ‖f - ∑ i ∈ s, c i • y i‖ ^ 2 = ‖f‖ ^ 2 - ∑ i ∈ s, ‖inner ℂ (y i) f‖ ^ 2 / ‖y i‖ ^ 2 + ∑ i ∈ s, ‖y i‖ ^ 2 * ‖c i - (‖y i‖ ^ 2)⁻¹ • inner ℂ (y i) f‖ ^ 2
    --> ⊢ ‖f - ∑ i ∈ insert a s, c i • y i‖ ^ 2 = ‖f‖ ^ 2 - ∑ i ∈ insert a s, ‖inner ℂ (y i) f‖ ^ 2 / ‖y i‖ ^ 2 + ∑ i ∈ insert a s, …
    simp only [sum_insert n]
    --> ⊢ ‖f - (c a • y a + ∑ i ∈ s, c i • y i)‖ ^ 2 = ‖f‖ ^ 2 - (‖inner ℂ (y a) f‖ ^ 2 / ‖y a‖ ^ 2 + ∑ i ∈ s, ‖inner ℂ (y i) f‖ ^ 2 / ‖y i‖ ^ 2) + (‖y a‖ ^ 2 * ‖c a - (‖y a‖ ^ 2)⁻¹ • inner ℂ (y a) f‖ ^ 2 + ∑ i ∈ s, …)
    rw [sub_add_eq_sub_sub_swap, norm_sub_sq (𝕜 := ℂ), h, inner_re_symm, inner_smul_left, inner_sub_right, inner_sum, sum_eq_zero (f := fun i => inner ℂ (y a) (c i • y i)) fun i k => by rw [inner_smul_right, o a i (by grind), mul_zero], norm_smul, mul_pow]
    --> ⊢ ‖f‖ ^ 2 - … + … - 2 * RCLike.re ((starRingEnd ℂ) (c a) * (inner ℂ (y a) f - 0)) + ‖c a‖ ^ 2 * ‖y a‖ ^ 2 = ‖f‖ ^ 2 - (‖inner ℂ (y a) f‖ ^ 2 / ‖y a‖ ^ 2 + ∑ i ∈ s, ‖inner ℂ (y i) f‖ ^ 2 / ‖y i‖ ^ 2) + (‖y a‖ ^ 2 * ‖c a - (‖y a‖ ^ 2)⁻¹ • inner ℂ (y a) f‖ ^ 2 + ∑ i ∈ s, ‖y i‖ ^ 2 * ‖c i - (‖y i‖ ^ 2)⁻¹ • inner ℂ (y i) f‖ ^ 2)
    by_cases z : y a = 0
    --> z : y a = 0
    · simp [z]
    --> z : ¬y a = 0
    have : ‖y a‖ ^ 2 ≠ 0 := by simpa
    generalize ‖y a‖ ^ 2 = r at *
    --> r : ℝ;  this : r ≠ 0
    --> ⊢ … + ‖c a‖ ^ 2 * r = ‖f‖ ^ 2 - (‖inner ℂ (y a) f‖ ^ 2 / r + …) + (r * ‖c a - r⁻¹ • inner ℂ (y a) f‖ ^ 2 + …)
    simp only [nsq (c a), nsq (inner ℂ (y a) f), nsq (c a - _)]
    --> ⊢ … + ((c a).re ^ 2 + (c a).im ^ 2) * r = ‖f‖ ^ 2 - (((inner ℂ (y a) f).re ^ 2 + (inner ℂ (y a) f).im ^ 2) / r + …) + (r * ((c a - r⁻¹ • inner ℂ (y a) f).re ^ 2 + (c a - r⁻¹ • inner ℂ (y a) f).im ^ 2) + …)
    generalize ∑ i ∈ s, ‖inner ℂ (y i) f‖ ^ 2 / ‖y i‖ ^ 2 = A
    --> A : ℝ  ⊢ ‖f‖ ^ 2 - A + … - … + ((c a).re ^ 2 + (c a).im ^ 2) * r = ‖f‖ ^ 2 - (… + A) + …
    generalize ∑ i ∈ s, ‖y i‖ ^ 2 * ‖c i - (‖y i‖ ^ 2)⁻¹ • inner ℂ (y i) f‖ ^ 2 = B
    --> B : ℝ  ⊢ ‖f‖ ^ 2 - A + B - … + ((c a).re ^ 2 + (c a).im ^ 2) * r = … + (… + B)
    generalize inner ℂ (y a) f = u
    --> u : ℂ
    --> ⊢ ‖f‖ ^ 2 - A + B - 2 * RCLike.re ((starRingEnd ℂ) (c a) * (u - 0)) + ((c a).re ^ 2 + (c a).im ^ 2) * r = ‖f‖ ^ 2 - ((u.re ^ 2 + u.im ^ 2) / r + A) + (r * ((c a - r⁻¹ • u).re ^ 2 + (c a - r⁻¹ • u).im ^ 2) + B)
    simp; field_simp; /-> ⊢ r * (‖f‖ ^ 2 - A + B - 2 * ((c a).re * u.re + (c a).im * u.im) + ((c a).re ^ 2 + (c a).im ^ 2) * r) = ‖f‖ ^ 2 * r - (u.re ^ 2 + u.im ^ 2 + A * r) + (((c a).re * r - u.re) ^ 2 + ((c a).im * r - u.im) ^ 2 + B * r) -/ ring
lemma bes : ∑ i ∈ s, ‖inner ℂ (y i) f‖ ^ 2 / ‖y i‖ ^ 2 ≤ ‖f‖ ^ 2 := by
  have := (sq_nonneg _).trans_eq (pyth y o f s fun i => (‖y i‖ ^ 2)⁻¹ • inner ℂ (y i) f)
  --> this : 0 ≤ ‖f‖ ^ 2 - ∑ i ∈ s, ‖inner ℂ (y i) f‖ ^ 2 / ‖y i‖ ^ 2 + ∑ i ∈ s, ‖y i‖ ^ 2 * ‖(‖y i‖ ^ 2)⁻¹ • inner ℂ (y i) f - (‖y i‖ ^ 2)⁻¹ • inner ℂ (y i) f‖ ^ 2
  simpa using this
end
lemma sg_L2 {f : Space → ℂ} (h : Sm f) : MemLp f 2 sg := (memLp_two_iff_integrable_sq_norm h.continuous.aestronglyMeasurable).2 (sg_hi _ (h.continuous.norm.pow 2)).i
def JJ {f : Space → ℂ} (h : Sm f) : Lp ℂ 2 sg := (sg_L2 h).toLp
lemma JJ_in {f g : Space → ℂ} (h : Sm f) (k : Sm g) : inner ℂ (JJ h) (JJ k) = si f g := by
  rw [L2.inner_def]; apply integral_congr_ae
  --> ⊢ (fun a => inner ℂ (↑↑(JJ h) a) (↑↑(JJ k) a)) =ᵐ[sg] fun a => (starRingEnd ℂ) (f a) * g a
  filter_upwards [(sg_L2 h).coeFn_toLp, (sg_L2 k).coeFn_toLp] with x a b
  --> x : Space;  a : ↑↑(MemLp.toLp f ⋯) x = f x;  b : ↑↑(MemLp.toLp g ⋯) x = g x
  --> ⊢ inner ℂ (↑↑(JJ h) x) (↑↑(JJ k) x) = (starRingEnd ℂ) (f x) * g x
  simp [JJ, a, b, mul_comm]
def sn (f : Space → ℂ) : ℝ := ∫ x, ‖f x‖ ^ 2 ∂sg
lemma sn_hi {f : Space → ℂ} (h : Sm f) : HI sg (fun x => ‖f x‖ ^ 2) (sn f) := sg_hi _ (h.continuous.norm.pow 2)
lemma sn_nn (f) : 0 ≤ sn f := integral_nonneg fun _ => sq_nonneg _
lemma si_self (f) : si f f = sn f := by simp only [si, sn, Complex.conj_mul', ← Complex.ofReal_pow]; /-> ⊢ ∫ (x : Space), ↑(‖f x‖ ^ 2) ∂sg = ↑(∫ (x : Space), ‖f x‖ ^ 2 ∂sg) -/ exact integral_ofReal
lemma JJ_n {f : Space → ℂ} (h : Sm f) : ‖JJ h‖ ^ 2 = sn f := by rw [norm_sq_eq_re_inner (𝕜 := ℂ), JJ_in, si_self]; /-> ⊢ RCLike.re ↑(sn f) = sn f -/ simp
def ww (j) (f : Space → ℂ) := ‖si (Y j) f‖ ^ 2 / sn (Y j)
lemma ww_nn (j f) : 0 ≤ ww j f := div_nonneg (sq_nonneg _) (sn_nn _)
lemma Y_bes {f} (h : Sm f) (s : Finset _) : ∑ j ∈ s, ww j f ≤ sn f := by
  simpa only [JJ_n, JJ_in, ww] using bes (fun j => JJ (Y_hm j).s) (fun i j n => by rw [JJ_in, Y_orth n]) (JJ h) s
def ll (l : ℕ) : ℝ := l * (l + 1)
lemma Y_bes2 {f} (h : Sm f) (s : Finset _) : 2 * ∑ j ∈ s, ll (dg j) * ww j f ≤ ∑ p : Fin 3 × Fin 3, sn (LL p.1 p.2 f) := by
  let K : ∀ {f : Space → ℂ}, Sm f → PiLp 2 fun _ : Fin 3 × Fin 3 => Lp ℂ 2 sg := fun h => .toLp 2 fun p => JJ (sm_LL (i := p.1) (j := p.2) h)
  have e : ∀ j {g} (k : Sm g), inner ℂ (K (Y_hm j).s) (K k) = (2 * ll (dg j) : ℝ) * si (Y j) g := fun j g k => by
    --> j : ℤ × ℕ;  g : Space → ℂ;  k : ContDiff ℝ (↑⊤) g
    --> ⊢ inner ℂ (K ⋯) (K k) = ↑(2 * ll (dg j)) * si (Y j) g
    simp only [K, PiLp.inner_apply, JJ_in, (Y_hm j).eig k]; /-> ⊢ (starRingEnd ℂ) (2 * ↑(dg j) * (↑(dg j) + 1)) * si (Y j) g = ↑(2 * ll (dg j)) * si (Y j) g -/ simp [ll, map_ofNat, mul_assoc]
  have := bes (fun j => K (Y_hm j).s) (fun i j n => by rw [e i (Y_hm j).s, Y_orth n, mul_zero]) (K h) s
  --> this : ∑ i ∈ s, ‖inner ℂ (K ⋯) (K h)‖ ^ 2 / ‖K ⋯‖ ^ 2 ≤ ‖K h‖ ^ 2
  refine le_trans (le_of_eq ?_) (this.trans_eq ?_)
  --> ⊢ 2 * ∑ j ∈ s, ll (dg j) * ww j f = ∑ i ∈ s, ‖inner ℂ (K ⋯) (K h)‖ ^ 2 / ‖K ⋯‖ ^ 2
  · rw [mul_sum]; refine sum_congr rfl fun j _ => ?_
    --> j : ℤ × ℕ;  x✝ : j ∈ s  ⊢ 2 * (ll (dg j) * ww j f) = ‖inner ℂ (K ⋯) (K h)‖ ^ 2 / ‖K ⋯‖ ^ 2
    rw [norm_sq_eq_re_inner (𝕜 := ℂ) (K (Y_hm j).s), e j h, e j (Y_hm j).s, si_self, norm_mul, mul_pow, ← mul_assoc, ww]
    --> ⊢ 2 * ll (dg j) * (‖si (Y j) f‖ ^ 2 / sn (Y j)) = ‖↑(2 * ll (dg j))‖ ^ 2 * ‖si (Y j) f‖ ^ 2 / RCLike.re (↑(2 * ll (dg j)) * ↑(sn (Y j)))
    generalize 2 * ll (dg j) = a
    --> a : ℝ
    --> ⊢ a * (‖si (Y j) f‖ ^ 2 / sn (Y j)) = ‖↑a‖ ^ 2 * ‖si (Y j) f‖ ^ 2 / RCLike.re (↑a * ↑(sn (Y j)))
    by_cases z : a = 0 <;> simp [z]; /-> z : ¬a = 0  ⊢ a * (‖si (Y j) f‖ ^ 2 / sn (Y j)) = a ^ 2 * ‖si (Y j) f‖ ^ 2 / (a * sn (Y j)) -/ field_simp
  --> ⊢ ‖K h‖ ^ 2 = ∑ p, sn (LL p.1 p.2 f)
  · rw [PiLp.norm_sq_eq_of_L2]; /-> ⊢ ∑ i, ‖(K h).ofLp i‖ ^ 2 = ∑ p, sn (LL p.1 p.2 f) -/ simp only [K, JJ_n]
lemma Y_par {f} (h : Sm f) {ε : ℝ} (p : 0 < ε) : ∃ s : Finset _, sn f ≤ ∑ j ∈ s, ww j f + sg.real Set.univ * (ε + ε) ^ 2 := by
  have hc := h.continuous
  --> hc : Continuous f
  obtain ⟨g, a, b⟩ := Y_denseR ⟨fun x => (f x).re, by fun_prop⟩ p
  --> g : Space → ℂ;  a : g ∈ SY
  --> b : ∀ x ∈ Metric.sphere 0 1, ‖↑({ toFun := fun x => (f x).re, continuous_toFun := ⋯ } x) - g x‖ < ε
  obtain ⟨g', a', b'⟩ := Y_denseR ⟨fun x => (f x).im, by fun_prop⟩ p
  --> g' : Space → ℂ;  a' : g' ∈ SY
  --> b' : ∀ x ∈ Metric.sphere 0 1, ‖↑({ toFun := fun x => (f x).im, continuous_toFun := ⋯ } x) - g' x‖ < ε
  obtain ⟨c, e⟩ := Finsupp.mem_span_range_iff_exists_finsupp.1 (SY.add_mem a (SY.smul_mem Complex.I a'))
  --> c : ℤ × ℕ →₀ ℂ;  e : (c.sum fun i a => a • Y i) = g + Complex.I • g'
  use c.support
  --> ⊢ sn f ≤ ∑ j ∈ c.support, ww j f + sg.real Set.univ * (ε + ε) ^ 2
  have k := pyth (fun j => JJ (Y_hm j).s) (fun i j n => by rw [JJ_in, Y_orth n]) (JJ h) c.support c
  --> k : ‖JJ h - ∑ i ∈ c.support, c i • JJ ⋯‖ ^ 2 = ‖JJ h‖ ^ 2 - ∑ i ∈ c.support, ‖inner ℂ (JJ ⋯) (JJ h)‖ ^ 2 / ‖JJ ⋯‖ ^ 2 + ∑ i ∈ c.support, ‖JJ ⋯‖ ^ 2 * ‖c i - (‖JJ ⋯‖ ^ 2)⁻¹ • inner ℂ (JJ ⋯) (JJ h)‖ ^ 2
  have s : ∀ t : Finset _, Sm fun x => f x - ∑ i ∈ t, c i * Y i x := fun t => h.sub (.sum fun i _ => contDiff_const.mul (Y_hm i).s)
  --> s : ∀ (t : Finset (ℤ × ℕ)), ContDiff ℝ ↑⊤ fun x => f x - ∑ i ∈ t, c i * Y i x
  have u : ∀ t, JJ h - ∑ i ∈ t, c i • JJ (Y_hm i).s = JJ (s t) := fun t => by
    --> t : Finset (ℤ × ℕ)  ⊢ JJ h - ∑ i ∈ t, c i • JJ ⋯ = JJ ⋯
    induction t using Finset.induction with
    --> ⊢ JJ h - ∑ i ∈ ∅, c i • JJ ⋯ = JJ ⋯
    | empty => simp
    --> i : ℤ × ℕ;  n : i ∉ t;  ih : JJ h - ∑ i ∈ t, c i • JJ ⋯ = JJ ⋯
    --> ⊢ JJ h - ∑ i ∈ insert i t, c i • JJ ⋯ = JJ ⋯
    | insert i t n ih => simp only [sum_insert n, sub_add_eq_sub_sub_swap, ih]; /-> ⊢ JJ ⋯ - c i • JJ ⋯ = JJ ⋯ -/ rfl
  simp only [u, JJ_n, JJ_in] at k
  --> k : (sn fun x => f x - ∑ i ∈ c.support, c i * Y i x) = sn f - ∑ x ∈ c.support, ‖si (Y x) f‖ ^ 2 / sn (Y x) + ∑ x ∈ c.support, sn (Y x) * ‖c x - (sn (Y x))⁻¹ • si (Y x) f‖ ^ 2
  have l := (sn_hi (s c.support)).lea (sg_hi fun _ => (ε + ε) ^ 2) (sg_ae.mono fun x m => by
    --> x : Space;  m : x ∈ Metric.sphere 0 1  ⊢ ‖f x - ∑ i ∈ c.support, c i * Y i x‖ ^ 2 ≤ (ε + ε) ^ 2
    have e := congrFun e x
    --> e : c.sum (fun i a => a • Y i) x = (g + Complex.I • g') x
    simp [Finsupp.sum] at e
    --> e : ∑ x_1 ∈ c.support, c x_1 * Y x_1 x = g x + Complex.I * g' x
    gcongr
    --> ⊢ ‖f x - ∑ i ∈ c.support, c i * Y i x‖ ≤ ε + ε
    rw [e, show f x - (g x + Complex.I * g' x) = ((f x).re - g x) + Complex.I * ((f x).im - g' x) by linear_combination -Complex.re_add_im (f x)]
    --> ⊢ ‖↑(f x).re - g x + Complex.I * (↑(f x).im - g' x)‖ ≤ ε + ε
    exact norm_add_le_of_le (b x m).le (by simpa using (b' x m).le))
  --> l : (sn fun x => f x - ∑ i ∈ c.support, c i * Y i x) ≤ ∫ (x : Space), (ε + ε) ^ 2 ∂sg
  rw [k, integral_const, smul_eq_mul] at l
  --> l : sn f - ∑ x ∈ c.support, ‖si (Y x) f‖ ^ 2 / sn (Y x) + ∑ x ∈ c.support, sn (Y x) * ‖c x - (sn (Y x))⁻¹ • si (Y x) f‖ ^ 2 ≤ sg.real Set.univ * (ε + ε) ^ 2
  have := (le_add_of_nonneg_right (sum_nonneg fun i _ => mul_nonneg (sn_nn _) (sq_nonneg _))).trans l
  --> this : sn f - ∑ x ∈ c.support, ‖si (Y x) f‖ ^ 2 / sn (Y x) ≤ sg.real Set.univ * (ε + ε) ^ 2
  unfold ww; /-> ⊢ sn f ≤ ∑ j ∈ c.support, ‖si (Y j) f‖ ^ 2 / sn (Y j) + sg.real Set.univ * (ε + ε) ^ 2 -/ linarith
def low (L : ℕ) : Finset (ℤ × ℕ) := (Icc (-L:ℤ) L ×ˢ range L).filter (dg · < L)
lemma mem_low {L j} : j ∈ low L ↔ dg j < L := by simp [low]; unfold dg; /-> ⊢ j.1.natAbs + j.2 < L → (-↑L ≤ j.1 ∧ j.1 ≤ ↑L) ∧ j.2 < L -/ omega
lemma gap {f} (h : Sm f) (L : ℕ) : ll L * sn f + ∑ j ∈ low L, (ll (dg j) - ll L) * ww j f ≤ (∑ p : Fin 3 × Fin 3, sn (LL p.1 p.2 f)) / 2 := by
  set A := (∑ p : Fin 3 × Fin 3, sn (LL p.1 p.2 f)) / 2 with hA
  --> ⊢ ll L * sn f + ∑ j ∈ low L, (ll (dg j) - ll L) * ww j f ≤ A
  have t : Tendsto (fun ε : ℝ => A + ll L * (sg.real Set.univ * (ε + ε) ^ 2)) (𝓝[>] 0) (𝓝 A) := (Continuous.tendsto' (by fun_prop) 0 A (by simp)).mono_left nhdsWithin_le_nhds
  refine ge_of_tendsto t (eventually_nhdsWithin_of_forall fun ε p => ?_)
  --> ε : ℝ;  p : ε ∈ Set.Ioi 0
  --> ⊢ ll L * sn f + ∑ j ∈ low L, (ll (dg j) - ll L) * ww j f ≤ A + ll L * (sg.real Set.univ * (ε + ε) ^ 2)
  obtain ⟨s, a⟩ := Y_par h p
  --> s : Finset (ℤ × ℕ);  a : sn f ≤ ∑ j ∈ s, ww j f + sg.real Set.univ * (ε + ε) ^ 2
  have b := Y_bes2 h (s ∪ low L)
  --> b : 2 * ∑ j ∈ s ∪ low L, ll (dg j) * ww j f ≤ ∑ p, sn (LL p.1 p.2 f)
  have c := sum_le_sum_of_subset_of_nonneg (subset_union_left (s₁ := s) (s₂ := low L)) fun j _ _ => ww_nn j f
  --> c : ∑ i ∈ s, ww i f ≤ ∑ i ∈ s ∪ low L, ww i f
  have d := sum_le_sum_of_subset_of_nonneg (f := fun j => (ll (dg j) - ll L) * ww j f) (subset_union_right (s₁ := s) (s₂ := low L)) fun j _ n => mul_nonneg (by
    --> j : ℤ × ℕ;  x✝ : j ∈ s ∪ low L;  n : j ∉ low L  ⊢ 0 ≤ ll (dg j) - ll L
    have : L ≤ dg j := by simpa [mem_low] using n
    rw [sub_nonneg]; unfold ll; gcongr) (ww_nn j f)
  --> d : ∑ i ∈ low L, (ll (dg i) - ll L) * ww i f ≤ ∑ i ∈ s ∪ low L, (ll (dg i) - ll L) * ww i f
  simp only [sub_mul, sum_sub_distrib, ← mul_sum] at d ⊢
  --> d : ∑ x ∈ low L, ll (dg x) * ww x f - ll L * ∑ i ∈ low L, ww i f ≤ ∑ x ∈ s ∪ low L, ll (dg x) * ww x f - ll L * ∑ i ∈ s ∪ low L, ww i f
  --> ⊢ ll L * sn f + (∑ x ∈ low L, ll (dg x) * ww x f - ll L * ∑ i ∈ low L, ww i f) ≤ …
  have : 0 ≤ ll L := by unfold ll; /-> ⊢ 0 ≤ ↑L * (↑L + 1) -/ positivity
  nlinarith
/-- The improper integral is at least zero. -/
def LI (F : ℝ → ℝ) := Continuous F ∧ ∃ g : ℝ → ℝ, Tendsto g atTop (𝓝 0) ∧ ∀ᶠ T in atTop, g T ≤ ∫ s in (0:ℝ)..T, F s
lemma LI.add {F G} : LI F → LI G → LI fun s => F s + G s := fun ⟨a, f, b, c⟩ ⟨a', g, b', c'⟩ =>
  ⟨a.add a', fun T => f T + g T, by simpa using b.add b', (c.and c').mono fun T h => by
    --> ⊢ (fun T => f T + g T) T ≤ ∫ (s : ℝ) in 0..T, (fun s => F s + G s) s
    rw [intervalIntegral.integral_add (a.intervalIntegrable ..) (a'.intervalIntegrable ..)]; /-> ⊢ (fun T => f T + g T) T ≤ (∫ (x : ℝ) in 0..T, F x) + ∫ (x : ℝ) in 0..T, G x -/ exact add_le_add h.1 h.2⟩
lemma LI.div {F} {k : ℝ} (h : 0 ≤ k) : LI F → LI fun s => F s / k := fun ⟨a, f, b, c⟩ =>
  ⟨a.div_const k, fun T => f T / k, by simpa using b.div_const k, c.mono fun T _ => by rw [intervalIntegral.integral_div]; dsimp only; /-> ⊢ f T / k ≤ (∫ (x : ℝ) in 0..T, F x) / k -/ gcongr⟩
def Rad (W : ℝ → ℝ) (n K : ℕ) (a : ℕ → ℝ) := ∀ c d : ℝ → ℝ, (∀ s, HasDerivAt c (d s) s) → Continuous d →
  (∀ k < K, Tendsto (fun T => ∫ s in (0:ℝ)..T, s ^ n * Real.exp (-a k * s ^ 2) * c s) atTop (𝓝 0)) → LI fun s => s ^ 2 * d s ^ 2 - W s * c s ^ 2
lemma crude {f : Space → ℂ} (h : Nice f) (V : ℝ → ℝ) (cV : Continuous V) (tV : Tmp fun x : Space => V ‖x‖) (L : ℕ) (K : ℕ → ℕ) (a : ℕ → ℕ → ℝ)
    (hL : ∀ s, 0 ≤ s → -(s ^ 2 * V s) ≤ ll L) (R : ∀ l < L, Rad (fun s => -(s ^ 2 * V s) - ll l) (l + 2) (K l) (a l))
    (o : ∀ j, dg j < L → ∀ k < K (dg j), Dec (fun x => Y j x * Real.exp (-a (dg j) k * ‖x‖ ^ 2)) ∧ ip (fun x => Y j x * Real.exp (-a (dg j) k * ‖x‖ ^ 2)) f = 0) :
    0 ≤ e1 1 (fun x => V ‖x‖) f := by
  have hs := h.s; have hc := h.d.c
  --> hs : ContDiff ℝ (↑⊤) f;  hc : Continuous f
  let c := fun j (s : ℝ) => si (Y j) fun x => f (s • x)
  let d := fun j (s : ℝ) => si (Y j) fun x => D x f (s • x)
  let F := fun j s => (s ^ 2 * ‖d j s‖ ^ 2 + (s ^ 2 * V s + ll (dg j)) * ‖c j s‖ ^ 2) / sn (Y j)
  have A : ∀ j ∈ low L, LI (F j) := fun j m => by
    --> j : ℤ × ℕ;  m : j ∈ low L  ⊢ LI (F j)
    rw [mem_low] at m
    --> m : dg j < L
    have y := (Y_hm j).s.continuous
    --> y : Continuous (Y j)
    have cd : Continuous fun p : ℝ × Space => conj (Y j p.2) * D p.2 f (p.1 • p.2) := y.snd'.star.mul (D_cont hs (by fun_prop) (by fun_prop))
    have dc : ∀ s, HasDerivAt (c j) (d j s) s := sg_der (g := fun s x => conj (Y j x) * D x f (s • x)) (fun s => y.star.mul (by fun_prop)) cd fun s x =>
      ((dif hs _).hasFDerivAt.comp_hasDerivAt s (by simpa using (hasDerivAt_id s).smul_const x)).const_mul _
    have B := fun p : ℂ →L[ℝ] ℝ => R _ m (fun s => p (c j s)) (fun s => p (d j s)) (fun s => p.hasFDerivAt.comp_hasDerivAt s (dc s)) (p.continuous.comp (sg_cont cd)) fun k n => by
      --> p : ℂ →L[ℝ] ℝ;  k : ℕ;  n : k < K (dg j)
      --> ⊢ Tendsto (fun T => ∫ (s : ℝ) in 0..T, s ^ (dg j + 2) * Real.exp (-a (dg j) k * s ^ 2) * p (c j s)) atTop (𝓝 0)
      obtain ⟨u, v⟩ := o j m k n
      --> u : Dec fun x => Y j x * ↑(Real.exp (-a (dg j) k * ‖x‖ ^ 2))
      --> v : ip (fun x => Y j x * ↑(Real.exp (-a (dg j) k * ‖x‖ ^ 2))) f = 0
      have t := (p.continuous.tendsto _).comp (polar (u.cj.mul h.d))
      --> t : Tendsto (⇑p ∘ fun T => ∫ (s : ℝ) in 0..T, s ^ 2 • ∫ (x : Space), (starRingEnd ℂ) (Y j (s • x) * ↑(Real.exp (-a (dg j) k * ‖s • x‖ ^ 2))) * f (s • x) ∂sg) atTop (𝓝 (p (∫ (x : Space), (starRingEnd ℂ) (Y j x * ↑(Real.exp (-a (dg j) k * ‖x‖ ^ 2))) * f x)))
      unfold ip at v; rw [v, map_zero] at t
      --> v : ∫ (x : Space), (starRingEnd ℂ) ((fun x => Y j x * ↑(Real.exp (-a (dg j) k * ‖x‖ ^ 2))) x) * f x = 0
      --> t : Tendsto … atTop (𝓝 0)
      have e : ∀ s : ℝ, ∫ x, conj (Y j (s • x) * Real.exp (-a (dg j) k * ‖s • x‖ ^ 2)) * f (s • x) ∂sg = (s ^ dg j * Real.exp (-a (dg j) k * s ^ 2)) • c j s := fun s => by
        --> s : ℝ
        --> ⊢ ∫ (x : Space), (starRingEnd ℂ) (Y j (s • x) * ↑(Real.exp (-a (dg j) k * ‖s • x‖ ^ 2))) * f (s • x) ∂sg = (s ^ dg j * Real.exp (-a (dg j) k * s ^ 2)) • c j s
        simp only [c, si, ← integral_smul]; refine integral_congr_ae (sg_ae.mono fun x m => ?_)
        --> x : Space;  m : x ∈ Metric.sphere 0 1
        --> ⊢ (fun x => …) x = (fun a_1 => … • ((starRingEnd ℂ) (Y j a_1) * f (s • a_1))) x
        simp only [norm_smul, mem_sphere_zero_iff_norm.1 m, Y_smul, map_mul, Complex.conj_ofReal]; simp; /-> ⊢ ↑s ^ dg j * (starRingEnd ℂ) (Y j x) * Complex.exp (-(↑(a (dg j) k) * ↑s ^ 2)) * f (s • x) = ↑s ^ dg j * Complex.exp (-(↑(a (dg j) k) * ↑s ^ 2)) * ((starRingEnd ℂ) (Y j x) * f (s • x)) -/ ring
      have cc : Continuous (c j) := continuous_iff_continuousAt.2 fun s => (dc s).continuousAt
      refine t.congr fun T => ?_
      --> T : ℝ
      --> ⊢ (⇑p ∘ fun T => ∫ (s : ℝ) in 0..T, s ^ 2 • ∫ (x : Space), (starRingEnd ℂ) (Y j (s • x) * ↑(Real.exp (-a (dg j) k * ‖s • x‖ ^ 2))) * f (s • x) ∂sg) T = …
      simp only [Function.comp, e]
      --> ⊢ p (∫ (s : ℝ) in 0..T, s ^ 2 • (s ^ dg j * Real.exp (-a (dg j) k * s ^ 2)) • c j s) = …
      rw [← p.intervalIntegral_comp_comm ]
      --> ⊢ ∫ (x : ℝ) in 0..T, p (x ^ 2 • (x ^ dg j * Real.exp (-a (dg j) k * x ^ 2)) • c j x) = …
      · congr 1; ext s; simp only [map_smul, smul_eq_mul]; /-> s : ℝ  ⊢ s ^ 2 * (s ^ dg j * Real.exp (-a (dg j) k * s ^ 2) * p (c j s)) = … -/ ring
      --> ⊢ IntervalIntegrable (fun s => s ^ 2 • (s ^ dg j * Real.exp (-a (dg j) k * s ^ 2)) • c j s) volume 0 T
      · apply Continuous.intervalIntegrable; /-> ⊢ Continuous fun s => s ^ 2 • (s ^ dg j * Real.exp (-a (dg j) k * s ^ 2)) • c j s -/ fun_prop
    --> B : ∀ (p : ℂ →L[ℝ] ℝ), LI fun s => s ^ 2 * p (d j s) ^ 2 - (fun s => -(s ^ 2 * V s) - ll (dg j)) s * p (c j s) ^ 2
    convert ((B Complex.reCLM).add (B Complex.imCLM)).div (sn_nn (Y j)) using 2
    --> x✝ : ℝ
    --> ⊢ F j x✝ = (x✝ ^ 2 * Complex.reCLM (d j x✝) ^ 2 - (fun s => -(s ^ 2 * V s) - ll (dg j)) x✝ * Complex.reCLM (c j x✝) ^ 2 + (x✝ ^ 2 * Complex.imCLM (d j x✝) ^ 2 - (fun s => -(s ^ 2 * V s) - ll (dg j)) x✝ * Complex.imCLM (c j x✝) ^ 2)) / sn (Y j)
    simp [F, nsq]; /-> ⊢ (x✝ ^ 2 * ((d j x✝).re ^ 2 + (d j x✝).im ^ 2) + (x✝ ^ 2 * V x✝ + ll (dg j)) * ((c j x✝).re ^ 2 + (c j x✝).im ^ 2)) / sn (Y j) = (x✝ ^ 2 * (d j x✝).re ^ 2 - (-(x✝ ^ 2 * V x✝) - ll (dg j)) * (c j x✝).re ^ 2 + (x✝ ^ 2 * (d j x✝).im ^ 2 - (-(x✝ ^ 2 * V x✝) - ll (dg j)) * (c j x✝).im ^ 2)) / sn (Y j) -/ ring
  obtain ⟨cF, g, t, b⟩ := Finset.sum_induction F LI (fun _ _ => LI.add) ⟨continuous_const, 0, tendsto_const_nhds, by simp⟩ A
  --> cF : Continuous (∑ x ∈ low L, F x);  g : ℝ → ℝ;  t : Tendsto g atTop (𝓝 0)
  --> b : ∀ᶠ (T : ℝ) in atTop, g T ≤ ∫ (s : ℝ) in 0..T, (∑ x ∈ low L, F x) s
  have E := (h.gr.cmul 1).add (h.d.sq.tmul tV)
  --> E : Dec fun x => 1 * gr f x + V ‖x‖ * ‖f x‖ ^ 2
  refine le_of_tendsto_of_tendsto t (polar E) ((b.and (eventually_ge_atTop 0)).mono fun T k => k.1.trans ?_)
  --> T : ℝ;  k : g T ≤ ∫ (s : ℝ) in 0..T, (∑ x ∈ low L, F x) s ∧ 0 ≤ T
  --> ⊢ ∫ (s : ℝ) in 0..T, (∑ x ∈ low L, F x) s ≤ (fun T => ∫ (s : ℝ) in 0..T, s ^ 2 • ∫ (x : Space), 1 * gr f (s • x) + (fun x => V ‖x‖) (s • x) * ‖f (s • x)‖ ^ 2 ∂sg) T
  refine intervalIntegral.integral_mono_on k.2 (cF.intervalIntegrable ..) (Continuous.intervalIntegrable ((continuous_pow 2).smul (sg_cont (E.c.comp continuous_smul))) ..) fun s m => ?_
  --> s : ℝ;  m : s ∈ Set.Icc 0 T  ⊢ (∑ x ∈ low L, F x) s ≤ …
  have s1 : Sm fun x : Space => f (s • x) := by fun_prop
  have s2 : Sm fun x => D x f (s • x) := ((hs.fderiv_right (by simp)).comp (contDiff_const_smul s)).clm_apply contDiff_id
  have b1 := Y_bes s1 (low L); have b2 := Y_bes s2 (low L); have b3 := gap s1 L
  --> b1 : (∑ j ∈ low L, ww j fun x => f (s • x)) ≤ sn fun x => f (s • x)
  --> b2 : (∑ j ∈ low L, ww j fun x => D x f (s • x)) ≤ sn fun x => D x f (s • x)
  --> b3 : ((ll L * sn fun x => f (s • x)) + ∑ j ∈ low L, (ll (dg j) - ll L) * ww j fun x => f (s • x)) ≤ (∑ p, sn (LL p.1 p.2 fun x => f (s • x))) / 2
  have ds : ∀ v x, D v (fun x => f (s • x)) x = s * D v f (s • x) := fun v x => by
    --> v x : Space  ⊢ D v (fun x => f (s • x)) x = ↑s * D v f (s • x)
    rw [D_eq s1 hs (y := s • x) (w := s • v) fun t => by congr 1; module]; /-> ⊢ D (s • v) f (s • x) = ↑s * D v f (s • x) -/ simp [D]
  have b4 := ((((sn_hi s2).cmul (s ^ 2)).add ((HI.usum fun p : Fin 3 × Fin 3 => sn_hi (sm_LL (i := p.1) (j := p.2) s1)).cmul (1/2))).add ((sn_hi s1).cmul (s ^ 2 * V s))).lea
    ((sg_hi (fun x => 1 * gr f (s • x) + V ‖s • x‖ * ‖f (s • x)‖ ^ 2) (E.c.comp (continuous_const_smul s))).cmul (s ^ 2)) (sg_ae.mono fun x n => by
      --> x : Space;  n : x ∈ Metric.sphere 0 1
      --> ⊢ s ^ 2 * ‖D x f (s • x)‖ ^ 2 + 1 / 2 * ∑ i, ‖LL i.1 i.2 (fun x => f (s • x)) x‖ ^ 2 + s ^ 2 * V s * ‖f (s • x)‖ ^ 2 ≤ s ^ 2 * (1 * gr f (s • x) + V ‖s • x‖ * ‖f (s • x)‖ ^ 2)
      rw [mem_sphere_zero_iff_norm] at n
      --> n : ‖x‖ = 1
      have e : 1 * gr f (s • x) = (x 0 ^ 2 + x 1 ^ 2 + x 2 ^ 2) * gr f (s • x) := by simp [← nrm, n]
      rw [e, norm_smul, n, Real.norm_of_nonneg m.1, D_lin x]
      --> ⊢ s ^ 2 * ‖∑ k, X k x * D (ee k) f (s • x)‖ ^ 2 + … + s ^ 2 * V s * ‖f (s • x)‖ ^ 2 ≤ s ^ 2 * ((x.ofLp 0 ^ 2 + x.ofLp 1 ^ 2 + x.ofLp 2 ^ 2) * gr f (s • x) + V (s * 1) * ‖f (s • x)‖ ^ 2)
      simp only [LL, ds, gr, nsq, Fintype.sum_prod_type, Fin.sum_univ_three]; simp [X]; apply le_of_eq; ring)
  --> b4 : ((s ^ 2 * sn fun x => D x f (s • x)) + 1 / 2 * ∑ i, sn (LL i.1 i.2 fun x => f (s • x)) + s ^ 2 * V s * sn fun x => f (s • x)) ≤ s ^ 2 * ∫ (x : Space), 1 * gr f (s • x) + V ‖s • x‖ * ‖f (s • x)‖ ^ 2 ∂sg
  have e : (∑ j ∈ low L, F j) s = s ^ 2 * ∑ j ∈ low L, ww j (fun x => D x f (s • x)) + (s ^ 2 * V s + ll L) * ∑ j ∈ low L, ww j (fun x => f (s • x)) + ∑ j ∈ low L, (ll (dg j) - ll L) * ww j fun x => f (s • x) := by
    simp only [Finset.sum_apply, mul_sum, ← sum_add_distrib]; refine sum_congr rfl fun j _ => ?_; simp only [F, c, d, ww]; /-> j : ℤ × ℕ;  x✝ : j ∈ low L  ⊢ (s ^ 2 * ‖si (Y j) fun x => D x f (s • x)‖ ^ 2 + (s ^ 2 * V s + ll (dg j)) * ‖si (Y j) fun x => f (s • x)‖ ^ 2) / sn (Y j) = s ^ 2 * (‖si (Y j) fun x => D x f (s • x)‖ ^ 2 / sn (Y j)) + (s ^ 2 * V s + ll L) * (‖si (Y j) fun x => f (s • x)‖ ^ 2 / sn (Y j)) + (ll (dg j) - ll L) * (‖si (Y j) fun x => f (s • x)‖ ^ 2 / sn (Y j)) -/ ring
  rw [e, smul_eq_mul]
  --> ⊢ (((s ^ 2 * ∑ j ∈ low L, ww j fun x => D x f (s • x)) + (s ^ 2 * V s + ll L) * ∑ j ∈ low L, ww j fun x => f (s • x)) + ∑ j ∈ low L, (ll (dg j) - ll L) * ww j fun x => f (s • x)) ≤ s ^ 2 * …
  have := mul_le_mul_of_nonneg_left b1 (show 0 ≤ s ^ 2 * V s + ll L by linarith [hL s m.1])
  --> this : ((s ^ 2 * V s + ll L) * ∑ j ∈ low L, ww j fun x => f (s • x)) ≤ (s ^ 2 * V s + ll L) * sn fun x => f (s • x)
  have := mul_le_mul_of_nonneg_left b2 (sq_nonneg s)
  --> this : (s ^ 2 * ∑ j ∈ low L, ww j fun x => D x f (s • x)) ≤ s ^ 2 * sn fun x => D x f (s • x)
  linarith
end Z
end
end PartB
section PartC
open MeasureTheory Finset ComplexConjugate Filter Topology
noncomputable section
namespace Z
open Numerics
inductive Pol : (Space → ℂ) → Prop
  | c (c : ℂ) : Pol fun _ => c
  | x (k) : Pol (X k)
  | add {f g} : Pol f → Pol g → Pol fun x => f x + g x
  | mul {f g} : Pol f → Pol g → Pol fun x => f x * g x
lemma Pol.pow {f} (h : Pol f) (n : ℕ) : Pol fun x => f x ^ n := by
  induction n with
  --> ⊢ Pol fun x => f x ^ 0
  | zero => exact .c 1
  --> k : Pol fun x => f x ^ n  ⊢ Pol fun x => f x ^ (n + 1)
  | succ n k => exact k.mul h
lemma Pol.sm {f} (h : Pol f) : Sm f := by induction h <;> fun_prop
lemma Pol.der {f} (h : Pol f) (v) : Pol (D v f) := by
  induction h with
  --> c✝ : ℂ  ⊢ Pol (D v fun x => c✝)
  | c => rw [D_const]; /-> ⊢ Pol fun x => 0 -/ exact .c _
  --> k✝ : Fin 3  ⊢ Pol (D v (X k✝))
  | x => rw [D_X]; /-> ⊢ Pol fun x => ↑(v.ofLp k✝) -/ exact .c _
  --> a : Pol f✝;  b : Pol g✝;  c : Pol (D v f✝);  d : Pol (D v g✝)  ⊢ Pol (D v fun x => f✝ x + g✝ x)
  | add a b c d => rw [D_add a.sm b.sm]; /-> ⊢ Pol fun x => D v f✝ x + D v g✝ x -/ exact c.add d
  --> a : Pol f✝;  b : Pol g✝;  c : Pol (D v f✝);  d : Pol (D v g✝)  ⊢ Pol (D v fun x => f✝ x * g✝ x)
  | mul a b c d => rw [D_mul a.sm b.sm]; /-> ⊢ Pol fun x => D v f✝ x * g✝ x + f✝ x * D v g✝ x -/ exact (c.mul b).add (a.mul d)
lemma Pol.dec {f} (h : Pol f) : ∀ {g}, Dec g → Dec fun x => f x * g x := by
  induction h with
  --> c✝ : ℂ  ⊢ ∀ {g : Space → ℂ}, Dec g → Dec fun x => (fun x => c✝) x * g x
  | c => exact fun k => k.cmul _
  --> k✝ : Fin 3  ⊢ ∀ {g : Space → ℂ}, Dec g → Dec fun x => X k✝ x * g x
  | x => exact fun k => k.tmul (Tmp.co _).cx
  --> a : Pol f✝;  b : Pol g✝;  c : ∀ {g : Space → ℂ}, Dec g → Dec fun x => f✝ x * g x
  --> d : ∀ {g : Space → ℂ}, Dec g → Dec fun x => g✝ x * g x
  --> ⊢ ∀ {g : Space → ℂ}, Dec g → Dec fun x => (fun x => f✝ x + g✝ x) x * g x
  | add a b c d => intro g k; /-> g : Space → ℂ;  k : Dec g -/ simpa only [add_mul] using (c k).add (d k)
  --> a : Pol f✝;  b : Pol g✝;  c : ∀ {g : Space → ℂ}, Dec g → Dec fun x => f✝ x * g x
  --> d : ∀ {g : Space → ℂ}, Dec g → Dec fun x => g✝ x * g x
  --> ⊢ ∀ {g : Space → ℂ}, Dec g → Dec fun x => (fun x => f✝ x * g✝ x) x * g x
  | mul a b c d => intro g k; simpa only [mul_assoc] using c (d k)
lemma Pol.nice {f g} (h : Pol f) (k : Nice g) : Nice fun x => f x * g x :=
  ⟨h.sm.mul k.s, h.dec k.d, fun v => by rw [D_mul h.sm k.s]; /-> ⊢ Dec fun x => D v f x * g x + f x * D v g x -/ exact ((h.der v).dec k.d).add (h.dec (k.dd v))⟩
lemma pzp : Pol zp := (Pol.x 0).add ((Pol.c _).mul (.x 1))
lemma pzm : Pol zm := (Pol.x 0).add ((Pol.c _).mul (.x 1))
lemma pmon (p) : Pol (mon p) := ((pzp.pow _).mul (pzm.pow _)).mul ((Pol.x 2).pow _)
def cB : Space := RR • ee 2
def ga (α β : ℝ) (x : Space) : ℝ := Real.exp (-α * ‖x‖ ^ 2 + -β * ‖x - cB‖ ^ 2)
lemma ga_add (a b c d x) : ga (a + c) (b + d) x = ga a b x * ga c d x := by simp only [ga, ← Real.exp_add]; /-> ⊢ Real.exp (-(a + c) * ‖x‖ ^ 2 + -(b + d) * ‖x - cB‖ ^ 2) = Real.exp (-a * ‖x‖ ^ 2 + -b * ‖x - cB‖ ^ 2 + (-c * ‖x‖ ^ 2 + -d * ‖x - cB‖ ^ 2)) -/ ring_nf
lemma ga_eq (α β) : (fun x => (ga α β x : ℂ)) = fun x => Complex.exp (-(α + β) * (X 0 x * X 0 x + X 1 x * X 1 x + X 2 x * X 2 x) + 2 * β * RR * X 2 x - β * RR * RR) := by
  ext x; simp only [ga, nrm]; simp [cB, X]; /-> x : Space  ⊢ Complex.exp (-(↑α * (↑(x.ofLp 0) ^ 2 + ↑(x.ofLp 1) ^ 2 + ↑(x.ofLp 2) ^ 2)) + -(↑β * (↑(x.ofLp 0) ^ 2 + ↑(x.ofLp 1) ^ 2 + (↑(x.ofLp 2) - ↑RR) ^ 2))) = Complex.exp ((-↑β + -↑α) * (↑(x.ofLp 0) * ↑(x.ofLp 0) + ↑(x.ofLp 1) * ↑(x.ofLp 1) + ↑(x.ofLp 2) * ↑(x.ofLp 2)) + 2 * ↑β * ↑RR * ↑(x.ofLp 2) - ↑β * ↑RR * ↑RR) -/ ring_nf
def gc (α β : ℝ) (x : Space) : ℂ := ga α β x
@[fun_prop] lemma sm_gc (α β) : Sm (gc α β) := by unfold gc; rw [ga_eq]; /-> ⊢ ContDiff ℝ ↑⊤ fun x => Complex.exp (-(↑α + ↑β) * (X 0 x * X 0 x + X 1 x * X 1 x + X 2 x * X 2 x) + 2 * ↑β * ↑RR * X 2 x - ↑β * ↑RR * ↑RR) -/ fun_prop
lemma D_gc (α β v) : D v (gc α β) = fun x => (-2 * (α + β) * (v 0 * X 0 x + v 1 * X 1 x + v 2 * X 2 x) + 2 * β * RR * v 2) * gc α β x := by
  rw [show gc α β = _ from ga_eq α β]; dsim; ext x; /-> x : Space  ⊢ (long) -/ ring
def Ok (α β : ℝ) := 0 ≤ α ∧ 0 ≤ β ∧ 0 < α + β
lemma Ok.add {a b c d} (h : Ok a b) (k : 0 ≤ c) (l : 0 ≤ d) : Ok (a + c) (b + d) := by unfold Ok at *; /-> h : 0 ≤ a ∧ 0 ≤ b ∧ 0 < a + b  ⊢ 0 ≤ a + c ∧ 0 ≤ b + d ∧ 0 < a + c + (b + d) -/ grind
lemma dec_g {p : ℝ} (h : 0 < p) : Dec fun x : Space => Real.exp (-p * ‖x‖ ^ 2) := ⟨by fun_prop, fun n => ⟨Real.exp (4 * n ^ 2 / p), fun x => by
  --> ⊢ wt x ^ n * ‖Real.exp (-p * ‖x‖ ^ 2)‖ ≤ Real.exp (4 * ↑n ^ 2 / p)
  rw [wt_sp, ← pow_mul, add_comm]; grw [Real.add_one_le_exp ‖x‖]
  --> ⊢ Real.exp ‖x‖ ^ (4 * n) * ‖Real.exp (-p * ‖x‖ ^ 2)‖ ≤ Real.exp (4 * ↑n ^ 2 / p)
  rw [Real.norm_of_nonneg (by positivity), ← Real.exp_nat_mul, ← Real.exp_add, Real.exp_le_exp, le_div_iff₀ h]; push_cast
  --> ⊢ (4 * ↑n * ‖x‖ + -p * ‖x‖ ^ 2) * p ≤ 4 * ↑n ^ 2
  nlinarith [sq_nonneg (p * ‖x‖ - 2 * n)]⟩⟩
lemma ex_le {p : ℝ} (h : 0 ≤ p) (r : ℝ) : ‖Real.exp (-p * r ^ 2)‖ ≤ 1 := by simp; positivity
lemma Ok.nice {α β} (h : Ok α β) : Nice (gc α β) := by
  have : Dec (gc α β) := Dec.cx (by
    --> ⊢ Dec (ga α β)
    unfold ga; simp only [Real.exp_add]
    --> ⊢ Dec fun x => Real.exp (-α * ‖x‖ ^ 2) * Real.exp (-β * ‖x - cB‖ ^ 2)
    rcases h.1.lt_or_eq with k | k
    --> k : 0 < α
    · exact (dec_g k).mult (.bdd (by fun_prop) 1 fun x => ex_le h.2.1 _)
    --> k : 0 = α
    · exact ((dec_g (p := β) (by linarith [h.2.2])).shift (-cB)).tmul (.bdd (by fun_prop) 1 fun x => ex_le h.1 _))
  refine ⟨sm_gc _ _, this, fun v => ?_⟩
  --> v : Space  ⊢ Dec (D v (gc α β))
  rw [D_gc]; /-> ⊢ Dec fun x => (-2 * (↑α + ↑β) * (↑(v.ofLp 0) * X 0 x + ↑(v.ofLp 1) * X 1 x + ↑(v.ofLp 2) * X 2 x) + 2 * ↑β * ↑RR * ↑(v.ofLp 2)) * gc α β x -/ exact Pol.dec (((Pol.c _).mul ((((Pol.c _).mul (.x _)).add ((Pol.c _).mul (.x _))).add ((Pol.c _).mul (.x _)))).add (.c _)) this
def pr (α β : ℝ) (a b n : ℕ) (x : Space) : ℂ := mon (a, b, n) x * gc α β x
lemma Ok.pr {α β} (h : Ok α β) (a b n) : Nice (pr α β a b n) := (pmon _).nice h.nice
lemma pr_cj (α β a b n x) : conj (pr α β a b n x) = pr α β b a n x := by simp [-mul_eq_mul_right_iff, pr, mon, gc, zp, zm, X]; /-> ⊢ (↑(x.ofLp 0) + -(Complex.I * ↑(x.ofLp 1))) ^ a * (↑(x.ofLp 0) + Complex.I * ↑(x.ofLp 1)) ^ b * ↑(x.ofLp 2) ^ n * ↑(ga α β x) = (↑(x.ofLp 0) + Complex.I * ↑(x.ofLp 1)) ^ b * (↑(x.ofLp 0) + -(Complex.I * ↑(x.ofLp 1))) ^ a * ↑(x.ofLp 2) ^ n * ↑(ga α β x) -/ ring
lemma pr_mul (α β a b n α' β' a' b' n' x) : pr α β a b n x * pr α' β' a' b' n' x = pr (α + α') (β + β') (a + a') (b + b') (n + n') x := by
  simp only [pr, mon, gc, ga_add]; push_cast; /-> ⊢ zp x ^ a * zm x ^ b * X 2 x ^ n * ↑(ga α β x) * (zp x ^ a' * zm x ^ b' * X 2 x ^ n' * ↑(ga α' β' x)) = zp x ^ (a + a') * zm x ^ (b + b') * X 2 x ^ (n + n') * (↑(ga α β x) * ↑(ga α' β' x)) -/ ring
lemma Nice.ibp {f : Space → ℂ} (h : Nice f) (v) : HI volume (D v f) 0 := ⟨(h.dd v).int, by
  --> ⊢ ∫ (x : Space), D v f x = 0
  simpa [D] using integral_mul_fderiv_eq_neg_fderiv_mul_of_integrable (μ := volume) (f := fun _ => (1:ℂ)) (g := f) (v := v) (by simp) ((h.dd v).cmul 1).int (h.d.cmul 1).int (by simp) fun x _ => dif h.s x⟩
lemma mom_s (n μ v) : mom (n + 1) μ v = μ * mom n μ v + n * v * mom (n - 1) μ v := by
  have z : ∀ w a b, go 0 w a b μ v = a := by intros; rw [go]; /-> ⊢ (if 0 = 0 then a✝ else go (0 - 1) (w✝ + v) (μ * a✝ + w✝ * b✝) a✝ μ v) = a✝ -/ simp
  have s : ∀ n w a b, go (n+1) w a b μ v = go n (w + v) (μ * a + w * b) a μ v := by intros; rw [go]; /-> ⊢ (if n✝ + 1 = 0 then a✝ else go (n✝ + 1 - 1) (w✝ + v) (μ * a✝ + w✝ * b✝) a✝ μ v) = go n✝ (w✝ + v) (μ * a✝ + w✝ * b✝) a✝ μ v -/ simp
  have k : ∀ (n : ℕ) w a b, go (n+2) w a b μ v = μ * go (n+1) w a b μ v + (w + (n + 1) * v) * go n w a b μ v := by
    intro n; induction n with
    --> ⊢ ∀ (w a b : ℝ), go (0 + 2) w a b μ v = μ * go (0 + 1) w a b μ v + (w + (↑0 + 1) * v) * go 0 w a b μ v
    | zero => simp [s, z]
    --> h : ∀ (w a b : ℝ), go (n + 2) w a b μ v = μ * go (n + 1) w a b μ v + (w + (↑n + 1) * v) * go n w a b μ v
    --> ⊢ ∀ (w a b : ℝ), go (n + 1 + 2) w a b μ v = μ * go (n + 1 + 1) w a b μ v + (w + (↑(n + 1) + 1) * v) * go (n + 1) w a b μ v
    | succ n h => intros; rw [s, h]; simp only [s]; push_cast; /-> ⊢ μ * go n (w✝ + v + v) (μ * (μ * a✝ + w✝ * b✝) + (w✝ + v) * a✝) (μ * a✝ + w✝ * b✝) μ v + (w✝ + v + (↑n + 1) * v) * go n (w✝ + v) (μ * a✝ + w✝ * b✝) a✝ μ v = μ * go n (w✝ + v + v) (μ * (μ * a✝ + w✝ * b✝) + (w✝ + v) * a✝) (μ * a✝ + w✝ * b✝) μ v + (w✝ + (↑n + 1 + 1) * v) * go n (w✝ + v) (μ * a✝ + w✝ * b✝) a✝ μ v -/ ring
  rcases n with _ | _ | n
  --> ⊢ mom (0 + 1) μ v = μ * mom 0 μ v + ↑0 * v * mom (0 - 1) μ v
  · simp [mom, z]
  --> ⊢ mom (0 + 1 + 1) μ v = μ * mom (0 + 1) μ v + ↑(0 + 1) * v * mom (0 + 1 - 1) μ v
  · simp [mom, z, s]
  --> ⊢ mom (n + 1 + 1 + 1) μ v = μ * mom (n + 1 + 1) μ v + ↑(n + 1 + 1) * v * mom (n + 1 + 1 - 1) μ v
  · simp [-mul_eq_mul_right_iff, mom, k]; /-> ⊢ (v + (↑n + 1) * v) * go n v μ 1 μ v = (↑n + 1 + 1) * v * go n v μ 1 μ v -/ ring
lemma g3 {p : ℝ} (h : 0 < p) : HI volume (fun x : Space => Real.exp (-p * ‖x‖ ^ 2)) (n3 p) := ⟨(dec_g h).int, by
  --> ⊢ ∫ (x : Space), Real.exp (-p * ‖x‖ ^ 2) = n3 p
  rw [GaussianFourier.integral_rexp_neg_mul_sq_norm h, n3, Real.sqrt_eq_rpow, ← Real.rpow_one_add' (by positivity) (by norm_num)]; /-> ⊢ (Real.pi / p) ^ (↑(Module.finrank ℝ Space) / 2) = (Real.pi / p) ^ (1 + 1 / 2) -/ norm_num⟩
lemma gmom {p : ℝ} (h : 0 < p) (μ : ℝ) (a b n : ℕ) : HI volume (fun x => zp x ^ a * zm x ^ b * (X 2 x + μ) ^ n * gc p 0 x) ((xy1 p a b * (√(Real.pi * (1 / p)) * mom n μ (0.5 * (1 / p))) : ℝ) : ℂ) := by
  have N := fun a b n : ℕ => (((pzp.pow a).mul (pzm.pow b)).mul (((Pol.x 2).add (.c μ)).pow n)).nice (Ok.nice (α := p) (β := 0) ⟨h.le, le_rfl, by simpa⟩)
  --> N : ∀ (a b n : ℕ), Nice fun x => zp x ^ a * zm x ^ b * (X 2 x + ↑μ) ^ n * gc p 0 x
  obtain ⟨G, H⟩ : ∃ G : ℕ → ℕ → ℕ → ℂ, ∀ a b n, HI volume (fun x => zp x ^ a * zm x ^ b * (X 2 x + μ) ^ n * gc p 0 x) (G a b n) := ⟨_, fun a b n => (N a b n).d.hi⟩
  have hp : (p:ℂ) ≠ 0 := by simpa using h.ne'
  have A : ∀ a b, G (a+1) b 0 = b * G a (b-1) 0 / p := fun a b => by
    --> ⊢ G (a + 1) b 0 = ↑b * G a (b - 1) 0 / ↑p
    have := (((N a b 0).ibp (ee 0)).add (((N a b 0).ibp (ee 1)).cmul Complex.I)).eq (((H a (b-1) 0).cmul (2 * b)).sub ((H (a+1) b 0).cmul (2 * p))) fun x => by
      --> x : Space
      --> ⊢ D (ee 0) (fun x => zp x ^ a * zm x ^ b * (X 2 x + ↑μ) ^ 0 * gc p 0 x) x + Complex.I * D (ee 1) (fun x => zp x ^ a * zm x ^ b * (X 2 x + ↑μ) ^ 0 * gc p 0 x) x = 2 * ↑b * (zp x ^ a * zm x ^ (b - 1) * (X 2 x + ↑μ) ^ 0 * gc p 0 x) - 2 * ↑p * (zp x ^ (a + 1) * zm x ^ b * (X 2 x + ↑μ) ^ 0 * gc p 0 x)
      unfold zp zm; dsim; simp [D_gc, pow_succ]; have := Complex.I_mul_I; /-> this : Complex.I * Complex.I = -1  ⊢ (long) -/ grind
    --> this : 0 + Complex.I * 0 = 2 * ↑b * G a (b - 1) 0 - 2 * ↑p * G (a + 1) b 0
    grind
  have B : ∀ b, G 0 (b+1) 0 = 0 := fun b => by
    --> ⊢ G 0 (b + 1) 0 = 0
    have := (((N 0 b 0).ibp (ee 0)).sub (((N 0 b 0).ibp (ee 1)).cmul Complex.I)).eq ((H 0 (b+1) 0).cmul (-2 * p)) fun x => by
      --> x : Space
      --> ⊢ D (ee 0) (fun x => zp x ^ 0 * zm x ^ b * (X 2 x + ↑μ) ^ 0 * gc p 0 x) x - Complex.I * D (ee 1) (fun x => zp x ^ 0 * zm x ^ b * (X 2 x + ↑μ) ^ 0 * gc p 0 x) x = -2 * ↑p * (zp x ^ 0 * zm x ^ (b + 1) * (X 2 x + ↑μ) ^ 0 * gc p 0 x)
      unfold zp zm; dsim; simp [D_gc, pow_succ]; have := Complex.I_mul_I; /-> this : Complex.I * Complex.I = -1  ⊢ ↑b * (X 0 x + -(Complex.I * X 1 x)) ^ (b - 1) * gc p 0 x + -((X 0 x + -(Complex.I * X 1 x)) ^ b * (2 * ↑p * X 0 x * gc p 0 x)) - Complex.I * (-(↑b * (X 0 x + -(Complex.I * X 1 x)) ^ (b - 1) * Complex.I * gc p 0 x) + -((X 0 x + -(Complex.I * X 1 x)) ^ b * (2 * ↑p * X 1 x * gc p 0 x))) = -(2 * ↑p * ((X 0 x + -(Complex.I * X 1 x)) ^ b * (X 0 x + -(Complex.I * X 1 x)) * gc p 0 x)) -/ grind
    --> this : 0 - Complex.I * 0 = -2 * ↑p * G 0 (b + 1) 0
    grind
  have C : ∀ n, G a b (n+1) = μ * G a b n + n * G a b (n-1) / (2 * p) := fun n => by
    --> ⊢ G a b (n + 1) = ↑μ * G a b n + ↑n * G a b (n - 1) / (2 * ↑p)
    have := ((N a b n).ibp (ee 2)).eq ((((H a b (n-1)).cmul n).sub ((H a b (n+1)).cmul (2 * p))).add ((H a b n).cmul (2 * p * μ))) fun x => by
      --> x : Space
      --> ⊢ D (ee 2) (fun x => zp x ^ a * zm x ^ b * (X 2 x + ↑μ) ^ n * gc p 0 x) x = ↑n * (zp x ^ a * zm x ^ b * (X 2 x + ↑μ) ^ (n - 1) * gc p 0 x) - 2 * ↑p * (zp x ^ a * zm x ^ b * (X 2 x + ↑μ) ^ (n + 1) * gc p 0 x) + 2 * ↑p * ↑μ * (zp x ^ a * zm x ^ b * (X 2 x + ↑μ) ^ n * gc p 0 x)
      unfold zp zm; dsim; simp [D_gc, pow_succ]; ring
    --> this : 0 = ↑n * G a b (n - 1) - 2 * ↑p * G a b (n + 1) + 2 * ↑p * ↑μ * G a b n
    grind
  have E : G a b 0 = (xy1 p a b * √(Real.pi * (1 / p)) : ℝ) := by
    clear C
    induction a generalizing b with
    | zero =>
      --> ⊢ G 0 b 0 = ↑(xy1 p 0 b * √(Real.pi * (1 / p)))
      rcases b with _ | b
      --> ⊢ G 0 0 0 = ↑(xy1 p 0 0 * √(Real.pi * (1 / p)))
      · rw [← (H 0 0 0).e]
        --> ⊢ ∫ (x : Space), zp x ^ 0 * zm x ^ 0 * (X 2 x + ↑μ) ^ 0 * gc p 0 x = ↑(xy1 p 0 0 * √(Real.pi * (1 / p)))
        have := congrArg Complex.ofReal (g3 h).e
        --> this : ↑(∫ (x : Space), Real.exp (-p * ‖x‖ ^ 2)) = ↑(n3 p)
        rw [← integral_complex_ofReal] at this
        --> this : ∫ (x : Space), ↑(Real.exp (-p * ‖x‖ ^ 2)) = ↑(n3 p)
        simpa [gc, ga, xy1, PI, n3, div_eq_mul_inv] using this
      --> ⊢ G 0 (b + 1) 0 = ↑(xy1 p 0 (b + 1) * √(Real.pi * (1 / p)))
      · simp [B, xy1]
    | succ a ih =>
      --> ih : ∀ (b : ℕ), G a b 0 = ↑(xy1 p a b * √(Real.pi * (1 / p)))
      --> ⊢ G (a + 1) b 0 = ↑(xy1 p (a + 1) b * √(Real.pi * (1 / p)))
      rw [A, ih]; rcases b with _ | b
      --> ⊢ ↑0 * ↑(xy1 p a (0 - 1) * √(Real.pi * (1 / p))) / ↑p = ↑(xy1 p (a + 1) 0 * √(Real.pi * (1 / p)))
      · simp [xy1]
      --> ⊢ ↑(b + 1) * ↑(xy1 p a (b + 1 - 1) * √(Real.pi * (1 / p))) / ↑p = ↑(xy1 p (a + 1) (b + 1) * √(Real.pi * (1 / p)))
      · by_cases e : a = b <;> simp [xy1, e, Nat.factorial_succ]; /-> e : a = b  ⊢ (↑b + 1) * (↑b.factorial * ↑PI / ↑p ^ (b + 1) * ↑√(Real.pi * p⁻¹)) / ↑p = (↑b + 1) * ↑b.factorial * ↑PI / ↑p ^ (b + 1 + 1) * ↑√(Real.pi * p⁻¹) -/ ring
  refine (H a b n).cv ?_
  --> ⊢ G a b n = ↑(xy1 p a b * (√(Real.pi * (1 / p)) * mom n μ (0.5 * (1 / p))))
  induction n using Nat.strong_induction_on with | _ n ih =>
  --> ih : ∀ m < n, G a b m = ↑(xy1 p a b * (√(Real.pi * (1 / p)) * mom m μ (0.5 * (1 / p))))
  rcases n with _ | n
  --> ih : ∀ m < 0, G a b m = ↑(xy1 p a b * (√(Real.pi * (1 / p)) * mom m μ (0.5 * (1 / p))))
  --> ⊢ G a b 0 = ↑(xy1 p a b * (√(Real.pi * (1 / p)) * mom 0 μ (0.5 * (1 / p))))
  · simp [E, mom]
  --> ih : ∀ m < n + 1, G a b m = ↑(xy1 p a b * (√(Real.pi * (1 / p)) * mom m μ (0.5 * (1 / p))))
  --> ⊢ G a b (n + 1) = ↑(xy1 p a b * (√(Real.pi * (1 / p)) * mom (n + 1) μ (0.5 * (1 / p))))
  · rw [C, ih n (by omega), ih (n-1) (by omega), mom_s, show (0.5:ℝ) = 1/2 by norm_num]; push_cast; /-> ⊢ ↑μ * (↑(xy1 p a b) * (↑√(Real.pi * (1 / p)) * ↑(mom n μ (1 / 2 * (1 / p))))) + ↑n * (↑(xy1 p a b) * (↑√(Real.pi * (1 / p)) * ↑(mom (n - 1) μ (1 / 2 * (1 / p))))) / (2 * ↑p) = ↑(xy1 p a b) * (↑√(Real.pi * (1 / p)) * (↑μ * ↑(mom n μ (1 / 2 * (1 / p))) + ↑n * (1 / 2 * (1 / ↑p)) * ↑(mom (n - 1) μ (1 / 2 * (1 / p))))) -/ ring
lemma HI.unshift {𝕜 : Type} [RCLike 𝕜] {f g : Space → 𝕜} {a} (h : HI volume g a) (c : Space) (e : ∀ x, g x = f (x + c)) : HI volume f a := by
  have k := h.cg e
  --> k : HI volume (fun x => f (x + c)) a
  exact ⟨by simpa using k.i.comp_add_right (-c), by rw [← k.e, integral_add_right_eq_self]⟩
lemma ga_sq {α β g : ℝ} (h : α + β + g ≠ 0) (x y : Space) :
    ga α β (x + ((g * (1 / (α + β + g))) • y + (β * RR * (1 / (α + β + g))) • ee 2)) * Real.exp (-g * ‖x + ((g * (1 / (α + β + g))) • y + (β * RR * (1 / (α + β + g))) • ee 2) - y‖ ^ 2) =
    Real.exp (-(α * RR * (β * RR * (1 / (α + β + g))))) * ga (α * (g * (1 / (α + β + g)))) (β * (g * (1 / (α + β + g)))) y * ga (α + β + g) 0 x := by
  simp only [ga, ← Real.exp_add, nrm]; congr 1; simp [cB]; field_simp; ring
lemma Ok.int {α β} (h : Ok α β) (a b n) : HI volume (Z.pr α β a b n) (J1 α β a b n : ℂ) := by
  refine (((gmom h.2.2 (β * RR * (1 / (α + β))) a b n).cmul (Real.exp (-(α * RR * (β * RR * (1 / (α + β))))))).unshift ((β * RR * (1 / (α + β))) • ee 2) fun x => ?_).cv (by simp only [J1, z1, PI]; push_cast; /-> ⊢ Complex.exp (-(↑α * ↑RR * (↑β * ↑RR * (1 / (↑α + ↑β))))) * (↑(xy1 (α + β) a b) * (↑√(Real.pi * (1 / (α + β))) * ↑(mom n (β * RR * (1 / (α + β))) (0.5 * (1 / (α + β)))))) = ↑(xy1 (α + β) a b) * (Complex.exp (-(↑α * ↑RR * (↑β * ↑RR * (1 / (↑α + ↑β))))) * ↑√(Real.pi * (1 / (α + β))) * ↑(mom n (β * RR * (1 / (α + β))) (0.5 * (1 / (α + β))))) -/ ring)
  --> x : Space
  --> ⊢ ↑(Real.exp (-(α * RR * (β * RR * (1 / (α + β)))))) * (zp x ^ a * zm x ^ b * (X 2 x + ↑(β * RR * (1 / (α + β)))) ^ n * gc (α + β) 0 x) = Z.pr α β a b n (x + (β * RR * (1 / (α + β))) • ee 2)
  have := ga_sq (α := α) (β := β) (g := 0) (by simpa using h.2.2.ne') x 0
  --> this : ga α β (x + ((0 * (1 / (α + β + 0))) • 0 + (β * RR * (1 / (α + β + 0))) • ee 2)) * Real.exp (-0 * ‖x + ((0 * (1 / (α + β + 0))) • 0 + (β * RR * (1 / (α + β + 0))) • ee 2) - 0‖ ^ 2) = Real.exp (-(α * RR * (β * RR * (1 / (α + β + 0))))) * ga (α * (0 * (1 / (α + β + 0)))) (β * (0 * (1 / (α + β + 0)))) 0 * ga (α + β + 0) 0 x
  simp only [add_zero, zero_mul, zero_smul, zero_add, neg_zero, Real.exp_zero, mul_one, mul_zero, show ga 0 0 0 = 1 by simp [ga]] at this
  --> this : ga α β (x + (β * RR * (1 / (α + β))) • ee 2) = Real.exp (-(α * RR * (β * RR * (1 / (α + β))))) * ga (α + β) 0 x
  simp only [Z.pr, gc, this]; simp [mon, zp, zm, X]; ring
lemma Ok.int2 {α β γ δ g : ℝ} (h : Ok α β) (k : Ok γ δ) (hg : 0 ≤ g) (a b n c d m) :
    HI volume (fun x : Space × Space => Z.pr α β a b n x.1 * Z.pr γ δ c d m x.2 * Real.exp (-g * ‖x.1 - x.2‖ ^ 2)) ((xy2 g (α + β) a b (γ + δ) c d * z2 g α β n γ δ m : ℝ) : ℂ) := by
  have I := (((h.pr a b n).d.ten (k.pr c d m).d).mult (Tmp.bdd (f := fun x : Space × Space => Real.exp (-g * ‖x.1 - x.2‖ ^ 2)) (by fun_prop) 1 fun x => ex_le hg _).cx).int
  --> I : Integrable (fun x => Z.pr α β a b n x.1 * Z.pr γ δ c d m x.2 * ↑(Real.exp (-g * ‖x.1 - x.2‖ ^ 2))) volume
  refine ⟨I, (integral_prod_symm _ I).trans ?_⟩
  --> ⊢ ∫ (y : Space) (x : Space), Z.pr α β a b n (x, y).1 * Z.pr γ δ c d m (x, y).2 * ↑(Real.exp (-g * ‖(x, y).1 - (x, y).2‖ ^ 2)) = …
  have P : 0 < α + β + g := by linarith [h.2.2]
  have sq := ga_sq P.ne'
  --> sq : ∀ (x y : Space), ga α β (x + ((g * (1 / (α + β + g))) • y + (β * RR * (1 / (α + β + g))) • ee 2)) * Real.exp (-g * ‖x + ((g * (1 / (α + β + g))) • y + (β * RR * (1 / (α + β + g))) • ee 2) - y‖ ^ 2) = Real.exp (-(α * RR * (β * RR * (1 / (α + β + g))))) * ga (α * (g * (1 / (α + β + g)))) (β * (g * (1 / (α + β + g)))) y * ga (α + β + g) 0 x
  have l0 : 0 ≤ g * (1 / (α + β + g)) := by positivity
  simp only [xy2, z2, div_eq_mul_one_div g]
  generalize g * (1 / (α + β + g)) = l at *
  --> l : ℝ
  --> sq : ∀ (x y : Space), ga α β (x + (l • y + (β * RR * (1 / (α + β + g))) • ee 2)) * Real.exp (-g * ‖x + (l • y + (β * RR * (1 / (α + β + g))) • ee 2) - y‖ ^ 2) = … * ga (α * l) (β * l) y * ga (α + β + g) 0 x
  --> l0 : 0 ≤ l  ⊢ (long)
  generalize β * RR * (1 / (α + β + g)) = z at *
  --> z : ℝ
  --> sq : ∀ (x y : Space), ga α β (x + (l • y + z • ee 2)) * Real.exp (-g * ‖x + (l • y + z • ee 2) - y‖ ^ 2) = Real.exp (-(α * RR * z)) * ga (α * l) (β * l) y * ga (α + β + g) 0 x
  --> ⊢ (long)
  have O : Ok (α * l + γ) (β * l + δ) := by rw [add_comm, add_comm (β * l)]; /-> ⊢ Ok (γ + α * l) (δ + β * l) -/ exact k.add (mul_nonneg h.1 l0) (mul_nonneg h.2.1 l0)
  refine (((HI.sum (range (a+1)) fun i _ => HI.sum (range (n+1)) fun t _ => (O.int (a - i + c) (b - i + d) (n - t + m)).cmul
    (Real.exp (-(α * RR * z)) * (a.choose i * b.choose i * n.choose t * l ^ (a - i) * l ^ (b - i) * l ^ (n - t)) * (xy1 (α + β + g) i i * (√(Real.pi * (1 / (α + β + g))) * mom t z (0.5 * (1 / (α + β + g))))) : ℝ)).cg fun y => ?_).cv ?_).e
  --> y : Space  ⊢ (long)
  · refine (((HI.sum (range (a+1)) fun i _ => HI.sum (range (n+1)) fun t _ => HI.sum (range (b+1)) fun j _ => (gmom P z i j t).cmul
      (Real.exp (-(α * RR * z)) * gc (α * l) (β * l) y * Z.pr γ δ c d m y * (a.choose i * b.choose j * n.choose t * (l * zp y) ^ (a - i) * (l * zm y) ^ (b - j) * (l * X 2 y) ^ (n - t)))).unshift (l • y + z • ee 2) fun x => ?_).cv ?_).e.symm
    --> x : Space  ⊢ (long)
    · have e : mon (a, b, n) (x + (l • y + z • ee 2)) = (zm x + l * zm y) ^ b * ((X 2 x + z) + l * X 2 y) ^ n * (zp x + l * zp y) ^ a := by simp [mon, zp, zm, X]; ring
      have s := congrArg Complex.ofReal (sq x y)
      --> s : ↑(ga α β (x + (l • y + z • ee 2)) * Real.exp (-g * ‖x + (l • y + z • ee 2) - y‖ ^ 2)) = ↑(Real.exp (-(α * RR * z)) * ga (α * l) (β * l) y * ga (α + β + g) 0 x)
      --> ⊢ (long)
      simp only [Complex.ofReal_mul] at s
      --> s : ↑(ga α β (x + (l • y + z • ee 2))) * ↑(Real.exp …) = ↑(Real.exp (-(α * RR * z))) * ↑(ga (α * l) (β * l) y) * ↑(ga (α + β + g) 0 x)
      --> ⊢ (long)
      rw [mul_right_comm (Z.pr α β ..), Z.pr.eq_1 α, mul_assoc (mon ..), gc.eq_1 α, s, e, add_pow (zm x), add_pow (zp x), add_pow (X 2 x + z)]
      simp only [mul_sum]; simp only [sum_mul]
      refine sum_congr rfl fun i _ => sum_congr rfl fun t _ => sum_congr rfl fun j _ => ?_
      --> i : ℕ;  x✝² : i ∈ range (a + 1);  t : ℕ;  x✝¹ : t ∈ range (n + 1);  j : ℕ;  x✝ : j ∈ range (b + 1)
      --> ⊢ (long)
      unfold gc; ring
    · refine sum_congr rfl fun i _ => sum_congr rfl fun t _ => ?_
      --> i : ℕ;  x✝¹ : i ∈ range (a + 1);  t : ℕ;  x✝ : t ∈ range (n + 1)  ⊢ (long)
      rw [sum_eq_single i (fun j _ n => by simp [xy1, n.symm]) fun n => by simp [Nat.choose_eq_zero_of_lt (show b < i by simpa using n)], ← pr_mul]
      simp only [Z.pr, mon]; push_cast; ring
  · simp only [← Complex.ofReal_mul, ← Complex.ofReal_sum]; congr 1
    rw [sum_mul]; simp only [mul_sum]
    refine sum_congr rfl fun i _ => sum_congr rfl fun t _ => ?_
    --> i : ℕ;  x✝¹ : i ∈ range (a + 1);  t : ℕ;  x✝ : t ∈ range (n + 1)  ⊢ (long)
    have e : ∀ q : ℝ, Real.pi * √(1 / (α + β + g) * q) = √(Real.pi * (1 / (α + β + g))) * √(Real.pi * q) := fun q => by
      --> q : ℝ  ⊢ Real.pi * √(1 / (α + β + g) * q) = √(Real.pi * (1 / (α + β + g))) * √(Real.pi * q)
      rw [Real.sqrt_mul Real.pi_pos.le, Real.sqrt_mul Real.pi_pos.le, Real.sqrt_mul (by positivity), mul_mul_mul_comm, Real.mul_self_sqrt Real.pi_pos.le]
    have e2 : ∀ A y, Real.exp (-(RR * (α * z + A * y))) = Real.exp (-(α * RR * z)) * Real.exp (-(A * RR * y)) := by intros; rw [← Real.exp_add]; /-> ⊢ Real.exp (-(RR * (α * z + A✝ * y✝))) = Real.exp (-(α * RR * z) + -(A✝ * RR * y✝)) -/ ring_nf
    simp only [J1, z1, PI, e, e2, show (α + β) * l + (γ + δ) = α * l + γ + (β * l + δ) by ring]; ring

/-- `y` is minus the Laplacian of `u`. -/
structure Op (u y : Space → ℂ) : Prop where
  n : Nice u
  d : Dec y
  e : ∀ r, Nice r → HI volume (fun x => ∑ k, conj (D (ee k) u x) * D (ee k) r x - conj (y x) * r x) 0
lemma Ok.op {α β} (h : Ok α β) (a b n) : Op (Z.pr α β a b n) fun x => ∑ e ∈ range 7, (lapc e (α + β) (β * RR) a b n : ℂ) * Z.pr α β (lapk e a) (lapk e b) (lapn e n) x := by
  refine ⟨h.pr .., .sum _ fun _ _ => (h.pr ..).d.cmul _, fun r R => ?_⟩
  --> r : Space → ℂ;  R : Nice r
  --> ⊢ HI volume (fun x => ∑ k, (starRingEnd ℂ) (D (ee k) (Z.pr α β a b n) x) * D (ee k) r x - (starRingEnd ℂ) (∑ e ∈ range 7, …) * r x) 0
  have N : ∀ v, Nice (D v (Z.pr α β a b n)) := fun v => by
    --> v : Space  ⊢ Nice (D v (Z.pr α β a b n))
    unfold Z.pr; rw [D_mul (pmon _).sm (sm_gc _ _), D_gc]
    --> ⊢ Nice fun x => D v (mon (a, b, n)) x * gc α β x + mon (a, b, n) x * (fun x => (-2 * (↑α + ↑β) * (↑(v.ofLp 0) * X 0 x + ↑(v.ofLp 1) * X 1 x + ↑(v.ofLp 2) * X 2 x) + 2 * ↑β * ↑RR * ↑(v.ofLp 2)) * gc α β x) x
    exact (((pmon _).der v).nice h.nice).add ((pmon _).nice (Pol.nice (((Pol.c _).mul ((((Pol.c _).mul (.x _)).add ((Pol.c _).mul (.x _))).add ((Pol.c _).mul (.x _)))).add (.c _)) h.nice))
  have K : ∀ {f} v, Nice f → HI volume (fun x => conj (D v f x) * r x + conj (f x) * D v r x) 0 := fun {f} v F => by
    --> f : Space → ℂ;  v : Space;  F : Nice f
    --> ⊢ HI volume (fun x => (starRingEnd ℂ) (D v f x) * r x + (starRingEnd ℂ) (f x) * D v r x) 0
    have e : ∀ v, D v (fun x => conj (f x) * r x) = fun x => conj (D v f x) * r x + conj (f x) * D v r x := fun v => by rw [D_mul (sm_cj F.s) R.s, D_cj F.s]
    rw [← e]; /-> ⊢ HI volume (D v fun x => (starRingEnd ℂ) (f x) * r x) 0 -/ exact Nice.ibp ⟨(sm_cj F.s).mul R.s, F.d.cj.mul R.d, fun v => e v ▸ ((F.dd v).cj.mul R.d).add (F.d.cj.mul (R.dd v))⟩ v
  have L : ∀ x, ∑ e ∈ range 7, (lapc e (α + β) (β * RR) a b n : ℂ) * Z.pr α β (lapk e a) (lapk e b) (lapn e n) x = -∑ k, D (ee k) (D (ee k) (Z.pr α β a b n)) x := fun x => by
    --> x : Space  ⊢ ∑ e ∈ range 7, … = -∑ k, D (ee k) (D (ee k) (Z.pr α β a b n)) x
    have s : ∀ a b n, Sm (Z.pr α β a b n) := fun a b n => (h.pr a b n).s
    have d0 : ∀ a b n, D (ee 0) (Z.pr α β a b n) = fun x => a * Z.pr α β (a-1) b n x + b * Z.pr α β a (b-1) n x - (α + β) * (Z.pr α β (a+1) b n x + Z.pr α β a (b+1) n x) := by
      intros; unfold Z.pr mon zp zm; dsim; ext; simp [D_gc, pow_succ]; ring
    have d1 : ∀ a b n, D (ee 1) (Z.pr α β a b n) = fun x => Complex.I * (a * Z.pr α β (a-1) b n x - b * Z.pr α β a (b-1) n x + (α + β) * (Z.pr α β (a+1) b n x - Z.pr α β a (b+1) n x)) := by
      intros; unfold Z.pr mon zp zm; dsim; ext; simp [D_gc, pow_succ]; clear * -; have := Complex.I_mul_I; grind
    have d2 : ∀ a b n, D (ee 2) (Z.pr α β a b n) = fun x => n * Z.pr α β a b (n-1) x + 2 * β * RR * Z.pr α β a b n x - 2 * (α + β) * Z.pr α β a b (n+1) x := by
      intros; unfold Z.pr mon zp zm; dsim; ext; simp [D_gc, pow_succ]; ring
    generalize Z.pr α β = F at *
    --> F : ℕ → ℕ → ℕ → Space → ℂ;  N : ∀ (v : Space), Nice (D v (F a b n))
    --> s : ∀ (a b n : ℕ), ContDiff ℝ (↑⊤) (F a b n)
    --> d0 : ∀ (a b n : ℕ), D (ee 0) (F a b n) = fun x => ↑a * F (a - 1) b n x + ↑b * F a (b - 1) n x - (↑α + ↑β) * (F (a + 1) b n x + F a (b + 1) n x)
    --> d1 : ∀ (a b n : ℕ), D (ee 1) (F a b n) = fun x => Complex.I * (↑a * F (a - 1) b n x - ↑b * F a (b - 1) n x + (↑α + ↑β) * (F (a + 1) b n x - F a (b + 1) n x))
    --> d2 : ∀ (a b n : ℕ), D (ee 2) (F a b n) = fun x => ↑n * F a b (n - 1) x + 2 * ↑β * ↑RR * F a b n x - 2 * (↑α + ↑β) * F a b (n + 1) x
    --> ⊢ ∑ e ∈ range 7, ↑(lapc e (α + β) (β * RR) a b n) * F (lapk e a) (lapk e b) (lapn e n) x = -∑ k, D (ee k) (D (ee k) (F a b n)) x
    simp (disch := fun_prop) only [Fin.sum_univ_three, d0, d1, d2, D_add, D_sub, D_cmul]
    rcases a with _ | a <;> rcases b with _ | b <;> rcases n with _ | n <;> simp [sum_range_succ, lapc, lapk, lapn] <;> ring_nf <;> simp only [Complex.I_sq] <;> ring
  refine ((HI.usum fun k => K (ee k) (N (ee k))).cg fun x => ?_).cv (by simp)
  --> x : Space
  --> ⊢ ∑ i, ((starRingEnd ℂ) (D (ee i) (D (ee i) (Z.pr α β a b n)) x) * r x + (starRingEnd ℂ) (D (ee i) (Z.pr α β a b n) x) * D (ee i) r x) = …
  simp only [L, Fin.sum_univ_three, map_neg, map_add]; ring
lemma Op.sum {s : Finset ℕ} {u y : ℕ → Space → ℂ} (h : ∀ i ∈ s, Op (u i) (y i)) (c : ℕ → ℂ) : Op (fun x => ∑ i ∈ s, c i * u i x) fun x => ∑ i ∈ s, c i * y i x := by
  refine ⟨.sum _ fun i m => (h i m).n.cmul _, .sum _ fun i m => (h i m).d.cmul _, fun r R => ((HI.sum s fun i m => ((h i m).e r R).cmul (conj (c i))).cg fun x => ?_).cv (by simp)⟩
  --> r : Space → ℂ;  R : Nice r;  x : Space
  --> ⊢ ∑ i ∈ s, (starRingEnd ℂ) (c i) * (∑ k, (starRingEnd ℂ) (D (ee k) (u i) x) * D (ee k) r x - (starRingEnd ℂ) (y i x) * r x) = ∑ k, (starRingEnd ℂ) (D (ee k) (fun x => ∑ i ∈ s, c i * u i x) x) * D (ee k) r x - (starRingEnd ℂ) (∑ i ∈ s, c i * y i x) * r x
  simp only [D_sum s fun i m => ((h i m).n.cmul (c i)).s, Fin.sum_univ_three, map_sum, sum_mul, ← sum_add_distrib, ← sum_sub_distrib]
  refine sum_congr rfl fun i m => ?_
  --> i : ℕ;  m : i ∈ s  ⊢ (long)
  simp only [D_cmul (h i m).n.s, map_mul]; ring
def HasM (m : ℤ) (f : Space → ℂ) := ∀ x, f (rot 0 1 1 x) = Complex.exp (m * Complex.I) * f x
lemma rot_d (x y) : ‖rot 0 1 1 x - rot 0 1 1 y‖ = ‖x - y‖ := by
  obtain ⟨e, h⟩ := rot_iso (i := 0) (j := 1) (by simp) 1; /-> e : Space ≃ₗᵢ[ℝ] Space;  h : ∀ (x : Space), e x = rot 0 1 1 x -/ rw [← h, ← h, ← map_sub, e.norm_map]
lemma ga_rot (α β x) : ga α β (rot 0 1 1 x) = ga α β x := by
  have a := rot_d x 0; have b := rot_d x cB
  --> a : ‖rot 0 1 1 x - rot 0 1 1 0‖ = ‖x - 0‖;  b : ‖rot 0 1 1 x - rot 0 1 1 cB‖ = ‖x - cB‖
  rw [show rot 0 1 1 0 = 0 by simp [rot], sub_zero, sub_zero] at a; rw [show rot 0 1 1 cB = cB by simp [rot, cB]] at b
  --> a : ‖rot 0 1 1 x‖ = ‖x‖;  b : ‖rot 0 1 1 x - cB‖ = ‖x - cB‖
  simp only [ga, a, b]
lemma pr_m (α β a b n) {m : ℤ} (h : m = (a : ℕ) - (b : ℕ)) : HasM m (pr α β a b n) := fun x => by
  --> ⊢ pr α β a b n (rot 0 1 1 x) = Complex.exp (↑m * Complex.I) * pr α β a b n x
  have p : zp (rot 0 1 1 x) = Complex.exp (1 * Complex.I) * zp x := by rw [Complex.exp_mul_I]; simp [zp, X, rot]; have := Complex.I_mul_I; /-> this : Complex.I * Complex.I = -1  ⊢ ↑(x.ofLp 0) + (Complex.cos 1 - 1) * ↑(x.ofLp 0) + -(Complex.sin 1 * ↑(x.ofLp 1)) + Complex.I * (↑(x.ofLp 1) + (Complex.cos 1 - 1) * ↑(x.ofLp 1) + Complex.sin 1 * ↑(x.ofLp 0)) = (Complex.cos 1 + Complex.sin 1 * Complex.I) * (↑(x.ofLp 0) + Complex.I * ↑(x.ofLp 1)) -/ grind
  have q : zm (rot 0 1 1 x) = Complex.exp (-1 * Complex.I) * zm x := by rw [Complex.exp_mul_I]; simp [zm, X, rot]; have := Complex.I_mul_I; /-> this : Complex.I * Complex.I = -1  ⊢ ↑(x.ofLp 0) + (Complex.cos 1 - 1) * ↑(x.ofLp 0) + -(Complex.sin 1 * ↑(x.ofLp 1)) + -(Complex.I * (↑(x.ofLp 1) + (Complex.cos 1 - 1) * ↑(x.ofLp 1) + Complex.sin 1 * ↑(x.ofLp 0))) = (Complex.cos 1 + -(Complex.sin 1 * Complex.I)) * (↑(x.ofLp 0) + -(Complex.I * ↑(x.ofLp 1))) -/ grind
  have r : X 2 (rot 0 1 1 x) = X 2 x := by simp [X, rot]
  rw [show m * Complex.I = a * (1 * Complex.I) + b * (-1 * Complex.I) by rw [h]; push_cast; /-> ⊢ (↑a - ↑b) * Complex.I = ↑a * (1 * Complex.I) + ↑b * (-1 * Complex.I) -/ ring]
  --> ⊢ pr α β a b n (rot 0 1 1 x) = Complex.exp (↑a * (1 * Complex.I) + ↑b * (-1 * Complex.I)) * pr α β a b n x
  simp only [pr, mon, p, q, r, gc, ga_rot, Complex.exp_add, Complex.exp_nat_mul]; /-> ⊢ (Complex.exp (1 * Complex.I) * zp x) ^ a * (Complex.exp (-1 * Complex.I) * zm x) ^ b * X 2 x ^ n * ↑(ga α β x) = Complex.exp (1 * Complex.I) ^ a * Complex.exp (-1 * Complex.I) ^ b * (zp x ^ a * zm x ^ b * X 2 x ^ n * ↑(ga α β x)) -/ ring
lemma HasM.sum {m} {s : Finset ℕ} {u : ℕ → Space → ℂ} (h : ∀ i ∈ s, HasM m (u i)) (c : ℕ → ℂ) : HasM m fun x => ∑ i ∈ s, c i * u i x := fun x => by
  --> ⊢ (fun x => ∑ i ∈ s, c i * u i x) (rot 0 1 1 x) = Complex.exp (↑m * Complex.I) * (fun x => ∑ i ∈ s, c i * u i x) x
  rw [mul_sum]; /-> ⊢ (fun x => ∑ i ∈ s, c i * u i x) (rot 0 1 1 x) = ∑ i ∈ s, Complex.exp (↑m * Complex.I) * (c i * u i x) -/ exact sum_congr rfl fun i k => by rw [h i k x]; /-> i : ℕ;  k : i ∈ s  ⊢ c i * (Complex.exp (↑m * Complex.I) * u i x) = Complex.exp (↑m * Complex.I) * (c i * u i x) -/ ring
lemma HasM.mul {m n f g} (h : HasM m f) (k : HasM n g) : HasM (n - m) fun x => conj (f x) * g x := fun x => by
  --> ⊢ (fun x => (starRingEnd ℂ) (f x) * g x) (rot 0 1 1 x) = Complex.exp (↑(n - m) * Complex.I) * (fun x => (starRingEnd ℂ) (f x) * g x) x
  simp only [h x, k x, map_mul, ← Complex.exp_conj]; simp [sub_eq_add_neg, add_mul, Complex.exp_add]; /-> ⊢ Complex.exp (-(↑m * Complex.I)) * (starRingEnd ℂ) (f x) * (Complex.exp (↑n * Complex.I) * g x) = Complex.exp (↑n * Complex.I) * Complex.exp (-(↑m * Complex.I)) * ((starRingEnd ℂ) (f x) * g x) -/ ring
lemma phase {m : ℤ} (h : m ≠ 0) {z : ℂ} (e : Complex.exp (m * Complex.I) * z = z) : z = 0 := by
  by_contra n
  --> n : ¬z = 0  ⊢ False
  obtain ⟨k, e⟩ := Complex.exp_eq_one_iff.1 ((mul_eq_right₀ n).1 e)
  --> k : ℤ;  e : ↑m * Complex.I = ↑k * (2 * ↑Real.pi * Complex.I)
  have e : (m:ℝ) = k * (2 * Real.pi) := by simpa using congrArg Complex.im e
  have : 2 * k ≠ 0 := by intro z; obtain rfl : k = 0 := (by omega); /-> e✝¹ : Complex.exp (↑m * Complex.I) * z✝ = z✝;  n : ¬z✝ = 0  ⊢ False -/ simp [h] at e
  exact (irrational_pi.intCast_mul this).ne_int m (by rw [e]; push_cast; /-> ⊢ 2 * ↑k * Real.pi = ↑k * (2 * Real.pi) -/ ring)
lemma HasM.zero {m f} (h : HasM m f) (n : m ≠ 0) : ∫ x, f x = 0 := phase n (by
  --> ⊢ Complex.exp (↑m * Complex.I) * ∫ (x : Space), f x = ∫ (x : Space), f x
  obtain ⟨e, k⟩ := rot_iso (i := 0) (j := 1) (by simp) 1
  --> e : Space ≃ₗᵢ[ℝ] Space;  k : ∀ (x : Space), e x = rot 0 1 1 x
  simp only [← integral_const_mul, ← h _, ← k]; /-> ⊢ ∫ (a : Space), f (e a) = ∫ (x : Space), f x -/ exact e.measurePreserving.integral_comp e.toHomeomorph.measurableEmbedding f)
lemma HasM.zero2 {m l f g} (h : HasM m f) (h' : HasM l g) (n : m + l ≠ 0) (v : ℝ → ℝ) : ∫ x : Space × Space, f x.1 * g x.2 * v ‖x.1 - x.2‖ = 0 := phase n (by
  --> ⊢ Complex.exp (↑(m + l) * Complex.I) * ∫ (x : Space × Space), f x.1 * g x.2 * ↑(v ‖x.1 - x.2‖) = ∫ (x : Space × Space), f x.1 * g x.2 * ↑(v ‖x.1 - x.2‖)
  obtain ⟨e, k⟩ := rot_iso (i := 0) (j := 1) (by simp) 1
  --> e : Space ≃ₗᵢ[ℝ] Space;  k : ∀ (x : Space), e x = rot 0 1 1 x
  refine Eq.trans ?_ ((e.measurePreserving.prod e.measurePreserving).integral_comp (e.toHomeomorph.prodCongr e.toHomeomorph).measurableEmbedding _)
  --> ⊢ … = ∫ (x : Space × Space), f (Prod.map (⇑e) (⇑e) x).1 * g (Prod.map (⇑e) (⇑e) x).2 * ↑(v ‖(Prod.map (⇑e) (⇑e) x).1 - (Prod.map (⇑e) (⇑e) x).2‖) ∂volume.prod volume
  rw [← integral_const_mul]; congr 1; ext x
  --> x : Space × Space  ⊢ Complex.exp (↑(m + l) * Complex.I) * (f x.1 * g x.2 * ↑(v ‖x.1 - x.2‖)) = …
  simp only [Prod.map, k, h _, h' _, rot_d, Int.cast_add, add_mul, Complex.exp_add]; /-> ⊢ Complex.exp (↑m * Complex.I) * Complex.exp (↑l * Complex.I) * (f x.1 * g x.2 * ↑(v ‖x.1 - x.2‖)) = Complex.exp (↑m * Complex.I) * f x.1 * (Complex.exp (↑l * Complex.I) * g x.2) * ↑(v ‖x.1 - x.2‖) -/ ring)
lemma sing_int {f : Space → ℝ} (h : Dec f) {n : ℕ} (k : n < 3) : Integrable fun x => f x / ‖x‖ ^ n := by
  obtain ⟨C, b⟩ := h.b 0
  --> C : ℝ;  b : ∀ (x : Space), wt x ^ 0 * ‖f x‖ ≤ C
  have m : AEStronglyMeasurable (fun x => f x / ‖x‖ ^ n) volume := (h.c.measurable.div (by fun_prop)).aestronglyMeasurable
  rw [← integrableOn_univ, ← Set.union_compl_self (Metric.ball 0 1)]
  --> ⊢ IntegrableOn (fun x => f x / ‖x‖ ^ n) (Metric.ball 0 1 ∪ (Metric.ball 0 1)ᶜ) volume
  refine .union (integrableOn_ball_of_norm_le_rpow (C := C) (α := n) (by simp) (by simpa using k) (.of_forall fun x => ?_) m) (h.int.integrableOn.norm.mono' m.restrict (ae_restrict_of_forall_mem measurableSet_ball.compl fun x a => ?_))
  --> x : Space  ⊢ ‖f x / ‖x‖ ^ n‖ ≤ C * ‖x‖ ^ (-↑n)
  · rw [norm_div, Real.rpow_neg (norm_nonneg _), div_eq_mul_inv]; simp; gcongr; /-> ⊢ |f x| ≤ C -/ simpa using b x
  --> x : Space;  a : x ∈ (Metric.ball 0 1)ᶜ  ⊢ ‖f x / ‖x‖ ^ n‖ ≤ ‖f x‖
  · rw [norm_div]; /-> ⊢ ‖f x‖ / ‖‖x‖ ^ n‖ ≤ ‖f x‖ -/ exact div_le_self (norm_nonneg _) (by simp at a ⊢; /-> a : 1 ≤ ‖x‖  ⊢ 1 ≤ ‖x‖ ^ n -/ exact one_le_pow₀ a)
lemma hardy {f : Space → ℂ} (h : Nice f) : ∫ x, ‖f x‖ ^ 2 / ‖x‖ ^ 2 ≤ 4 * ∫ x, gr f x := by
  have A : ∀ η : ℝ, 0 < η → ∫ x, ‖f x‖ ^ 2 / (‖x‖ ^ 2 + η) ≤ 4 * ∫ x, gr f x := fun η p => by
    --> η : ℝ;  p : 0 < η  ⊢ ∫ (x : Space), ‖f x‖ ^ 2 / (‖x‖ ^ 2 + η) ≤ 4 * ∫ (x : Space), gr f x
    let w : Space → ℝ := fun x => (‖x‖ ^ 2 + η)⁻¹
    have s : Sm w := ((contDiff_norm_sq ℝ).add contDiff_const).inv fun x => by positivity
    have w0 : ∀ x, 0 < w x := fun x => by positivity
    have t : Tmp w := .bdd s.continuous η⁻¹ fun x => by rw [Real.norm_of_nonneg (w0 x).le]; /-> x : Space  ⊢ w x ≤ η⁻¹ -/ exact inv_anti₀ p (by simp)
    have s' : Sm fun x => (w x : ℂ) := sm_cx.comp s
    have d : ∀ v, D v (fun x => (w x : ℂ)) = fun x => -2 * (v 0 * X 0 x + v 1 * X 1 x + v 2 * X 2 x) * (w x * w x) := fun v => by
      --> v : Space
      --> ⊢ (D v fun x => ↑(w x)) = fun x => -2 * (↑(v.ofLp 0) * X 0 x + ↑(v.ofLp 1) * X 1 x + ↑(v.ofLp 2) * X 2 x) * (↑(w x) * ↑(w x))
      rw [D_cx s]; ext x
      --> x : Space  ⊢ ↑((fderiv ℝ w x) v) = …
      have := (hasDerivAt_inv (x := ‖x‖ ^ 2 + η) (by positivity)).comp_hasFDerivAt x ((hasStrictFDerivAt_norm_sq x).hasFDerivAt.add_const η)
      --> this : HasFDerivAt ((fun y => y⁻¹) ∘ fun x => ‖x‖ ^ 2 + η) (-((‖x‖ ^ 2 + η) ^ 2)⁻¹ • 2 • (innerSL ℝ) x) x
      rw [show fderiv ℝ w x = _ from this.fderiv]; simp [w, X, PiLp.inner_apply, Fin.sum_univ_three, ← inv_pow]; /-> ⊢ (↑‖x‖ ^ 2 + ↑η)⁻¹ ^ 2 * (2 * (↑(v.ofLp 0) * ↑(x.ofLp 0)) + 2 * (↑(v.ofLp 1) * ↑(x.ofLp 1)) + 2 * (↑(v.ofLp 2) * ↑(x.ofLp 2))) = 2 * (↑(v.ofLp 0) * ↑(x.ofLp 0) + ↑(v.ofLp 1) * ↑(x.ofLp 1) + ↑(v.ofLp 2) * ↑(x.ofLp 2)) * ((↑‖x‖ ^ 2 + ↑η)⁻¹ * (↑‖x‖ ^ 2 + ↑η)⁻¹) -/ ring
    have u : ∀ x, w x * ‖x‖ ^ 2 ≤ 1 := fun x => by rw [inv_mul_le_iff₀ (by positivity)]; /-> x : Space  ⊢ ‖x‖ ^ 2 ≤ (‖x‖ ^ 2 + η) * 1 -/ linarith
    have hw : ∀ x, w x = (‖x‖ ^ 2 + η)⁻¹ := fun _ => rfl
    clear_value w
    have e : ∀ v, D v (fun x => w x * (conj (f x) * f x)) = fun x => -2 * (v 0 * X 0 x + v 1 * X 1 x + v 2 * X 2 x) * (w x * (w x * (conj (f x) * f x))) + w x * (conj (D v f x) * f x + conj (f x) * D v f x) := fun v => by
      --> v : Space
      --> ⊢ (D v fun x => ↑(w x) * ((starRingEnd ℂ) (f x) * f x)) = fun x => -2 * (↑(v.ofLp 0) * X 0 x + ↑(v.ofLp 1) * X 1 x + ↑(v.ofLp 2) * X 2 x) * (↑(w x) * (↑(w x) * ((starRingEnd ℂ) (f x) * f x))) + ↑(w x) * ((starRingEnd ℂ) (D v f x) * f x + (starRingEnd ℂ) (f x) * D v f x)
      rw [D_mul s' ((sm_cj h.s).mul h.s), D_mul (sm_cj h.s) h.s, D_cj h.s, d]; ext; /-> ⊢ (fun x => … * (↑(w x) * ↑(w x))) x✝ * ((starRingEnd ℂ) (f x✝) * f x✝) + ↑(w x✝) * (fun x => (fun x => (starRingEnd ℂ) (D v f x)) x * f x + (starRingEnd ℂ) (f x) * D v f x) x✝ = -2 * (↑(v.ofLp 0) * X 0 x✝ + ↑(v.ofLp 1) * X 1 x✝ + ↑(v.ofLp 2) * X 2 x✝) * (↑(w x✝) * (↑(w x✝) * ((starRingEnd ℂ) (f x✝) * f x✝))) + ↑(w x✝) * ((starRingEnd ℂ) (D v f x✝) * f x✝ + (starRingEnd ℂ) (f x✝) * D v f x✝) -/ ring
    have q := (h.d.cj.mul h.d).tmul t.cx
    --> q : Dec fun x => ↑(w x) * ((starRingEnd ℂ) (f x) * f x)
    have N : Nice fun x => w x * (conj (f x) * f x) := ⟨s'.mul ((sm_cj h.s).mul h.s), q, fun v => e v ▸
      (Pol.dec ((Pol.c _).mul ((((Pol.c _).mul (.x _)).add ((Pol.c _).mul (.x _))).add ((Pol.c _).mul (.x _)))) (q.tmul t.cx)).add ((((h.dd v).cj.mul h.d).add (h.d.cj.mul (h.dd v))).tmul t.cx)⟩
    have := (h.d.sq.mult t).hi.le ((h.gr.hi.cmul 4).add ((HI.usum fun k => (((Pol.x k).nice N).ibp (ee k)).re).cmul 2)) fun x => by
      --> x : Space
      --> ⊢ ‖f x‖ ^ 2 * w x ≤ 4 * gr f x + 2 * ∑ i, (D (ee i) (fun x => X i x * (↑(w x) * ((starRingEnd ℂ) (f x) * f x))) x).re
      simp only [D_mul (sm_X _) N.s, e, D_X, gr, Fin.sum_univ_three, nsq]; simp [X]
      have a := fun k => add_nonneg (sq_nonneg (2 * (D (ee k) f x).re + x k * w x * (f x).re)) (sq_nonneg (2 * (D (ee k) f x).im + x k * w x * (f x).im))
      --> a : ∀ (k : Fin 3), 0 ≤ (2 * (D (ee k) f x).re + x.ofLp k * w x * (f x).re) ^ 2 + (2 * (D (ee k) f x).im + x.ofLp k * w x * (f x).im) ^ 2
      --> ⊢ (long)
      have b := mul_nonneg (mul_nonneg (w0 x).le (sq_nonneg ‖f x‖)) (sub_nonneg.2 (u x))
      --> b : 0 ≤ w x * ‖f x‖ ^ 2 * (1 - w x * ‖x‖ ^ 2)  ⊢ (long)
      rw [nsq, nrm] at b; /-> b : 0 ≤ w x * ((f x).re ^ 2 + (f x).im ^ 2) * (1 - w x * (x.ofLp 0 ^ 2 + x.ofLp 1 ^ 2 + x.ofLp 2 ^ 2))  ⊢ (long) -/ linarith [a 0, a 1, a 2]
    --> this : ∫ (x : Space), ‖f x‖ ^ 2 * w x ≤ (4 * ∫ (x : Space), gr f x) + 2 * ∑ i, Complex.re 0
    simpa [hw, div_eq_mul_inv] using this
  refine le_of_tendsto (x := 𝓝[>] (0:ℝ)) (tendsto_integral_filter_of_dominated_convergence (F := fun η x => ‖f x‖ ^ 2 / (‖x‖ ^ 2 + η)) _ (.of_forall fun η => (h.d.sq.c.measurable.div (by fun_prop)).aestronglyMeasurable) ?_ (sing_int h.d.sq (n := 2) (by simp)) ?_) (eventually_nhdsWithin_of_forall A)
  --> ⊢ ∀ᶠ (n : ℝ) in 𝓝[>] 0, ∀ᵐ (a : Space), ‖‖f a‖ ^ 2 / (‖a‖ ^ 2 + n)‖ ≤ ‖f a‖ ^ 2 / ‖a‖ ^ 2
  · refine eventually_nhdsWithin_of_forall fun η (p : 0 < η) => (volume.ae_ne 0).mono fun x n => ?_
    --> η : ℝ;  p : 0 < η;  x : Space;  n : x ≠ 0  ⊢ ‖‖f x‖ ^ 2 / (‖x‖ ^ 2 + η)‖ ≤ ‖f x‖ ^ 2 / ‖x‖ ^ 2
    rw [Real.norm_of_nonneg (by positivity)]; gcongr; /-> ⊢ ‖x‖ ^ 2 ≤ ‖x‖ ^ 2 + η -/ linarith
  --> ⊢ ∀ᵐ (a : Space), Tendsto (fun n => ‖f a‖ ^ 2 / (‖a‖ ^ 2 + n)) (𝓝[>] 0) (𝓝 (‖f a‖ ^ 2 / ‖a‖ ^ 2))
  · refine (volume.ae_ne 0).mono fun x n => tendsto_const_nhds.div ((Continuous.tendsto' (by fun_prop) 0 _ (by simp)).mono_left nhdsWithin_le_nhds) (by positivity)
end Z
end
end PartC
section PartD
open MeasureTheory Finset ComplexConjugate Filter Topology
noncomputable section
namespace Z
open Numerics
lemma rg_ {n i : ℕ} (h : i ∈ range n) : i < n := mem_range.1 h
lemma lo_le (c n) {a r s x : ℝ} (ha : 0 ≤ a) (h : 0 ≤ r) (k : r ≤ x) (l : x ≤ s) : lo c n a r s ≤ c * (x ^ n * Real.exp (-a * x ^ 2)) := by
  have := h.trans k; have := this.trans l
  --> this✝ : 0 ≤ x;  this : 0 ≤ s
  unfold lo; simp only [neg_mul]
  --> ⊢ min (c * (r ^ n * Real.exp (-(a * s ^ 2)))) (c * (s ^ n * Real.exp (-(a * r ^ 2)))) ≤ c * (x ^ n * Real.exp (-(a * x ^ 2)))
  rcases le_total 0 c with p | p
  --> p : 0 ≤ c
  · exact (min_le_left _ _).trans (by gcongr)
  --> p : c ≤ 0
  · exact (min_le_right _ _).trans (mul_le_mul_of_nonpos_left (by gcongr) p)
lemma cover (g : ℕ → ℝ) (N) {x : ℝ} (h : g 0 ≤ x) : g N ≤ x ∨ ∃ i < N, g i ≤ x ∧ x ≤ g (i+1) := by
  induction N with
  | zero => exact .inl h
  | succ n k =>
    rcases k with k | ⟨i, a, b⟩
    · exact (le_total _ _).imp id fun l => ⟨n, by omega, k, l⟩
    · exact .inr ⟨i, by omega, b⟩
lemma der_t (n : ℕ) (a x : ℝ) : HasDerivAt (fun x => x ^ n * Real.exp (-a * x ^ 2)) ((n * x ^ (n-1) - 2 * a * x ^ (n+1)) * Real.exp (-a * x ^ 2)) x :=
  ((hasDerivAt_pow n x).fun_mul ((hasDerivAt_pow 2 x).const_mul (-a)).exp).congr_deriv (by simp; /-> ⊢ ↑n * x ^ (n - 1) * Real.exp (-(a * x ^ 2)) + -(x ^ n * (Real.exp (-(a * x ^ 2)) * (a * (2 * x)))) = (↑n * x ^ (n - 1) - 2 * a * x ^ (n + 1)) * Real.exp (-(a * x ^ 2)) -/ ring)
lemma pos_all (F : Facts0) {z} (hz : z < 6) {x : ℝ} (hx : 0 ≤ x) : 0 ≤ ∑ n ∈ range 3, ∑ k ∈ range (pK z n), pc z n k * (x ^ n * Real.exp (-pa z n k * x ^ 2)) := by
  obtain ⟨A, B, C, E⟩ := F.1 z hz
  --> A : ∀ n < 3, ∀ k < pK z n, 0 ≤ pa z n k ∧ (n ≤ pI z 2 ∨ 0 < pa z n k ∧ n ≤ pI z 2 + 1)
  --> B : 1 ≤ grid z (pI z 1)
  --> C : 0 ≤ ∑ n ∈ range 3, ∑ k ∈ range (pK z n), tl (pc z n k) n (pa z n k) (pI z 2) (grid z (pI z 1))
  --> E : ∀ i < pI z 1, 0 ≤ grid z i ∧ 0 ≤ cellv z (grid z i) (grid z (i + 1))
  rcases cover (grid z) (pI z 1) (x := x) (by simpa [grid]) with h | ⟨i, m, a, b⟩
  --> h : grid z (pI z 1) ≤ x
  · refine (mul_nonneg C (pow_nonneg hx (pI z 2))).trans ?_
    --> ⊢ (∑ n ∈ range 3, ∑ k ∈ range (pK z n), tl (pc z n k) n (pa z n k) (pI z 2) (grid z (pI z 1))) * x ^ pI z 2 ≤ …
    simp only [sum_mul]; refine sum_le_sum fun n m => sum_le_sum fun k l => ?_
    --> n : ℕ;  m : n ∈ range 3;  k : ℕ;  l : k ∈ range (pK z n)  ⊢ … * x ^ pI z 2 ≤ …
    obtain ⟨p, q⟩ := A n (rg_ m) k (rg_ l)
    --> p : 0 ≤ pa z n k;  q : n ≤ pI z 2 ∨ 0 < pa z n k ∧ n ≤ pI z 2 + 1
    have x1 := B.trans h
    --> x1 : 1 ≤ x
    generalize pa z n k = a at p q ⊢; generalize pc z n k = c; generalize grid z (pI z 1) = S at B h ⊢; generalize pI z 2 = N at q ⊢
    --> a : ℝ;  p : 0 ≤ a;  c S : ℝ;  B : 1 ≤ S;  h : S ≤ x;  N : ℕ;  q : n ≤ N ∨ 0 < a ∧ n ≤ N + 1
    --> ⊢ tl c n a N S * x ^ N ≤ c * (x ^ n * Real.exp (-a * x ^ 2))
    have K : ∀ d, 0 < d → x ^ n * Real.exp (-a * x ^ 2) * d ≤ x ^ N → min c 0 / d * x ^ N ≤ c * (x ^ n * Real.exp (-a * x ^ 2)) := fun d u v => by
      --> d : ℝ;  u : 0 < d;  v : x ^ n * Real.exp (-a * x ^ 2) * d ≤ x ^ N
      --> ⊢ min c 0 / d * x ^ N ≤ c * (x ^ n * Real.exp (-a * x ^ 2))
      rw [div_mul_eq_mul_div, mul_div_assoc]
      --> ⊢ min c 0 * (x ^ N / d) ≤ c * (x ^ n * Real.exp (-a * x ^ 2))
      exact (mul_le_mul_of_nonpos_left ((le_div_iff₀ u).2 v) (min_le_right _ _)).trans (mul_le_mul_of_nonneg_right (min_le_left _ _) (by positivity))
    unfold tl; split_ifs with u v
    --> u : 0 < a  ⊢ min c 0 / (a * S) * x ^ N ≤ c * (x ^ n * Real.exp (-a * x ^ 2))
    · apply K _ (by positivity)
      --> ⊢ x ^ n * Real.exp (-a * x ^ 2) * (a * S) ≤ x ^ N
      have : a * x ^ 2 * Real.exp (-a * x ^ 2) ≤ 1 := by rw [neg_mul, Real.exp_neg, mul_inv_le_iff₀ (by positivity)]; /-> ⊢ a * x ^ 2 ≤ 1 * Real.exp (a * x ^ 2) -/ linarith [Real.add_one_le_exp (a * x ^ 2)]
      grw [pow_le_pow_right₀ x1 (show n ≤ N + 1 by omega), h]; rw [pow_succ]; /-> ⊢ x ^ N * x * Real.exp (-a * x ^ 2) * (a * x) ≤ x ^ N -/ nlinarith [pow_nonneg hx N]
    --> u : ¬0 < a;  v : n = N  ⊢ c * x ^ N ≤ c * (x ^ n * Real.exp (-a * x ^ 2))
    · simp [v, show a = 0 by linarith]
    --> u : ¬0 < a;  v : ¬n = N  ⊢ min c 0 / S * x ^ N ≤ c * (x ^ n * Real.exp (-a * x ^ 2))
    · apply K _ (by positivity)
      --> ⊢ x ^ n * Real.exp (-a * x ^ 2) * S ≤ x ^ N
      simp [show a = 0 by linarith] at q ⊢; grw [h]; /-> q : n ≤ N  ⊢ x ^ n * x ≤ x ^ N -/ exact pow_le_pow_right₀ x1 (show n + 1 ≤ N by omega)
  --> i : ℕ;  m : i < pI z 1;  a : grid z i ≤ x;  b : x ≤ grid z (i + 1)
  · obtain ⟨p, q⟩ := E i m
    --> p : 0 ≤ grid z i;  q : 0 ≤ cellv z (grid z i) (grid z (i + 1))
    unfold cellv at q
    --> q : 0 ≤ ∑ n ∈ range 3, ∑ k ∈ range (pK z n), pc z n k * (grid z i ^ n * Real.exp (-pa z n k * grid z i ^ 2)) + (grid z (i + 1) - grid z i) * min 0 (∑ n ∈ range 3, ∑ k ∈ range (pK z n), (lo (pc z n k * ↑n) (n - 1) (pa z n k) (grid z i) (grid z (i + 1)) + lo (-2 * pa z n k * pc z n k) (n + 1) (pa z n k) (grid z i) (grid z (i + 1))))
    have d := fun x => HasDerivAt.fun_sum (u := range 3) fun n _ => HasDerivAt.fun_sum (u := range (pK z n)) fun k _ => (der_t n (pa z n k) x).const_mul (pc z n k)
    --> d : ∀ (x : ℝ), HasDerivAt (fun y => ∑ i ∈ range 3, ∑ i_1 ∈ range (pK z i), pc z i i_1 * (y ^ i * Real.exp (-pa z i i_1 * y ^ 2))) (∑ i ∈ range 3, ∑ i_1 ∈ range (pK z i), pc z i i_1 * ((↑i * x ^ (i - 1) - 2 * pa z i i_1 * x ^ (i + 1)) * Real.exp (-pa z i i_1 * x ^ 2))) x
    generalize hM : min (0:ℝ) _ = M at q
    --> M : ℝ
    --> hM : min 0 (∑ n ∈ range 3, ∑ k ∈ range (pK z n), (lo (pc z n k * ↑n) (n - 1) (pa z n k) (grid z i) (grid z (i + 1)) + lo (-2 * pa z n k * pc z n k) (n + 1) (pa z n k) (grid z i) (grid z (i + 1)))) = M
    --> q : 0 ≤ … + (grid z (i + 1) - grid z i) * M
    have M0 : M ≤ 0 := hM ▸ min_le_left _ _
    have := (convex_Icc (grid z i) (grid z (i+1))).mul_sub_le_image_sub_of_le_deriv (C := M) (fun x _ => (d x).continuousAt.continuousWithinAt) (fun x _ => (d x).differentiableAt.differentiableWithinAt) (fun y u => by
      --> y : ℝ;  u : y ∈ interior (Set.Icc (grid z i) (grid z (i + 1)))
      --> ⊢ M ≤ deriv (fun y => ∑ i ∈ range 3, ∑ i_1 ∈ range (pK z i), pc z i i_1 * (y ^ i * Real.exp (-pa z i i_1 * y ^ 2))) y
      have u := interior_subset u
      --> u : y ∈ Set.Icc (grid z i) (grid z (i + 1))
      rw [(d y).deriv, ← hM]; refine (min_le_right _ _).trans (sum_le_sum fun n m => sum_le_sum fun k l => ?_)
      --> n : ℕ;  m : n ∈ range 3;  k : ℕ;  l : k ∈ range (pK z n)
      --> ⊢ lo (pc z n k * ↑n) (n - 1) (pa z n k) (grid z i) (grid z (i + 1)) + lo (-2 * pa z n k * pc z n k) (n + 1) (pa z n k) (grid z i) (grid z (i + 1)) ≤ pc z n k * ((↑n * y ^ (n - 1) - 2 * pa z n k * y ^ (n + 1)) * Real.exp (-pa z n k * y ^ 2))
      have t := (A n (rg_ m) k (rg_ l)).1
      --> t : 0 ≤ pa z n k
      exact (add_le_add (lo_le _ _ t p u.1 u.2) (lo_le _ _ t p u.1 u.2)).trans_eq (by ring)) _ ⟨le_rfl, a.trans b⟩ x ⟨a, b⟩ a
    --> this : M * (x - grid z i) ≤ ∑ i ∈ range 3, ∑ i_1 ∈ range (pK z i), pc z i i_1 * (x ^ i * Real.exp (-pa z i i_1 * x ^ 2)) - ∑ i_1 ∈ range 3, ∑ i_2 ∈ range (pK z i_1), pc z i_1 i_2 * (grid z i ^ i_1 * Real.exp (-pa z i_1 i_2 * grid z i ^ 2))
    nlinarith
def GS (z : ℕ) (r : ℝ) := ∑ k ∈ range (nn z), nc z k * Real.exp (-na z k * r ^ 2)
def WW (r : ℝ) := ∑ k ∈ range 4, wc k * Real.exp (-wa k * r ^ 2)
lemma GS_mul (z) (r y : ℝ) : ∑ k ∈ range (nn z), nc z k * (y * Real.exp (-(na z k * r ^ 2))) = y * GS z r := by simp [GS, mul_sum, mul_left_comm]
lemma fit_up (F : Facts0) {z} (hz : z < 3) {r : ℝ} (h : 0 < r) : 1 / r ≤ GS z r + eps z / 4 / r ^ 2 := by
  have := pos_all F (z := z) (by omega) h.le
  --> this : 0 ≤ ∑ n ∈ range 3, ∑ k ∈ range (pK z n), pc z n k * (r ^ n * Real.exp (-pa z n k * r ^ 2))
  simp [sum_range_succ, pK, pc, pa, hz, GS_mul] at this
  --> this : 0 ≤ eps z / 4 + -r + r ^ 2 * GS z r
  field_simp; /-> ⊢ r * 4 ≤ r ^ 2 * GS z r * 4 + eps z -/ linarith
lemma fit_lo (F : Facts0) {r : ℝ} (h : 0 < r) : GS 3 r ≤ 1 / r := by
  have := pos_all F (z := 3) (by omega) h.le
  --> this : 0 ≤ ∑ n ∈ range 3, ∑ k ∈ range (pK 3 n), pc 3 n k * (r ^ n * Real.exp (-pa 3 n k * r ^ 2))
  simp [sum_range_succ, pK, pc, pa, GS_mul] at this
  --> this : r * GS 3 r ≤ 1
  field_simp; /-> ⊢ GS 3 r * r ≤ 1 -/ linarith
lemma u_pos (F : Facts0) {r : ℝ} (h : 0 ≤ r) : 0.0000001 ≤ GS 4 r := by simpa [sum_range_succ', pK, pc, pa, GS] using pos_all F (z := 5) (by omega) h
lemma fit_u (F : Facts0) {r : ℝ} (h : 0 < r) : 0 < GS 4 r ∧ 1 / GS 4 r + WW r ≤ 1 / r := by
  have a : 0 ≤ GS 4 r := by linarith [u_pos F h.le]
  have b := pos_all F (z := 4) (by omega) h.le
  --> b : 0 ≤ ∑ n ∈ range 3, ∑ k ∈ range (pK 4 n), pc 4 n k * (r ^ n * Real.exp (-pa 4 n k * r ^ 2))
  have e : ∀ n, ∑ k ∈ range (n * 4 + 1), pc 4 1 k * (r ^ 1 * Real.exp (-pa 4 1 k * r ^ 2)) = -r - r * WW r * ∑ k ∈ range n, nc 4 k * Real.exp (-na 4 k * r ^ 2) := fun n => by
    --> n : ℕ
    --> ⊢ ∑ k ∈ range (n * 4 + 1), pc 4 1 k * (r ^ 1 * Real.exp (-pa 4 1 k * r ^ 2)) = -r - r * WW r * ∑ k ∈ range n, nc 4 k * Real.exp (-na 4 k * r ^ 2)
    induction n with
    --> ⊢ ∑ k ∈ range (0 * 4 + 1), … = -r - r * WW r * ∑ k ∈ range 0, nc 4 k * Real.exp (-na 4 k * r ^ 2)
    | zero => simp [pc, pa]
    | succ n k =>
      --> k : ∑ k ∈ range (n * 4 + 1), pc 4 1 k * (r ^ 1 * Real.exp (-pa 4 1 k * r ^ 2)) = -r - r * WW r * ∑ k ∈ range n, nc 4 k * Real.exp (-na 4 k * r ^ 2)
      --> ⊢ ∑ k ∈ range ((n + 1) * 4 + 1), … = -r - r * WW r * ∑ k ∈ range (n + 1), nc 4 k * Real.exp (-na 4 k * r ^ 2)
      rw [show (n+1) * 4 + 1 = n * 4 + 1 + 4 by ring, sum_range_add, k]
      --> ⊢ -r - r * WW r * ∑ k ∈ range n, nc 4 k * Real.exp (-na 4 k * r ^ 2) + ∑ x ∈ range 4, pc 4 1 (n * 4 + 1 + x) * (r ^ 1 * Real.exp (-pa 4 1 (n * 4 + 1 + x) * r ^ 2)) = …
      simp only [pc, pa, show ∀ x, n * 4 + 1 + x - 1 = x + n * 4 by omega, Nat.add_mul_mod_self_right, Nat.add_mul_div_right _ _ (show 0 < 4 by simp)]
      simp [WW, sum_range_succ, add_mul, Real.exp_add]; ring
  rw [sum_range_succ, sum_range_succ, sum_range_one, show pK 4 1 = nn 4 * 4 + 1 from rfl, e, ← GS, show ∑ k ∈ range (pK 4 0), pc 4 0 k * (r ^ 0 * Real.exp (-pa 4 0 k * r ^ 2)) = GS 4 r by simp [GS, pK, pc, pa], show pK 4 2 = 0 from rfl, sum_range_zero] at b
  --> b : 0 ≤ GS 4 r + (-r - r * WW r * GS 4 r) + 0
  have p : 0 < GS 4 r := a.lt_of_ne fun z => by rw [← z] at b; /-> b : 0 ≤ 0 + (-r - r * WW r * 0) + 0;  z : 0 = GS 4 r  ⊢ False -/ linarith
  exact ⟨p, by field_simp; /-> ⊢ (1 + GS 4 r * WW r) * r ≤ GS 4 r -/ linarith⟩
lemma Mo_spec (n : ℕ) {a : ℝ} (h : 0 < a) : (∀ s, HasDerivAt (Mo n a) (-(s ^ n * Real.exp (-a * s ^ 2))) s) ∧ Tendsto (Mo n a) atTop (𝓝 0) := by
  have t : ∀ n : ℕ, Tendsto (fun s => s ^ n * Real.exp (-a * s ^ 2)) atTop (𝓝 0) := fun n =>
    ((tendsto_rpow_abs_mul_exp_neg_mul_sq_cocompact h n).mono_left atTop_le_cocompact).congr' ((eventually_ge_atTop 0).mono fun x p => by simp [abs_of_nonneg p])
  induction n using Nat.twoStepInduction with
  | zero =>
    --> ⊢ (∀ (s : ℝ), HasDerivAt (Mo 0 a) (-(s ^ 0 * Real.exp (-a * s ^ 2))) s) ∧ Tendsto (Mo 0 a) atTop (𝓝 0)
    rw [show Mo 0 a = fun s => √Real.pi / √a / 2 * (1 - erf (√a * s)) by ext; rw [Mo]; /-> ⊢ (if 0 = 0 then √Real.pi / √a / 2 * (1 - erf (√a * x✝)) else if 0 = 1 then Real.exp (-a * x✝ ^ 2) / (2 * a) else (x✝ ^ (0 - 1) * Real.exp (-a * x✝ ^ 2) + ↑(0 - 1) * Mo (0 - 2) a x✝) / (2 * a)) = √Real.pi / √a / 2 * (1 - erf (√a * x✝)) -/ simp]
    --> ⊢ (∀ (s : ℝ), HasDerivAt (fun s => √Real.pi / √a / 2 * (1 - erf (√a * s))) (-(s ^ 0 * Real.exp (-a * s ^ 2))) s) ∧ Tendsto (fun s => √Real.pi / √a / 2 * (1 - erf (√a * s))) atTop (𝓝 0)
    unfold erf
    constructor
    · intro s
      --> s : ℝ
      refine (((((Continuous.integral_hasStrictDerivAt (f := fun t => Real.exp (-t ^ 2)) (by fun_prop) 0 _).hasDerivAt.comp s ((hasDerivAt_id s).const_mul √a)).const_mul (2 / √Real.pi)).const_sub 1).const_mul _).congr_deriv ?_
      --> ⊢ √Real.pi / √a / 2 * -(2 / √Real.pi * (Real.exp (-(√a * id s) ^ 2) * (√a * 1))) = -(s ^ 0 * Real.exp (-a * s ^ 2))
      simp [mul_pow, h.le]; /-> ⊢ √Real.pi / √a / 2 * (2 / √Real.pi * (Real.exp (-(a * s ^ 2)) * √a)) = Real.exp (-(a * s ^ 2)) -/ field_simp
    · have := intervalIntegral_tendsto_integral_Ioi 0 (integrable_exp_neg_mul_sq one_pos).integrableOn (tendsto_id.const_mul_atTop (Real.sqrt_pos.2 h))
      --> this : Tendsto (fun i => ∫ (x : ℝ) in 0..√a * id i, Real.exp (-1 * x ^ 2)) atTop (𝓝 (∫ (x : ℝ) in Set.Ioi 0, Real.exp (-1 * x ^ 2) ∂volume))
      rw [integral_gaussian_Ioi] at this; simp only [neg_mul, one_mul, div_one, id] at this
      --> this : Tendsto (fun i => ∫ (x : ℝ) in 0..√a * i, Real.exp (-x ^ 2)) atTop (𝓝 (√Real.pi / 2))
      convert ((this.const_mul (2 / √Real.pi)).const_sub 1).const_mul (√Real.pi / √a / 2) using 2; field_simp; /-> ⊢ 0 * √a * 2 = √Real.pi * (1 - 1) -/ simp
  | one =>
    --> ⊢ (∀ (s : ℝ), HasDerivAt (Mo 1 a) (-(s ^ 1 * Real.exp (-a * s ^ 2))) s) ∧ Tendsto (Mo 1 a) atTop (𝓝 0)
    rw [show Mo 1 a = fun s => s ^ 0 * Real.exp (-a * s ^ 2) / (2 * a) by ext; rw [Mo]; /-> ⊢ (if 1 = 0 then √Real.pi / √a / 2 * (1 - erf (√a * x✝)) else if 1 = 1 then Real.exp (-a * x✝ ^ 2) / (2 * a) else (x✝ ^ (1 - 1) * Real.exp (-a * x✝ ^ 2) + ↑(1 - 1) * Mo (1 - 2) a x✝) / (2 * a)) = x✝ ^ 0 * Real.exp (-a * x✝ ^ 2) / (2 * a) -/ simp]
    --> ⊢ (∀ (s : ℝ), HasDerivAt (fun s => s ^ 0 * Real.exp (-a * s ^ 2) / (2 * a)) (-(s ^ 1 * Real.exp (-a * s ^ 2))) s) ∧ Tendsto (fun s => s ^ 0 * Real.exp (-a * s ^ 2) / (2 * a)) atTop (𝓝 0)
    exact ⟨fun s => ((der_t 0 a s).div_const _).congr_deriv (by simp; field_simp), by simpa using (t 0).div_const (2 * a)⟩
  | more n k _ =>
    --> k : (∀ (s : ℝ), HasDerivAt (Mo n a) (-(s ^ n * Real.exp (-a * s ^ 2))) s) ∧ Tendsto (Mo n a) atTop (𝓝 0)
    --> a✝ : (∀ (s : ℝ), HasDerivAt (Mo (n + 1) a) (-(s ^ (n + 1) * Real.exp (-a * s ^ 2))) s) ∧ Tendsto (Mo (n + 1) a) atTop (𝓝 0)
    --> ⊢ (∀ (s : ℝ), HasDerivAt (Mo (n + 2) a) (-(s ^ (n + 2) * Real.exp (-a * s ^ 2))) s) ∧ Tendsto (Mo (n + 2) a) atTop (𝓝 0)
    rw [show Mo (n+2) a = fun s => (s ^ (n+1) * Real.exp (-a * s ^ 2) + (n+1) * Mo n a s) / (2 * a) by ext; rw [Mo]; /-> ⊢ (if n + 2 = 0 then √Real.pi / √a / 2 * (1 - erf (√a * x✝)) else if n + 2 = 1 then Real.exp (-a * x✝ ^ 2) / (2 * a) else (x✝ ^ (n + 2 - 1) * Real.exp (-a * x✝ ^ 2) + ↑(n + 2 - 1) * Mo (n + 2 - 2) a x✝) / (2 * a)) = (x✝ ^ (n + 1) * Real.exp (-a * x✝ ^ 2) + (↑n + 1) * Mo n a x✝) / (2 * a) -/ simp]
    --> ⊢ (∀ (s : ℝ), HasDerivAt (fun s => (s ^ (n + 1) * Real.exp (-a * s ^ 2) + (↑n + 1) * Mo n a s) / (2 * a)) … s) ∧ Tendsto (fun s => (s ^ (n + 1) * Real.exp (-a * s ^ 2) + (↑n + 1) * Mo n a s) / (2 * a)) atTop (𝓝 0)
    exact ⟨fun s => (((der_t _ a s).fun_add ((k.1 s).const_mul _)).div_const _).congr_deriv (by simp; field_simp; ring), by simpa using ((t (n+1)).add (k.2.const_mul (n+1:ℝ))).div_const (2 * a)⟩
lemma ftc_le {F f g : ℝ → ℝ} {a b : ℝ} (h : a ≤ b) (d : ∀ s, HasDerivAt F (f s) s) (c : Continuous g) (l : ∀ s, a ≤ s → s ≤ b → f s ≤ g s) : F b - F a ≤ ∫ s in a..b, g s :=
  intervalIntegral.sub_le_integral_of_hasDeriv_right_of_le h (fun s _ => (d s).continuousAt.continuousWithinAt) (fun s _ => (d s).hasDerivWithinAt) c.integrableOn_Icc fun s m => l s m.1.le m.2.le
lemma cell {c d ρ P Q G : ℝ → ℝ} {a b η W g : ℝ} (dc : ∀ s, HasDerivAt c (d s) s) (dP : ∀ s, HasDerivAt P (-ρ s) s) (dQ : ∀ s, HasDerivAt Q (-ρ s ^ 2) s) (cG : Continuous G)
    (ha : 0 ≤ a) (hb : a < b) (he : 0 < η) (hK : 0 ≤ η + W) (hg : 0 ≤ g) (eg : g = 1 - 4 * (η + W) * ((b - a) / b) ^ 2)
    (l : ∀ s, a ≤ s → s ≤ b → s ^ 2 * d s ^ 2 - W * c s ^ 2 + 2 * (ρ s * c s) ≤ G s) :
    g * a ^ 2 / (b - a) * (c b - c a) ^ 2 - (W + W ^ 2 / η) * (b - a) * c b ^ 2 + 2 * (1 + W / η) * (P a - P b) * c b - (Q a - Q b) / η ≤ ∫ s in a..b, G s := by
  let m := (c b - c a) / (b - a)
  have := ftc_le hb.le (fun s => (((((((hasDerivAt_id' s).sub_const a).fun_mul (((dc s).sub_const (c b)).fun_pow 2)).const_mul (-2 * (η + W))).fun_add ((dc s).const_mul (2 * g * a ^ 2 * m))).fun_sub
    ((hasDerivAt_id' s).const_mul (g * a ^ 2 * m ^ 2 + (W + W ^ 2 / η) * c b ^ 2))).fun_sub ((dP s).const_mul (2 * (1 + W / η) * c b))).fun_add ((dQ s).div_const η)) cG fun s u v => by
    --> s : ℝ;  u : a ≤ s;  v : s ≤ b
    --> ⊢ -2 * (η + W) * (1 * (c s - c b) ^ 2 + (s - a) * (↑2 * (c s - c b) ^ (2 - 1) * d s)) + 2 * g * a ^ 2 * m * d s - (g * a ^ 2 * m ^ 2 + (W + W ^ 2 / η) * c b ^ 2) * 1 - 2 * (1 + W / η) * c b * -ρ s + -ρ s ^ 2 / η ≤ G s
    refine le_trans ?_ (l s u v)
    --> ⊢ … ≤ s ^ 2 * d s ^ 2 - W * c s ^ 2 + 2 * (ρ s * c s)
    have b0 := ha.trans_lt hb
    --> b0 : 0 < b
    have h1 : 4 * (η + W) * d s ^ 2 * (s - a) ^ 2 ≤ 4 * (η + W) * d s ^ 2 * ((b - a) / b * s) ^ 2 := by
      have : s - a ≤ (b - a) / b * s := by field_simp; /-> ⊢ (s - a) * b ≤ s * (b - a) -/ nlinarith
      have := sub_nonneg.2 u; /-> this : 0 ≤ s - a -/ gcongr
    have h2 : g * d s ^ 2 * a ^ 2 ≤ g * d s ^ 2 * s ^ 2 := by gcongr
    have h3 : 0 ≤ g * a ^ 2 * (d s - m) ^ 2 + (η + W) * (c s - c b + 2 * (s - a) * d s) ^ 2 := by positivity
    have h4 : 0 ≤ η * (c s - c b) ^ 2 + 2 * (c s - c b) * (ρ s - W * c b) + (ρ s - W * c b) ^ 2 / η :=
      le_of_le_of_eq (b := (η * (c s - c b) + (ρ s - W * c b)) ^ 2 / η) (by positivity) (by field_simp; /-> ⊢ (η * (c s - c b) + (ρ s - c b * W)) ^ 2 = η * (c s - c b) * (η * (c s - c b) + (ρ s - c b * W) * 2) + (ρ s - c b * W) ^ 2 -/ ring)
    simp only [Nat.cast_ofNat, Nat.add_one_sub_one, pow_one]
    --> ⊢ -2 * (η + W) * (1 * (c s - c b) ^ 2 + (s - a) * (2 * (c s - c b) * d s)) + 2 * g * a ^ 2 * m * d s - … - 2 * (1 + W / η) * c b * -ρ s + -ρ s ^ 2 / η ≤ …
    linear_combination h1 + h2 + h3 + h4 + d s ^ 2 * s ^ 2 * eg
  --> this : -2 * (η + W) * ((b - a) * (c b - c b) ^ 2) + 2 * g * a ^ 2 * m * c b - (g * a ^ 2 * m ^ 2 + (W + W ^ 2 / η) * c b ^ 2) * b - 2 * (1 + W / η) * c b * P b + Q b / η - (-2 * (η + W) * ((a - a) * (c a - c b) ^ 2) + 2 * g * a ^ 2 * m * c a - (g * a ^ 2 * m ^ 2 + (W + W ^ 2 / η) * c b ^ 2) * a - 2 * (1 + W / η) * c b * P a + Q a / η) ≤ ∫ (s : ℝ) in a..b, G s
  refine le_trans (le_of_eq ?_) this
  --> ⊢ … = -2 * (η + W) * ((b - a) * (c b - c b) ^ 2) + 2 * g * a ^ 2 * m * c b - (g * a ^ 2 * m ^ 2 + (W + W ^ 2 / η) * c b ^ 2) * b - 2 * (1 + W / η) * c b * P b + Q b / η - (-2 * (η + W) * ((a - a) * (c a - c b) ^ 2) + 2 * g * a ^ 2 * m * c a - (g * a ^ 2 * m ^ 2 + (W + W ^ 2 / η) * c b ^ 2) * a - 2 * (1 + W / η) * c b * P a + Q a / η)
  have := sub_pos.2 hb
  --> this : 0 < b - a
  simp only [m]; field_simp; ring
def VR (c : ℕ) (s : ℝ) := ∑ t ∈ range (10 + nn c), vc c t * Real.exp (-va c t * s ^ 2)
lemma VR_cell (F : Facts0) {c i s} (hc : c < 2) (hi : i < rN) (a : rg i ≤ s) (b : s ≤ rg (i+1)) (l) : -(s ^ 2 * (VR c s / th c)) - ll l ≤ rW c l i := by
  obtain ⟨-, -, -, -, G, V, -⟩ := F
  --> G : rg 0 = 0 ∧ 1 ≤ rg rN ∧ ∀ i < rN, 0 ≤ rg i ∧ rg i < rg (i + 1)
  --> V : ∀ c < 2, 0 < th c ∧ (∀ t < 10 + nn c, 0 ≤ va c t) ∧ (10 * th c ≤ rg rN ^ 2 * ∑ t ∈ range (10 + nn c), if va c t = 0 then vc c t else min (vc c t) 0 * Real.exp (-va c t * rg rN ^ 2)) ∧ ∀ i < rN, rW c (rL c) i ≤ 0
  obtain ⟨p, q, -⟩ := V c hc
  --> p : 0 < th c;  q : ∀ t < 10 + nn c, 0 ≤ va c t
  refine sub_le_sub_right ?_ _
  --> ⊢ -(s ^ 2 * (VR c s / th c)) ≤ W0 c i
  rw [W0, ← mul_div_assoc, ← neg_div, VR, mul_sum]; gcongr with t m
  --> t : ℕ;  m : t ∈ range (10 + nn c)
  --> ⊢ lo (vc c t) 2 (va c t) (rg i) (rg (i + 1)) ≤ s ^ 2 * (vc c t * Real.exp (-va c t * s ^ 2))
  exact (lo_le _ _ (q t (rg_ m)) (G.2.2 i hi).1 a b).trans_eq (by ring)
lemma VR_tail (F : Facts0) {c s} (hc : c < 2) (a : rg rN ≤ s) (l) : -(s ^ 2 * (VR c s / th c)) - ll l ≤ -10 := by
  obtain ⟨-, -, -, -, ⟨-, G, -⟩, V, -⟩ := F
  --> G : 1 ≤ rg rN
  --> V : ∀ c < 2, 0 < th c ∧ (∀ t < 10 + nn c, 0 ≤ va c t) ∧ (10 * th c ≤ rg rN ^ 2 * ∑ t ∈ range (10 + nn c), if va c t = 0 then vc c t else min (vc c t) 0 * Real.exp (-va c t * rg rN ^ 2)) ∧ ∀ i < rN, rW c (rL c) i ≤ 0
  obtain ⟨p, q, r, -⟩ := V c hc
  --> p : 0 < th c;  q : ∀ t < 10 + nn c, 0 ≤ va c t
  --> r : 10 * th c ≤ rg rN ^ 2 * ∑ t ∈ range (10 + nn c), if va c t = 0 then vc c t else min (vc c t) 0 * Real.exp (-va c t * rg rN ^ 2)
  have : 10 * th c ≤ rg rN ^ 2 * VR c s := r.trans (mul_le_mul_of_nonneg_left (sum_le_sum fun t m => by
    --> t : ℕ;  m : t ∈ range (10 + nn c)
    --> ⊢ (if va c t = 0 then vc c t else min (vc c t) 0 * Real.exp (-va c t * rg rN ^ 2)) ≤ vc c t * Real.exp (-va c t * s ^ 2)
    have := q t (rg_ m)
    --> this : 0 ≤ va c t
    split_ifs with h
    --> h : va c t = 0  ⊢ vc c t ≤ vc c t * Real.exp (-va c t * s ^ 2)
    · simp [h]
    --> h : ¬va c t = 0
    --> ⊢ min (vc c t) 0 * Real.exp (-va c t * rg rN ^ 2) ≤ vc c t * Real.exp (-va c t * s ^ 2)
    · exact le_trans (mul_le_mul_of_nonpos_left (by simp only [neg_mul]; gcongr) (min_le_right _ _)) (mul_le_mul_of_nonneg_right (min_le_left _ _) (by positivity))) (sq_nonneg _))
  have v : 0 ≤ VR c s := by by_contra! h; /-> h : VR c s < 0  ⊢ False -/ nlinarith [sq_nonneg (rg rN)]
  have : 10 ≤ s ^ 2 * (VR c s / th c) := by rw [← mul_div_assoc, le_div_iff₀ p]; /-> ⊢ 10 * th c ≤ s ^ 2 * VR c s -/ exact this.trans (by gcongr)
  have : 0 ≤ ll l := by unfold ll; /-> ⊢ 0 ≤ ↑l * (↑l + 1) -/ positivity
  linarith
lemma VR_rad (F : Facts0) {z l} (hz : z < 2) (hl : l < rL z) : Rad (fun s => -(s ^ 2 * (VR z s / th z)) - ll l) (l + 2) (rK z l) fun k => se (rs z l k) := by
  intro c d dc cd o
  --> c d : ℝ → ℝ;  dc : ∀ (s : ℝ), HasDerivAt c (d s) s;  cd : Continuous d
  --> o : ∀ k < rK z l, Tendsto (fun T => ∫ (s : ℝ) in 0..T, s ^ (l + 2) * Real.exp (-(fun k => se (rs z l k)) k * s ^ 2) * c s) atTop (𝓝 0)
  --> ⊢ LI fun s => s ^ 2 * d s ^ 2 - (fun s => -(s ^ 2 * (VR z s / th z)) - ll l) s * c s ^ 2
  have ⟨_, _, _, _, ⟨g0, _, gm⟩, _, R, _⟩ := F
  --> left✝⁵ : ∀ z < 6, (∀ n < 3, ∀ k < pK z n, 0 ≤ pa z n k ∧ (n ≤ pI z 2 ∨ 0 < pa z n k ∧ n ≤ pI z 2 + 1)) ∧ 1 ≤ grid z (pI z 1) ∧ 0 ≤ ∑ n ∈ range 3, ∑ k ∈ range (pK z n), tl (pc z n k) n (pa z n k) (pI z 2) (grid z (pI z 1)) ∧ ∀ i < pI z 1, 0 ≤ grid z i ∧ 0 ≤ cellv z (grid z i) (grid z (i + 1))
  --> left✝⁴ : ∀ z < 5, 0 ≤ eps z ∧ ∀ k < nn z, 0 ≤ na z k
  --> left✝³ : wa 3 = 0 ∧ ∀ k < 3, 0 < wa k ∧ 0 < wc k;  left✝² : ∀ c < 2, ∀ k < 3, ∀ l < 3, 0 < bp c k l
  --> g0 : rg 0 = 0;  left✝¹ : 1 ≤ rg rN;  gm : ∀ i < rN, 0 ≤ rg i ∧ rg i < rg (i + 1)
  --> left✝ : ∀ c < 2, 0 < th c ∧ (∀ t < 10 + nn c, 0 ≤ va c t) ∧ (10 * th c ≤ rg rN ^ 2 * ∑ t ∈ range (10 + nn c), if va c t = 0 then vc c t else min (vc c t) 0 * Real.exp (-va c t * rg rN ^ 2)) ∧ ∀ i < rN, rW c (rL c) i ≤ 0
  --> R : ∀ c < 2, ∀ l < rL c, (∀ k < rK c l, 0 < se (rs c l k)) ∧ (∀ i < rN, 0 < eta c l i ∧ 0 ≤ eta c l i + rW c l i ∧ 0 ≤ rgg c l i) ∧ psd rN fun i j => ((if i = j then rt c l i - rd c l i + ∑ k ∈ range rN, if k - 1 = i then rt c l k else 0 else 0) - if i - 1 = j then 2 * rt c l i else 0) + ∑ k ∈ range (rK c l), rLa c l k i * rZ c l k j
  obtain ⟨ap, E, S⟩ := R z hz l hl
  --> ap : ∀ k < rK z l, 0 < se (rs z l k)
  --> E : ∀ i < rN, 0 < eta z l i ∧ 0 ≤ eta z l i + rW z l i ∧ 0 ≤ rgg z l i
  --> S : psd rN fun i j => ((if i = j then rt z l i - rd z l i + ∑ k ∈ range rN, if k - 1 = i then rt z l k else 0 else 0) - if i - 1 = j then 2 * rt z l i else 0) + ∑ k ∈ range (rK z l), rLa z l k i * rZ z l k j
  clear * - F hz dc cd o g0 gm ap E S
  have cc : Continuous c := continuous_iff_continuousAt.2 fun s => (dc s).continuousAt
  let K := range (rK z l)
  let x := fun i => c (rg (i+1))
  obtain ⟨L, hL⟩ : ∃ L : ℕ → ℝ, ∀ k, ∑ i ∈ range rN, rLa z l k i * x i = L k := ⟨_, fun _ => rfl⟩
  let ρ := fun s => ∑ k ∈ K, L k * (s ^ (l+2) * Real.exp (-se (rs z l k) * s ^ 2))
  let P := fun s => ∑ k ∈ K, L k * M1 z l k s
  let Q := fun s => ∑ k ∈ K, ∑ j ∈ K, L k * L j * M2 z l k j s
  have dP : ∀ s, HasDerivAt P (-ρ s) s := fun s => (HasDerivAt.fun_sum fun k m => ((Mo_spec _ (ap k (rg_ m))).1 s).const_mul (L k)).congr_deriv (by simp [ρ, K])
  have dQ : ∀ s, HasDerivAt Q (-ρ s ^ 2) s := fun s => (HasDerivAt.fun_sum fun k m => HasDerivAt.fun_sum fun j n => ((Mo_spec _ (add_pos (ap k (rg_ m)) (ap j (rg_ n)))).1 s).const_mul (L k * L j)).congr_deriv (by
    --> s : ℝ
    --> ⊢ ∑ i ∈ range (rK z l), ∑ i_1 ∈ range (rK z l), L i * L i_1 * -(s ^ (l + 2 + (l + 2)) * Real.exp (-(se (rs z l i) + se (rs z l i_1)) * s ^ 2)) = -ρ s ^ 2
    rw [sq (ρ s), sum_mul_sum]; simp only [← sum_neg_distrib, neg_add, add_mul, Real.exp_add]; /-> ⊢ ∑ x ∈ range (rK z l), ∑ x_1 ∈ range (rK z l), L x * L x_1 * -(s ^ (l + 2 + (l + 2)) * (Real.exp (-se (rs z l x) * s ^ 2) * Real.exp (-se (rs z l x_1) * s ^ 2))) = ∑ x ∈ K, ∑ x_1 ∈ K, -(L x * (s ^ (l + 2) * Real.exp (-se (rs z l x) * s ^ 2)) * (L x_1 * (s ^ (l + 2) * Real.exp (-se (rs z l x_1) * s ^ 2)))) -/ exact sum_congr rfl fun _ _ => sum_congr rfl fun _ _ => by ring)
  have tQ : Tendsto Q atTop (𝓝 0) := by
    simpa [Q, M2] using tendsto_finset_sum K fun k m => tendsto_finset_sum K fun j n => (Mo_spec (l + 2 + (l + 2)) (add_pos (ap k (rg_ m)) (ap j (rg_ n)))).2.const_mul (L k * L j)
  have tρ : Tendsto (fun T => ∫ s in (0:ℝ)..T, ρ s * c s) atTop (𝓝 0) := by
    convert tendsto_finset_sum K fun k m => (o k (rg_ m)).const_mul (L k) using 2
    --> x✝ : ℝ
    --> ⊢ ∫ (s : ℝ) in 0..x✝, ρ s * c s = ∑ c_1 ∈ K, L c_1 * ∫ (s : ℝ) in 0..x✝, s ^ (l + 2) * Real.exp (-(fun k => se (rs z l k)) c_1 * s ^ 2) * c s
    · simp only [ρ, sum_mul, mul_assoc (L _), ← intervalIntegral.integral_const_mul]
      --> ⊢ ∫ (s : ℝ) in 0..x✝, ∑ x ∈ K, L x * (s ^ (l + 2) * Real.exp (-se (rs z l x) * s ^ 2) * c s) = ∑ x ∈ K, ∫ (x_1 : ℝ) in 0..x✝, L x * (x_1 ^ (l + 2) * Real.exp (-se (rs z l x) * x_1 ^ 2) * c x_1)
      exact intervalIntegral.integral_finset_sum fun _ _ => Continuous.intervalIntegrable (by fun_prop) ..
    --> ⊢ 0 = ∑ c ∈ K, L c * 0
    · simp
  let H := fun s => s ^ 2 * d s ^ 2 - (-(s ^ 2 * (VR z s / th z)) - ll l) * c s ^ 2
  have cH : Continuous H := by unfold H VR; /-> ⊢ Continuous fun s => s ^ 2 * d s ^ 2 - (-(s ^ 2 * ((∑ t ∈ range (10 + nn z), vc z t * Real.exp (-va z t * s ^ 2)) / th z)) - ll l) * c s ^ 2 -/ fun_prop
  have cρ : Continuous fun s => 2 * (ρ s * c s) := by fun_prop
  have cG := cH.fun_add cρ
  --> cG : Continuous fun i => H i + 2 * (ρ i * c i)
  refine ⟨cH, fun T => Q T / 10 - 2 * ∫ s in (0:ℝ)..T, ρ s * c s, by simpa using (tQ.div_const 10).sub (tρ.const_mul 2), (eventually_ge_atTop (rg rN)).mono fun T hT => ?_⟩
  --> T : ℝ;  hT : rg rN ≤ T
  --> ⊢ (fun T => Q T / 10 - 2 * ∫ (s : ℝ) in 0..T, ρ s * c s) T ≤ ∫ (s : ℝ) in 0..T, (fun s => …) s
  have t1 := ftc_le hT (fun s => (dQ s).div_const 10) cG fun s u _ => by
    --> s : ℝ;  u : rg rN ≤ s;  x✝ : s ≤ T  ⊢ -ρ s ^ 2 / 10 ≤ H s + 2 * (ρ s * c s)
    have := mul_le_mul_of_nonneg_right (VR_tail F hz u l) (sq_nonneg (c s))
    --> this : (-(s ^ 2 * (VR z s / th z)) - ll l) * c s ^ 2 ≤ -10 * c s ^ 2
    simp only [H]; /-> ⊢ -ρ s ^ 2 / 10 ≤ s ^ 2 * d s ^ 2 - (-(s ^ 2 * (VR z s / th z)) - ll l) * c s ^ 2 + 2 * (ρ s * c s) -/ linarith [sq_nonneg (s * d s), sq_nonneg (10 * c s + ρ s)]
  --> t1 : Q T / 10 - Q (rg rN) / 10 ≤ ∫ (s : ℝ) in rg rN..T, H s + 2 * (ρ s * c s)
  have t2 : ∑ i ∈ range rN, (rt z l i * (x i - x (i-1)) ^ 2 - rd z l i * x i ^ 2 + 2 * (1 + rW z l i / eta z l i) * (P (rg i) - P (rg (i+1))) * x i - (Q (rg i) - Q (rg (i+1))) / eta z l i) ≤ ∫ s in rg 0..rg rN, H s + 2 * (ρ s * c s) := by
    rw [← intervalIntegral.sum_integral_adjacent_intervals fun _ _ => cG.intervalIntegrable ..]
    --> ⊢ … ≤ ∑ k ∈ range rN, ∫ (x : ℝ) in rg k..rg (k + 1), H x + 2 * (ρ x * c x)
    refine sum_le_sum fun i m => ?_
    --> i : ℕ;  m : i ∈ range rN  ⊢ … - … ≤ ∫ (x : ℝ) in rg i..rg (i + 1), H x + 2 * (ρ x * c x)
    have m := rg_ m
    --> m : i < rN
    refine le_trans (le_of_eq ?_) (cell dc dP dQ cG (gm i m).1 (gm i m).2 (E i m).1 (E i m).2.1 (E i m).2.2 rfl fun s u v => by
      --> s : ℝ;  u : rg i ≤ s;  v : s ≤ rg (i + 1)
      --> ⊢ s ^ 2 * d s ^ 2 - rW z l i * c s ^ 2 + 2 * (ρ s * c s) ≤ H s + 2 * (ρ s * c s)
      have := mul_le_mul_of_nonneg_right (VR_cell F hz m u v l) (sq_nonneg (c s)); simp only [H]; /-> this : (-(s ^ 2 * (VR z s / th z)) - ll l) * c s ^ 2 ≤ rW z l i * c s ^ 2  ⊢ … ≤ s ^ 2 * d s ^ 2 - (-(s ^ 2 * (VR z s / th z)) - ll l) * c s ^ 2 + 2 * (ρ s * c s) -/ linarith)
    --> ⊢ … = rgg z l i * rg i ^ 2 / (rg (i + 1) - rg i) * (c (rg (i + 1)) - c (rg i)) ^ 2 - (rW z l i + rW z l i ^ 2 / eta z l i) * (rg (i + 1) - rg i) * c (rg (i + 1)) ^ 2 + 2 * (1 + rW z l i / eta z l i) * (P (rg i) - P (rg (i + 1))) * c (rg (i + 1)) - (Q (rg i) - Q (rg (i + 1))) / eta z l i
    rcases i with _ | i
    --> m✝ : 0 ∈ range rN;  m : 0 < rN  ⊢ (long)
    · simp [rt, rd, g0, x]
    --> m✝ : i + 1 ∈ range rN;  m : i + 1 < rN  ⊢ (long)
    · rfl
  have t3 := add_le_add t2 t1
  --> t3 : ∑ i ∈ range rN, (rt z l i * (x i - x (i - 1)) ^ 2 - rd z l i * x i ^ 2 + 2 * (1 + rW z l i / eta z l i) * (P (rg i) - P (rg (i + 1))) * x i - (Q (rg i) - Q (rg (i + 1))) / eta z l i) + (Q T / 10 - Q (rg rN) / 10) ≤ (∫ (s : ℝ) in rg 0..rg rN, H s + 2 * (ρ s * c s)) + ∫ (s : ℝ) in rg rN..T, H s + 2 * (ρ s * c s)
  rw [intervalIntegral.integral_add_adjacent_intervals (cG.intervalIntegrable ..) (cG.intervalIntegrable ..), intervalIntegral.integral_add (cH.intervalIntegrable ..) (cρ.intervalIntegrable ..), intervalIntegral.integral_const_mul, g0, sum_sub_distrib, sum_add_distrib] at t3
  --> t3 : ∑ x_1 ∈ range rN, (rt z l x_1 * (x x_1 - x (x_1 - 1)) ^ 2 - rd z l x_1 * x x_1 ^ 2) + ∑ x_1 ∈ range rN, 2 * (1 + rW z l x_1 / eta z l x_1) * (P (rg x_1) - P (rg (x_1 + 1))) * x x_1 - ∑ x ∈ range rN, (Q (rg x) - Q (rg (x + 1))) / eta z l x + (Q T / 10 - Q (rg rN) / 10) ≤ (∫ (x : ℝ) in 0..T, H x) + 2 * ∫ (x : ℝ) in 0..T, ρ x * c x
  have S := S x
  simp only [mul_add (x _) (_ - _), add_mul, sum_add_distrib] at S
  have e1 : ∑ i ∈ range rN, ∑ j ∈ range rN, x i * ((if i = j then rt z l i - rd z l i + ∑ k ∈ range rN, if k - 1 = i then rt z l k else 0 else 0) - if i - 1 = j then 2 * rt z l i else 0) * x j = ∑ i ∈ range rN, (rt z l i * (x i - x (i-1)) ^ 2 - rd z l i * x i ^ 2) := by
    have : ∑ i ∈ range rN, (∑ k ∈ range rN, if k - 1 = i then rt z l k else 0) * x i ^ 2 = ∑ i ∈ range rN, rt z l i * x (i-1) ^ 2 := by
      simp only [sum_mul]; rw [sum_comm]; refine sum_congr rfl fun i m => ?_
      --> i : ℕ;  m : i ∈ range rN
      --> ⊢ ∑ x_1 ∈ range rN, (if i - 1 = x_1 then rt z l i else 0) * x x_1 ^ 2 = rt z l i * x (i - 1) ^ 2
      simp [(Nat.sub_le i 1).trans_lt (rg_ m)]
    rw [← sub_eq_zero, ← sub_sub_sub_cancel_right _ _ (∑ i ∈ range rN, rt z l i * x (i-1) ^ 2), sub_eq_zero]
    --> ⊢ … - ∑ i ∈ range rN, rt z l i * x (i - 1) ^ 2 = … - ∑ i ∈ range rN, rt z l i * x (i - 1) ^ 2
    nth_rw 1 [← this]; simp only [← sum_sub_distrib]; refine sum_congr rfl fun i m => ?_
    --> i : ℕ;  m : i ∈ range rN
    --> ⊢ … - (∑ k ∈ range rN, if k - 1 = i then rt z l k else 0) * x i ^ 2 = rt z l i * (x i - x (i - 1)) ^ 2 - rd z l i * x i ^ 2 - rt z l i * x (i - 1) ^ 2
    simp [mul_sub, sub_mul, (Nat.sub_le i 1).trans_lt (rg_ m), rg_ m]; /-> ⊢ x i * (rt z l i - rd z l i + …) * x i - x i * (2 * rt z l i) * x (i - 1) - … = … -/ ring
  have e2 : ∑ i ∈ range rN, ∑ j ∈ range rN, x i * (∑ k ∈ K, rLa z l k i * rZ z l k j) * x j = ∑ k ∈ K, L k * ∑ j ∈ range rN, rZ z l k j * x j := by
    simp only [← hL, sum_mul_sum]; simp only [mul_sum, sum_mul]; rw [sum_comm_cycle]; congr! 3; /-> a✝² : x✝² ∈ K;  a✝¹ : x✝¹ ∈ range rN;  a✝ : x✝ ∈ range rN  ⊢ x x✝¹ * (rLa z l x✝² x✝¹ * rZ z l x✝² x✝) * x x✝ = rLa z l x✝² x✝¹ * x x✝¹ * (rZ z l x✝² x✝ * x x✝) -/ ring
  have e3 : ∑ k ∈ K, L k * ∑ j ∈ range rN, rZ z l k j * x j = ∑ i ∈ range rN, 2 * (1 + rW z l i / eta z l i) * (P (rg i) - P (rg (i+1))) * x i - ∑ k ∈ K, ∑ j ∈ K, L k * L j * rG z l k j := by
    simp only [rZ, sub_mul _ _ (x _), sum_sub_distrib, mul_sub (L _)]; congr 1
    --> ⊢ ∑ x_1 ∈ K, L x_1 * ∑ x_2 ∈ range rN, 2 * (1 + rW z l x_2 / eta z l x_2) * (M1 z l x_1 (rg x_2) - M1 z l x_1 (rg (x_2 + 1))) * x x_2 = …
    · simp only [P, ← sum_sub_distrib, mul_sum, sum_mul]; rw [sum_comm]; congr! 2; /-> a✝¹ : x✝¹ ∈ range rN;  a✝ : x✝ ∈ K  ⊢ L x✝ * (2 * (1 + rW z l x✝¹ / eta z l x✝¹) * (M1 z l x✝ (rg x✝¹) - M1 z l x✝ (rg (x✝¹ + 1))) * x x✝¹) = 2 * (1 + rW z l x✝¹ / eta z l x✝¹) * (L x✝ * M1 z l x✝ (rg x✝¹) - L x✝ * M1 z l x✝ (rg (x✝¹ + 1))) * x x✝¹ -/ ring
    --> ⊢ ∑ x_1 ∈ K, L x_1 * ∑ x_2 ∈ range rN, (∑ j ∈ range (rK z l), rG z l x_1 j * rLa z l j x_2) * x x_2 = …
    · refine sum_congr rfl fun k _ => ?_; generalize L k = y; simp only [← hL, mul_sum, sum_mul]; rw [sum_comm]; congr! 2; /-> k : ℕ;  x✝² : k ∈ K;  y : ℝ;  a✝¹ : x✝¹ ∈ K;  a✝ : x✝ ∈ range rN  ⊢ y * (rG z l k x✝¹ * rLa z l x✝¹ x✝ * x x✝) = y * (rLa z l x✝¹ x✝ * x x✝) * rG z l k x✝¹ -/ ring
  have e4 : ∑ k ∈ K, ∑ j ∈ K, L k * L j * rG z l k j = ∑ i ∈ range rN, (Q (rg i) - Q (rg (i+1))) / eta z l i + Q (rg rN) / 10 := by
    simp only [rG, mul_add, sum_add_distrib, Q, ← sum_sub_distrib, mul_sum, sum_div]; rw [sum_comm_cycle]; congr 1
    --> ⊢ ∑ z_1 ∈ range rN, ∑ x ∈ K, ∑ y ∈ K, L x * L y * ((M2 z l x y (rg z_1) - M2 z l x y (rg (z_1 + 1))) / eta z l z_1) = ∑ x ∈ range rN, ∑ x_1 ∈ K, ∑ i ∈ K, (L x_1 * L i * M2 z l x_1 i (rg x) - L x_1 * L i * M2 z l x_1 i (rg (x + 1))) / eta z l x
    · congr! 3; /-> a✝² : x✝² ∈ range rN;  a✝¹ : x✝¹ ∈ K;  a✝ : x✝ ∈ K  ⊢ L x✝¹ * L x✝ * ((M2 z l x✝¹ x✝ (rg x✝²) - M2 z l x✝¹ x✝ (rg (x✝² + 1))) / eta z l x✝²) = (L x✝¹ * L x✝ * M2 z l x✝¹ x✝ (rg x✝²) - L x✝¹ * L x✝ * M2 z l x✝¹ x✝ (rg (x✝² + 1))) / eta z l x✝² -/ ring
    --> ⊢ ∑ x ∈ K, ∑ x_1 ∈ K, L x * L x_1 * (M2 z l x x_1 (rg rN) / 10) = ∑ x ∈ K, ∑ i ∈ K, L x * L i * M2 z l x i (rg rN) / 10
    · congr! 2; /-> a✝¹ : x✝¹ ∈ K;  a✝ : x✝ ∈ K  ⊢ L x✝¹ * L x✝ * (M2 z l x✝¹ x✝ (rg rN) / 10) = L x✝¹ * L x✝ * M2 z l x✝¹ x✝ (rg rN) / 10 -/ ring
  rw [e1, e2, e3, e4] at S
  --> S : 0 ≤ ∑ i ∈ range rN, (rt z l i * (x i - x (i - 1)) ^ 2 - rd z l i * x i ^ 2) + (∑ i ∈ range rN, 2 * (1 + rW z l i / eta z l i) * (P (rg i) - P (rg (i + 1))) * x i - (∑ i ∈ range rN, (Q (rg i) - Q (rg (i + 1))) / eta z l i + Q (rg rN) / 10))
  change Q T / 10 - _ ≤ ∫ s in (0:ℝ)..T, H s
  --> ⊢ Q T / 10 - 2 * ∫ (s : ℝ) in 0..T, ρ s * c s ≤ ∫ (s : ℝ) in 0..T, H s
  linarith
end Z
end
end PartD
section PartE
open MeasureTheory Finset ComplexConjugate Filter Topology
noncomputable section
namespace Z
open Numerics
lemma tmp_sum {E : Type} [TopologicalSpace E] [MeasureSpace E] [WS E] (s : Finset ℕ) (c : ℕ → ℝ) {f : ℕ → E → ℝ} (h : ∀ i, Continuous (f i)) (b : ∀ i ∈ s, ∀ x, ‖f i x‖ ≤ 1) : Tmp fun x => ∑ i ∈ s, c i * f i x :=
  .bdd (by fun_prop) (∑ i ∈ s, ‖c i‖ * 1) fun x => norm_sum_le_of_le _ fun i m => norm_mul_le_of_le le_rfl (b i m x)
lemma ga_le {a b} (h : 0 ≤ a) (k : 0 ≤ b) (x) : ‖ga a b x‖ ≤ 1 := by rw [ga, Real.exp_add]; /-> ⊢ ‖Real.exp (-a * ‖x‖ ^ 2) * Real.exp (-b * ‖x - cB‖ ^ 2)‖ ≤ 1 -/ exact (norm_mul_le_of_le (ex_le h _) (ex_le k _)).trans_eq (one_mul _)
@[fun_prop] lemma ga_c (a b) : Continuous (ga a b) := by unfold ga; /-> ⊢ Continuous fun x => Real.exp (-a * ‖x‖ ^ 2 + -b * ‖x - cB‖ ^ 2) -/ fun_prop
def VV (x : Space) := ∑ t ∈ range nV, Vc t * ga (Va t) (Vb t) x
lemma VV_eq (x) : VV x = VR 0 ‖x‖ + VR 1 ‖x - cB‖ + dl := by
  rw [VV, nV, sum_range_succ', sum_range_add]; congr 1
  --> ⊢ ∑ x_1 ∈ range (10 + nn 0), Vc (x_1 + 1) * ga (Va (x_1 + 1)) (Vb (x_1 + 1)) x + ∑ x_1 ∈ range (10 + nn 1), Vc (10 + nn 0 + x_1 + 1) * ga (Va (10 + nn 0 + x_1 + 1)) (Vb (10 + nn 0 + x_1 + 1)) x = VR 0 ‖x‖ + VR 1 ‖x - cB‖
  · congr 1
    --> ⊢ ∑ x_1 ∈ range (10 + nn 0), Vc (x_1 + 1) * ga (Va (x_1 + 1)) (Vb (x_1 + 1)) x = VR 0 ‖x‖
    · exact sum_congr rfl fun t m => by simp [Vc, Va, Vb, rg_ m, ga]
    --> ⊢ … = VR 1 ‖x - cB‖
    · exact sum_congr rfl fun t m => by simp [Vc, Va, Vb, ga]
  --> ⊢ Vc 0 * ga (Va 0) (Vb 0) x = dl
  · simp [Vc, Va, Vb, ga]
lemma V_nn (F : Facts0) {t} (h : t < nV) : 0 ≤ Va t ∧ 0 ≤ Vb t := F.2.2.2.2.2.2.2.1.2 t h
lemma VV_t (F : Facts0) : Tmp VV := tmp_sum _ _ (fun _ => ga_c _ _) fun _ m => ga_le (V_nn F (rg_ m)).1 (V_nn F (rg_ m)).2
def lc (n : ℕ) (c : ℕ → ℂ) (f : ℕ → Space → ℂ) (x : Space) := ∑ i ∈ range n, c i * f i x
abbrev lr (n : ℕ) (c : ℕ → ℝ) := lc n fun i => c i
lemma lc_nice {n c f} (h : ∀ i < n, Nice (f i)) : Nice (lc n c f) := .sum _ fun i m => (h i (rg_ m)).cmul _
lemma lc_m {m n c f} (h : ∀ i < n, HasM m (f i)) : HasM m (lc n c f) := .sum (fun i m => h i (rg_ m)) _
lemma lr_lr (n k c) (d : ℕ → ℕ → ℝ) (f) : lr n c (fun i => lr k (d i) f) = lr k (fun u => ∑ i ∈ range n, c i * d i u) f := by
  ext x; simp only [lr, lc]; push_cast; simp only [mul_sum, sum_mul, mul_assoc]; /-> x : Space  ⊢ ∑ x_1 ∈ range n, ∑ i ∈ range k, ↑(c x_1) * (↑(d x_1 i) * f i x) = ∑ x_1 ∈ range k, ∑ x_2 ∈ range n, ↑(c x_2) * (↑(d x_2 x_1) * f x_1 x) -/ exact sum_comm
def RW (w : Space → ℝ) (f g : Space → ℂ) (v : ℝ) := HI volume (fun x => w x * (conj (f x) * g x)) (v:ℂ)
lemma RW.symm {w f g v} (h : RW w f g v) : RW w g f v :=
  HI.cg (f := fun x => conj (w x * (conj (f x) * g x))) ⟨Complex.conjCLE.toContinuousLinearMap.integrable_comp h.i, by rw [integral_conj, h.e]; simp⟩ fun x => by simp [mul_comm]
lemma RW.r {w f n} {g : ℕ → Space → ℂ} {v : ℕ → ℝ} (h : ∀ i < n, RW w f (g i) (v i)) (c : ℕ → ℝ) : RW w f (lr n c g) (∑ i ∈ range n, c i * v i) :=
  ((HI.sum (range n) fun i m => HI.cmul (h i (rg_ m)) (c i)).cg fun x => by simp only [lr, lc, mul_sum]; congr! 1; ring).cv (by simp)
lemma RW.l {w f n} {g : ℕ → Space → ℂ} {v : ℕ → ℝ} (h : ∀ i < n, RW w (g i) f (v i)) (c : ℕ → ℝ) : RW w (lr n c g) f (∑ i ∈ range n, c i * v i) := (RW.r (fun i m => (h i m).symm) c).symm
def qf {ι : Type} (s : Finset ι) (M : ι → ι → ℝ) (c : ι → ℂ) := ∑ i ∈ s, ∑ j ∈ s, M i j * (conj (c i) * c j).re
lemma qf_eq {ι : Type} (s : Finset ι) (M c) : qf s M c = ∑ i ∈ s, ∑ j ∈ s, (c i).re * M i j * (c j).re + ∑ i ∈ s, ∑ j ∈ s, (c i).im * M i j * (c j).im := by
  simp only [qf, ← sum_add_distrib]; congr! 2; simp; /-> x✝¹ : ι;  a✝¹ : x✝¹ ∈ s;  x✝ : ι;  a✝ : x✝ ∈ s  ⊢ M x✝¹ x✝ * ((c x✝¹).re * (c x✝).re + (c x✝¹).im * (c x✝).im) = (c x✝¹).re * M x✝¹ x✝ * (c x✝).re + (c x✝¹).im * M x✝¹ x✝ * (c x✝).im -/ ring
lemma qf_hi {n} {f g : ℕ → Space → ℂ} {M : ℕ → ℕ → ℝ} (h : ∀ i < n, ∀ j < n, HI volume (fun x => conj (f i x) * g j x) (M i j : ℂ)) (c) : HI volume (fun x => (conj (lc n c f x) * lc n c g x).re) (qf (range n) M c) :=
  ((HI.sum (range n) fun i a => HI.sum (range n) fun j b => (h i (rg_ a) j (rg_ b)).cmul (conj (c i) * c j)).cg fun x => by simp only [lc, map_sum, sum_mul_sum, map_mul]; congr! 2; ring).re.cv (by simp only [Complex.re_sum, Complex.re_mul_ofReal, qf, mul_comm (M _ _)])
lemma solve {n} (M : ℕ → ℕ → ℝ) (h : ∀ x : ℕ → ℝ, (∀ i < n, ∑ j ∈ range n, M i j * x j = 0) → ∑ i ∈ range n, x i ^ 2 ≤ 0) (b : ℕ → ℝ) : ∃ x : ℕ → ℝ, ∀ i < n, ∑ j ∈ range n, M i j * x j = b i := …  -- left out, as it's proved elsewhere
def PS (m s k n : ℕ) := pr (sa s) (sb s) (k + (m - 5)) (k + (5 - m)) n
def TT (m u : ℕ) := PS m (ts m u) (tk m u) (tn m u)
lemma TT_m (m u : ℕ) : HasM (m - 5) (TT m u) := pr_m _ _ _ _ _ (by omega)
lemma TT_ok (F : Facts0) {m u} (h : m < 11) (k : u < tN 2 m) : Ok (sa (ts m u)) (sb (ts m u)) := by
  have := (F.2.2.2.2.2.2.2.2.1 m h).2.2.1 u k
  --> this : 0 < se (ts m u)
  unfold Ok sa sb; /-> ⊢ (0 ≤ if sc (ts m u) = 0 then se (ts m u) else 0) ∧ (0 ≤ if sc (ts m u) = 0 then 0 else se (ts m u)) ∧ 0 < (if sc (ts m u) = 0 then se (ts m u) else 0) + if sc (ts m u) = 0 then 0 else se (ts m u) -/ split_ifs <;> simp [this, this.le]
lemma pr_ga (α β γ δ a b n x) : pr (α + γ) (β + δ) a b n x = ga γ δ x * pr α β a b n x := by simp only [pr, gc, ga_add]; push_cast; /-> ⊢ mon (a, b, n) x * (↑(ga α β x) * ↑(ga γ δ x)) = ↑(ga γ δ x) * (mon (a, b, n) x * ↑(ga α β x)) -/ ring
lemma JV_hi (F : Facts0) {α β} (h : Ok α β) {w} (hw : w < 3) (k n) : HI volume (fun x => (VV x ^ w : ℝ) * pr α β k k n x) (JV w α β k n : ℂ) := by
  have o := fun {α β} (h : Ok α β) {t} (m : t < nV) => h.add (V_nn F m).1 (V_nn F m).2
  --> o : ∀ {α β : ℝ}, Ok α β → ∀ {t : ℕ}, t < nV → Ok (α + Va t) (β + Vb t)
  interval_cases w
  --> hw : 0 < 3  ⊢ HI volume (fun x => ↑(VV x ^ 0) * pr α β k k n x) ↑(JV 0 α β k n)
  · simpa [JV] using h.int k k n
  --> hw : 1 < 3  ⊢ HI volume (fun x => ↑(VV x ^ 1) * pr α β k k n x) ↑(JV 1 α β k n)
  · exact ((HI.sum _ fun t m => ((o h (rg_ m)).int k k n).cmul (Vc t)).cg fun x => by simp [pr_ga, VV, sum_mul, mul_assoc]).cv (by simp [JV])
  --> hw : 2 < 3  ⊢ HI volume (fun x => ↑(VV x ^ 2) * pr α β k k n x) ↑(JV 2 α β k n)
  · refine ((HI.sum _ fun t m => ((((o (o h (rg_ m)) (rg_ m)).int k k n).cmul (Vc t)).add ((HI.sum (range t) fun u l => ((o (o h (rg_ m)) ((rg_ l).trans (rg_ m))).int k k n).cmul (Vc u)).cmul 2)).cmul (Vc t)).cg fun x => ?_).cv (by simp [JV])
    --> x : Space
    --> ⊢ ∑ i ∈ range nV, ↑(Vc i) * (↑(Vc i) * pr (α + Va i + Va i) (β + Vb i + Vb i) k k n x + 2 * ∑ i_1 ∈ range i, ↑(Vc i_1) * pr (α + Va i + Va i_1) (β + Vb i + Vb i_1) k k n x) = ↑(VV x ^ 2) * pr α β k k n x
    simp only [pr_ga, VV, ← mul_assoc, ← sum_mul]; push_cast
    --> ⊢ ∑ x_1 ∈ range nV, ↑(Vc x_1) * (↑(Vc x_1) * ↑(ga (Va x_1) (Vb x_1) x) * ↑(ga (Va x_1) (Vb x_1) x) * pr α β k k n x + (2 * ∑ i ∈ range x_1, ↑(Vc i) * ↑(ga (Va i) (Vb i) x)) * ↑(ga (Va x_1) (Vb x_1) x) * pr α β k k n x) = (∑ x_1 ∈ range nV, ↑(Vc x_1) * ↑(ga (Va x_1) (Vb x_1) x)) ^ 2 * pr α β k k n x
    generalize nV = N; induction N with
    --> ⊢ ∑ x_1 ∈ range 0, … = (∑ x_1 ∈ range 0, …) ^ 2 * pr α β k k n x
    | zero => simp
    --> N : ℕ
    --> h : ∑ x_1 ∈ range N, ↑(Vc x_1) * (↑(Vc x_1) * ↑(ga (Va x_1) (Vb x_1) x) * ↑(ga (Va x_1) (Vb x_1) x) * pr α β k k n x + (2 * ∑ i ∈ range x_1, ↑(Vc i) * ↑(ga (Va i) (Vb i) x)) * ↑(ga (Va x_1) (Vb x_1) x) * pr α β k k n x) = (∑ x_1 ∈ range N, ↑(Vc x_1) * ↑(ga (Va x_1) (Vb x_1) x)) ^ 2 * pr α β k k n x
    --> ⊢ ∑ x_1 ∈ range (N + 1), … = (∑ x_1 ∈ range (N + 1), …) ^ 2 * pr α β k k n x
    | succ N h => rw [sum_range_succ, h, sum_range_succ]; /-> ⊢ (∑ x_1 ∈ range N, …) ^ 2 * pr α β k k n x + ↑(Vc N) * (↑(Vc N) * ↑(ga (Va N) (Vb N) x) * ↑(ga (Va N) (Vb N) x) * pr α β k k n x + (2 * ∑ i ∈ range N, ↑(Vc i) * ↑(ga (Va i) (Vb i) x)) * ↑(ga (Va N) (Vb N) x) * pr α β k k n x) = (∑ x_1 ∈ range N, … + ↑(Vc N) * ↑(ga (Va N) (Vb N) x)) ^ 2 * pr α β k k n x -/ ring
lemma JW_eq (w s r k n) : JW w s r k n = JV w (sa s + sa r) (sb s + sb r) k n := by
  have e : ∀ t u, Jfast s r t u k n = Vc u * J1 (sa s + sa r + Va t + Va u) (sb s + sb r + Vb t + Vb u) k k n / k.factorial := fun t u => by
    --> t u : ℕ
    --> ⊢ Jfast s r t u k n = Vc u * J1 (sa s + sa r + Va t + Va u) (sb s + sb r + Vb t + Vb u) k k n / ↑k.factorial
    unfold Jfast; split_ifs with h; swap; /-> h : ¬(pi1 (tri s r) = s ∧ pi2 (tri s r) = r ∧ pi1 (tri u t) = u ∧ pi2 (tri u t) = t)  ⊢ … = Vc u * J1 (sa s + sa r + Va t + Va u) (sb s + sb r + Vb t + Vb u) k k n / ↑k.factorial -/ rfl
    --> h : pi1 (tri s r) = s ∧ pi2 (tri s r) = r ∧ pi1 (tri u t) = u ∧ pi2 (tri u t) = t
    --> ⊢ Jterm (tri s r) (tri u t) k n = …
    have a : ∀ x y, Jterm x y k n = JET x y * JqT x y ^ k * mom n ((Jb1 x + Jb2 y) * JqT x y) (0.5 * JqT x y) := fun x y => by
      --> x y : ℕ  ⊢ Jterm x y k n = JET x y * JqT x y ^ k * mom n ((Jb1 x + Jb2 y) * JqT x y) (0.5 * JqT x y)
      by_cases a : n = 0 <;> by_cases b : k = 0 <;> simp only [Jterm, a, b, if_true, if_false, pow_zero, mul_one, mom]
    have b : Jb1 (tri s r) + Jb2 (tri u t) = (sb s + sb r + Vb t + Vb u) * RR := by simp only [Jb1, Jb2, h]; /-> ⊢ (sb s + sb r) * RR + (Vb t + Vb u) * RR = (sb s + sb r + Vb t + Vb u) * RR -/ ring
    simp only [a, JET, b, JqT, Jq, h, J1, xy1, z1, if_true]
    generalize sa s + sa r + Va t + Va u + (sb s + sb r + Vb t + Vb u) = p
    --> p : ℝ  ⊢ (long)
    rw [eq_div_iff (by positivity)]; ring
  unfold JW; split_ifs with h; swap; /-> h : ¬w = 2  ⊢ JV w (sa s + sa r) (sb s + sb r) k n = JV w (sa s + sa r) (sb s + sb r) k n -/ rfl
  --> h : w = 2
  --> ⊢ ↑k.factorial * ∑ t ∈ range nV, Vc t * (Jfast s r t t k n + 2 * ∑ u ∈ range t, Jfast s r t u k n) = …
  subst h; rw [JV, if_neg (by simp), if_neg (by simp), mul_sum]; refine sum_congr rfl fun t _ => ?_
  --> t : ℕ;  x✝ : t ∈ range nV
  --> ⊢ ↑k.factorial * (Vc t * …) = Vc t * (Vc t * J1 (sa s + sa r + Va t + Va t) (sb s + sb r + Vb t + Vb t) k k n + 2 * ∑ u ∈ range t, Vc u * J1 (sa s + sa r + Va t + Va u) (sb s + sb r + Vb t + Vb u) k k n)
  simp only [e, ← sum_div]; /-> ⊢ ↑k.factorial * (Vc t * (… / ↑k.factorial + 2 * ((∑ i ∈ range t, Vc i * J1 (sa s + sa r + Va t + Va i) (sb s + sb r + Vb t + Vb i) k k n) / ↑k.factorial))) = Vc t * (Vc t * J1 (sa s + sa r + Va t + Va t) (sb s + sb r + Vb t + Vb t) k k n + 2 * ∑ i ∈ range t, Vc i * J1 (sa s + sa r + Va t + Va i) (sb s + sb r + Vb t + Vb i) k k n) -/ field_simp
lemma tM_rw (F : Facts0) {w m u v} (hw : w < 3) (h : m < 11) (a : u < tN 2 m) (b : v < tN 2 m) : RW (VV · ^ w) (TT m u) (TT m v) (tM w m u v) := by
  have e : ∀ s t k n, JM w s t k n = JV w (sa s + sa t) (sb s + sb t) k n := by intros; unfold JM JT; simp only [JW_eq]; /-> ⊢ (if need w s✝ t✝ k✝ n✝ = 1 then if need w s✝ t✝ k✝ n✝ = 1 then JV w (sa s✝ + sa t✝) (sb s✝ + sb t✝) k✝ n✝ else 0 else if need w t✝ s✝ k✝ n✝ = 1 then if need w t✝ s✝ k✝ n✝ = 1 then JV w (sa t✝ + sa s✝) (sb t✝ + sb s✝) k✝ n✝ else 0 else JV w (sa s✝ + sa t✝) (sb s✝ + sb t✝) k✝ n✝) = JV w (sa s✝ + sa t✝) (sb s✝ + sb t✝) k✝ n✝ -/ split_ifs <;> simp only [add_comm]
  rw [tM, e]; refine (JV_hi F ((TT_ok F h a).add (TT_ok F h b).1 (TT_ok F h b).2.1) hw _ _).cg fun x => ?_
  --> x : Space
  --> ⊢ ↑(VV x ^ w) * pr (sa (ts m u) + sa (ts m v)) (sb (ts m u) + sb (ts m v)) (tk m u + tk m v + am m) (tk m u + tk m v + am m) (tn m u + tn m v) x = ↑((fun x => VV x ^ w) x) * ((starRingEnd ℂ) (TT m u x) * TT m v x)
  simp only [TT, PS, pr_cj, pr_mul, am]; /-> ⊢ ↑(VV x ^ w) * pr (sa (ts m u) + sa (ts m v)) (sb (ts m u) + sb (ts m v)) (tk m u + tk m v + (m - 5 + (5 - m))) (tk m u + tk m v + (m - 5 + (5 - m))) (tn m u + tn m v) x = ↑(VV x ^ w) * pr (sa (ts m u) + sa (ts m v)) (sb (ts m u) + sb (ts m v)) (tk m u + (5 - m) + (tk m v + (m - 5))) (tk m u + (m - 5) + (tk m v + (5 - m))) (tn m u + tn m v) x -/ congr 2 <;> omega
lemma hit_sum {m s k n} (h : cnt m s k n = 1) : lr (tN 2 m) (fun u => hit m s k n u) (TT m) = PS m s k n := by
  ext x; trans cnt m s k n * PS m s k n x
  --> x : Space  ⊢ lr (tN 2 m) (fun u => ↑(hit m s k n u)) (TT m) x = ↑(cnt m s k n) * PS m s k n x
  · simp only [lr, lc, cnt, Nat.cast_sum, sum_mul]; congr! 1; unfold hit; /-> a✝ : x✝ ∈ range (tN 2 m)  ⊢ ↑↑(if ts m x✝ = s ∧ tk m x✝ = k ∧ tn m x✝ = n then 1 else 0) * TT m x✝ x = ↑(if ts m x✝ = s ∧ tk m x✝ = k ∧ tn m x✝ = n then 1 else 0) * PS m s k n x -/ split_ifs with e <;> simp [TT, e]
  --> x : Space  ⊢ ↑(cnt m s k n) * PS m s k n x = PS m s k n x
  · simp [h]
def chi (m k : ℕ) := lr (tN 2 m) (cx m k) (TT m)
lemma chi_n (F : Facts0) {m} (h : m < 11) (k) : Nice (chi m k) := lc_nice fun _ a => (TT_ok F h a).pr ..
lemma chi_eq (F : Facts0) {m i} (h : m < 11) (hi : i < aN m) (x) : chi m i (x + sz (aS m i) • ee 2) = Y (m - 5, an m i) x * Real.exp (-se (aS m i) * ‖x‖ ^ 2) := by
  have C := (F.2.2.2.2.2.2.2.2.1 m h).2.2.2.2 i hi
  --> C : ∀ k < an m i + 1, ∀ j < an m i + 1, an m i < 2 * k + j ∨ sc (aS m i) = 0 ∧ 2 * k + j ≠ an m i ∨ cnt m (aS m i) k j = 1
  unfold chi cx; generalize aS m i = s at *; generalize an m i = N at *
  --> s N : ℕ;  C : ∀ k < N + 1, ∀ j < N + 1, N < 2 * k + j ∨ sc s = 0 ∧ 2 * k + j ≠ N ∨ cnt m s k j = 1
  --> ⊢ lr (tN 2 m) (fun u => co m s u N 0 0) (TT m) (x + sz s • ee 2) = Y (↑m - 5, N) x * ↑(Real.exp (-se s * ‖x‖ ^ 2))
  have be : ∀ k n, beta k n = bet k n := fun k n => by induction n <;> rw [beta] <;> simp [bet, *]
  have K : ∀ n k e, n + 2 * k + e = N → lr (tN 2 m) (fun u => co m s u n k e) (TT m) (x + sz s • ee 2) = Y (m - 5, n) x * (zp x * zm x) ^ k * X 2 x ^ e * Real.exp (-se s * ‖x‖ ^ 2) := by
    intro n; induction n using Nat.strong_induction_on with | _ n ih =>
    --> n : ℕ
    --> ih : ∀ m_1 < n, ∀ (k e : ℕ), m_1 + 2 * k + e = N → lr (tN 2 m) (fun u => co m s u m_1 k e) (TT m) (x + sz s • ee 2) = Y (↑m - 5, m_1) x * (zp x * zm x) ^ k * X 2 x ^ e * ↑(Real.exp (-se s * ‖x‖ ^ 2))
    --> ⊢ ∀ (k e : ℕ), …
    intro k e q
    --> k e : ℕ;  q : n + 2 * k + e = N
    conv_lhs => enter [2, u]; rw [co]
    --> ⊢ lr (tN 2 m) (fun u => if n = 0 then ∑ j ∈ range (e + 1), ↑(e.choose j) * (-sz s) ^ (e - j) * ↑(hit m s k j u) else if n = 1 then co m s u (n - 1) k (e + 1) else co m s u (n - 1) k (e + 1) - beta (am m) (n - 2) * (co m s u (n - 2) (k + 1) e + co m s u (n - 2) k (e + 2))) (TT m) (x + sz s • ee 2) = …
    rcases n with _ | _ | n
    --> ih : ∀ m_1 < 0, …;  q : 0 + 2 * k + e = N
    --> ⊢ lr (tN 2 m) (fun u => if 0 = 0 then … else if 0 = 1 then co m s u (0 - 1) k (e + 1) else co m s u (0 - 1) k (e + 1) - beta (am m) (0 - 2) * (co m s u (0 - 2) (k + 1) e + co m s u (0 - 2) k (e + 2))) (TT m) (x + sz s • ee 2) = Y (↑m - 5, 0) x * (zp x * zm x) ^ k * X 2 x ^ e * ↑(Real.exp (-se s * ‖x‖ ^ 2))
    · simp only [if_true]; rw [← lr_lr]
      --> ⊢ lr (e + 1) (fun j => ↑(e.choose j) * (-sz s) ^ (e - j)) (fun i => lr (tN 2 m) (fun u => ↑(hit m s k i u)) (TT m)) (x + sz s • ee 2) = …
      rw [show X 2 x = (X 2 x + sz s) + -sz s by ring, add_pow, mul_sum, sum_mul]
      --> ⊢ … = ∑ i ∈ range (e + 1), Y (↑m - 5, 0) x * (zp x * zm x) ^ k * ((X 2 x + ↑(sz s)) ^ i * (-↑(sz s)) ^ (e - i) * ↑(e.choose i)) * ↑(Real.exp (-se s * ‖x‖ ^ 2))
      refine sum_congr rfl fun j l => ?_
      --> j : ℕ;  l : j ∈ range (e + 1)
      --> ⊢ (fun i => ↑(… i)) j * … j (x + sz s • ee 2) = Y (↑m - 5, 0) x * (zp x * zm x) ^ k * ((X 2 x + ↑(sz s)) ^ j * (-↑(sz s)) ^ (e - j) * ↑(e.choose j)) * ↑(Real.exp (-se s * ‖x‖ ^ 2))
      have l := rg_ l
      --> l : j < e + 1
      rcases C k (by omega) j (by omega) with c | c | c
      --> c : N < 2 * k + j
      · omega
      --> c : sc s = 0 ∧ 2 * k + j ≠ N
      · simp [sz, c.1, show e - j ≠ 0 by omega]
      --> c : cnt m s k j = 1
      · have g : ga (sa s) (sb s) (x + sz s • ee 2) = Real.exp (-se s * ‖x‖ ^ 2) := by unfold sa sb sz; /-> ⊢ ga (if sc s = 0 then se s else 0) (if sc s = 0 then 0 else se s) (x + (if sc s = 0 then 0 else RR) • ee 2) = Real.exp (-se s * ‖x‖ ^ 2) -/ split_ifs <;> simp [ga, cB]
        simp only [hit_sum c, PS, pr, gc, g, Y, YY, show ((m:ℤ) - 5).toNat = m - 5 by omega, show (-((m:ℤ) - 5)).toNat = 5 - m by omega, mon,
          show zp (x + sz s • ee 2) = zp x by simp [zp, X], show zm (x + sz s • ee 2) = zm x by simp [zm, X], show X 2 (x + sz s • ee 2) = X 2 x + sz s by simp [X]]
        --> ⊢ ↑(↑(e.choose j) * (-sz s) ^ (e - j)) * (zp x ^ (k + (m - 5)) * zm x ^ (k + (5 - m)) * (X 2 x + ↑(sz s)) ^ j * ↑(Real.exp (-se s * ‖x‖ ^ 2))) = zp x ^ (m - 5) * zm x ^ (5 - m) * (zp x * zm x) ^ k * … * ↑(Real.exp (-se s * ‖x‖ ^ 2))
        push_cast; /-> ⊢ ↑(e.choose j) * (-↑(sz s)) ^ (e - j) * (… * Complex.exp (-↑(se s) * ↑‖x‖ ^ 2)) = … * Complex.exp (-↑(se s) * ↑‖x‖ ^ 2) -/ ring
    --> ih : ∀ m_1 < 0 + 1, …;  q : 0 + 1 + 2 * k + e = N
    --> ⊢ lr (tN 2 m) (fun u => if 0 + 1 = 0 then … else if 0 + 1 = 1 then co m s u (0 + 1 - 1) k (e + 1) else co m s u (0 + 1 - 1) k (e + 1) - beta (am m) (0 + 1 - 2) * (co m s u (0 + 1 - 2) (k + 1) e + co m s u (0 + 1 - 2) k (e + 2))) (TT m) (x + sz s • ee 2) = Y (↑m - 5, 0 + 1) x * (zp x * zm x) ^ k * X 2 x ^ e * ↑(Real.exp (-se s * ‖x‖ ^ 2))
    · refine (ih 0 (by omega) k (e+1) (by omega)).trans ?_; simp only [Y, YY]; /-> ⊢ zp x ^ (↑m - 5).toNat * zm x ^ (-(↑m - 5)).toNat * (zp x * zm x) ^ k * X 2 x ^ (e + 1) * ↑(Real.exp (-se s * ‖x‖ ^ 2)) = X 2 x * (zp x ^ (↑m - 5).toNat * zm x ^ (-(↑m - 5)).toNat) * (zp x * zm x) ^ k * X 2 x ^ e * ↑(Real.exp (-se s * ‖x‖ ^ 2)) -/ ring
    --> ih : ∀ m_1 < n + 1 + 1, …;  q : n + 1 + 1 + 2 * k + e = N
    --> ⊢ lr (tN 2 m) (fun u => if n + 1 + 1 = 0 then … else if n + 1 + 1 = 1 then co m s u (n + 1 + 1 - 1) k (e + 1) else co m s u (n + 1 + 1 - 1) k (e + 1) - beta (am m) (n + 1 + 1 - 2) * (co m s u (n + 1 + 1 - 2) (k + 1) e + co m s u (n + 1 + 1 - 2) k (e + 2))) (TT m) (x + sz s • ee 2) = Y (↑m - 5, n + 1 + 1) x * (zp x * zm x) ^ k * X 2 x ^ e * ↑(Real.exp (-se s * ‖x‖ ^ 2))
    · have a := ih (n+1) (by omega) k (e+1) (by omega); have b := ih n (by omega) (k+1) e (by omega); have c := ih n (by omega) k (e+2) (by omega)
      --> a : lr (tN 2 m) (fun u => co m s u (n + 1) k (e + 1)) (TT m) (x + sz s • ee 2) = Y (↑m - 5, n + 1) x * (zp x * zm x) ^ k * X 2 x ^ (e + 1) * ↑(Real.exp (-se s * ‖x‖ ^ 2))
      --> b : lr (tN 2 m) (fun u => co m s u n (k + 1) e) (TT m) (x + sz s • ee 2) = Y (↑m - 5, n) x * (zp x * zm x) ^ (k + 1) * X 2 x ^ e * ↑(Real.exp (-se s * ‖x‖ ^ 2))
      --> c : lr (tN 2 m) (fun u => co m s u n k (e + 2)) (TT m) (x + sz s • ee 2) = Y (↑m - 5, n) x * (zp x * zm x) ^ k * X 2 x ^ (e + 2) * ↑(Real.exp (-se s * ‖x‖ ^ 2))
      simp only [lr, lc] at a b c ⊢
      --> a : ∑ x_1 ∈ range (tN 2 m), ↑(co m s x_1 (n + 1) k (e + 1)) * TT m x_1 (x + sz s • ee 2) = …
      --> b : ∑ x_1 ∈ range (tN 2 m), ↑(co m s x_1 n (k + 1) e) * TT m x_1 (x + sz s • ee 2) = …
      --> c : ∑ x_1 ∈ range (tN 2 m), ↑(co m s x_1 n k (e + 2)) * TT m x_1 (x + sz s • ee 2) = …
      --> ⊢ ∑ x_1 ∈ range (tN 2 m), ↑(if n + 1 + 1 = 0 then ∑ j ∈ range (e + 1), ↑(e.choose j) * (-sz s) ^ (e - j) * ↑(hit m s k j x_1) else if n + 1 + 1 = 1 then co m s x_1 (n + 1 + 1 - 1) k (e + 1) else co m s x_1 (n + 1 + 1 - 1) k (e + 1) - beta (am m) (n + 1 + 1 - 2) * (co m s x_1 (n + 1 + 1 - 2) (k + 1) e + co m s x_1 (n + 1 + 1 - 2) k (e + 2))) * TT m x_1 (x + sz s • ee 2) = …
      conv_lhs => simp [sub_mul, add_mul, mul_assoc, ← mul_sum, sum_add_distrib]
      --> ⊢ ∑ x_1 ∈ range (tN 2 m), ↑(co m s x_1 (n + 1) k (e + 1)) * TT m x_1 (x + sz s • ee 2) - ↑(beta (am m) n) * (∑ x_1 ∈ range (tN 2 m), ↑(co m s x_1 n (k + 1) e) * TT m x_1 (x + sz s • ee 2) + ∑ x_1 ∈ range (tN 2 m), ↑(co m s x_1 n k (e + 2)) * TT m x_1 (x + sz s • ee 2)) = …
      rw [a, b, c, be]; simp only [Y, YY, zpm, show ((m:ℤ) - 5).natAbs = am m by unfold am; omega]; ring
  simpa using K N 0 0 rfl
lemma coer (F : Facts0) {r} (h : Nice r) (o : ∀ m < 11, ∀ k < aN m, ip (chi m k) r = 0) : dl * ∫ x, ‖r x‖ ^ 2 ≤ e1 tau VV r := by
  have ⟨_, _, _, _, ⟨g0, _⟩, V, _, ⟨t, _⟩, _, I, _⟩ := F
  --> left✝⁵ : ∀ z < 6, (∀ n < 3, ∀ k < pK z n, 0 ≤ pa z n k ∧ (n ≤ pI z 2 ∨ 0 < pa z n k ∧ n ≤ pI z 2 + 1)) ∧ 1 ≤ grid z (pI z 1) ∧ 0 ≤ ∑ n ∈ range 3, ∑ k ∈ range (pK z n), tl (pc z n k) n (pa z n k) (pI z 2) (grid z (pI z 1)) ∧ ∀ i < pI z 1, 0 ≤ grid z i ∧ 0 ≤ cellv z (grid z i) (grid z (i + 1))
  --> left✝⁴ : ∀ z < 5, 0 ≤ eps z ∧ ∀ k < nn z, 0 ≤ na z k
  --> left✝³ : wa 3 = 0 ∧ ∀ k < 3, 0 < wa k ∧ 0 < wc k;  left✝² : ∀ c < 2, ∀ k < 3, ∀ l < 3, 0 < bp c k l
  --> g0 : rg 0 = 0;  right✝² : 1 ≤ rg rN ∧ ∀ i < rN, 0 ≤ rg i ∧ rg i < rg (i + 1)
  --> V : ∀ c < 2, 0 < th c ∧ (∀ t < 10 + nn c, 0 ≤ va c t) ∧ (10 * th c ≤ rg rN ^ 2 * ∑ t ∈ range (10 + nn c), if va c t = 0 then vc c t else min (vc c t) 0 * Real.exp (-va c t * rg rN ^ 2)) ∧ ∀ i < rN, rW c (rL c) i ≤ 0
  --> left✝¹ : ∀ c < 2, ∀ l < rL c, (∀ k < rK c l, 0 < se (rs c l k)) ∧ (∀ i < rN, 0 < eta c l i ∧ 0 ≤ eta c l i + rW c l i ∧ 0 ≤ rgg c l i) ∧ psd rN fun i j => ((if i = j then rt c l i - rd c l i + ∑ k ∈ range rN, if k - 1 = i then rt c l k else 0 else 0) - if i - 1 = j then 2 * rt c l i else 0) + ∑ k ∈ range (rK c l), rLa c l k i * rZ c l k j
  --> t : th 0 + th 1 ≤ tau;  right✝¹ : ∀ t < nV, 0 ≤ Va t ∧ 0 ≤ Vb t
  --> left✝ : ∀ m < 11, tN 0 m ≤ tN 2 m ∧ tN 1 m ≤ tN 2 m ∧ (∀ u < tN 2 m, 0 < se (ts m u)) ∧ (∀ u < tN 1 m, ∀ e < 7, sc (ts m u) = 0 ∧ (e = 2 ∨ e = 4) ∨ cnt m (ts m u) (lapk e (tk m u)) (lapn e (tn m u)) = 1) ∧ ∀ i < aN m, ∀ k < an m i + 1, ∀ j < an m i + 1, an m i < 2 * k + j ∨ sc (aS m i) = 0 ∧ 2 * k + j ≠ an m i ∨ cnt m (aS m i) k j = 1
  --> I : ∀ c < 2, ∀ l < rL c, ∀ k < rK c l, l < 6 ∧ sc (rs c l k) = c ∧ ∀ m < 11, l < am m ∨ aI m (rs c l k) l < aN m ∧ aS m (aI m (rs c l k) l) = rs c l k ∧ am m + an m (aI m (rs c l k) l) = l
  --> right✝ : (∀ p < MM, om p < 11 ∧ ∀ u < tN 2 (om p), u < tN 0 (om p) ∨ LC p u = 0) ∧ (∀ m < 11, (psd (aN m) fun i j => Xm m i j - if i = j then 0.5 else 0) ∧ psd (aN m) fun i j => Hmat m i j - 1 / dl * Rmat m i j - ∑ p ∈ range MM, if om p = m then PX p i * ∑ q ∈ range MM, oA p q * PX q j else 0) ∧ (∀ p < MM, 0 < oN p) ∧ True
  have A : ∀ c < 2, ∃ v, 0 ≤ v ∧ HI volume (fun x => th c * gr r x + VR c ‖x - (if c = 0 then 0 else RR) • ee 2‖ * ‖r x‖ ^ 2) v := fun c hc => by
    --> c : ℕ;  hc : c < 2
    --> ⊢ ∃ v, 0 ≤ v ∧ HI volume (fun x => th c * gr r x + VR c ‖x - (if c = 0 then 0 else RR) • ee 2‖ * ‖r x‖ ^ 2) v
    obtain ⟨p, q, -, L⟩ := V c hc
    --> p : 0 < th c;  q : ∀ t < 10 + nn c, 0 ≤ va c t;  L : ∀ i < rN, rW c (rL c) i ≤ 0
    have T : Tmp fun x : Space => VR c ‖x‖ / th c := by
      simp only [VR, sum_div, mul_div_right_comm]; /-> ⊢ Tmp fun x => ∑ x_1 ∈ range (10 + nn c), vc c x_1 / th c * Real.exp (-va c x_1 * ‖x‖ ^ 2) -/ exact tmp_sum _ _ (by fun_prop) fun i m x => ex_le (q i (rg_ m)) _
    have N := h.shift ((if c = 0 then 0 else RR) • ee 2)
    --> N : Nice fun x => r (x + (if c = 0 then 0 else RR) • ee 2)
    refine ⟨_, mul_nonneg p.le (crude N (VR c · / th c) (by unfold VR; fun_prop) T (rL c) (rK c) (fun l k => se (rs c l k)) (fun s a => ?_) (fun l => VR_rad F hc) fun j a k b => ?_), ((N.e1 1 T).cmul (th c)).unshift ((if c = 0 then 0 else RR) • ee 2) fun x => ?_⟩
    --> s : ℝ;  a : 0 ≤ s  ⊢ -(s ^ 2 * (VR c s / th c)) ≤ ll (rL c)
    · rcases cover rg rN (g0.trans_le a) with a | ⟨i, m, a, b⟩
      --> a : rg rN ≤ s
      · linarith [VR_tail F hc a (rL c)]
      --> i : ℕ;  m : i < rN;  a : rg i ≤ s;  b : s ≤ rg (i + 1)
      · linarith [VR_cell F hc m a b (rL c), L i m]
    --> j : ℤ × ℕ;  a : dg j < rL c;  k : ℕ;  b : k < rK c (dg j)
    --> ⊢ (Dec fun x => Y j x * ↑(Real.exp (-se (rs c (dg j) k) * ‖x‖ ^ 2))) ∧ (ip (fun x => Y j x * ↑(Real.exp (-se (rs c (dg j) k) * ‖x‖ ^ 2))) fun x => r (x + (if c = 0 then 0 else RR) • ee 2)) = 0
    · obtain ⟨l, s, u⟩ := I c hc _ a k b
      --> l : dg j < 6;  s : sc (rs c (dg j) k) = c
      --> u : ∀ m < 11, dg j < am m ∨ aI m (rs c (dg j) k) (dg j) < aN m ∧ aS m (aI m (rs c (dg j) k) (dg j)) = rs c (dg j) k ∧ am m + an m (aI m (rs c (dg j) k) (dg j)) = dg j
      have dj : dg j = j.1.natAbs + j.2 := rfl
      obtain ⟨m, hm, e⟩ : ∃ m : ℕ, m < 11 ∧ m - 5 = j.1 := ⟨(j.1 + 5).toNat, by omega, by omega⟩
      obtain ⟨u, v, w⟩ := (u m hm).resolve_left (by unfold am; /-> ⊢ ¬dg j < m - 5 + (5 - m) -/ omega)
      --> u : aI m (rs c (dg j) k) (dg j) < aN m;  v : aS m (aI m (rs c (dg j) k) (dg j)) = rs c (dg j) k
      --> w : am m + an m (aI m (rs c (dg j) k) (dg j)) = dg j
      have E := chi_eq F hm u
      --> E : ∀ (x : Space), chi m (aI m (rs c (dg j) k) (dg j)) (x + sz (aS m (aI m (rs c (dg j) k) (dg j))) • ee 2) = Y (↑m - 5, an m (aI m (rs c (dg j) k) (dg j))) x * ↑(Real.exp (-se (aS m (aI m (rs c (dg j) k) (dg j))) * ‖x‖ ^ 2))
      rw [v, e, show an m (aI m (rs c (dg j) k) (dg j)) = j.2 by unfold am at w; omega, sz, s] at E
      --> E : ∀ (x : Space), chi m (aI m (rs c (dg j) k) (dg j)) (x + (if c = 0 then 0 else RR) • ee 2) = Y (j.1, j.2) x * ↑(Real.exp (-se (rs c (dg j) k) * ‖x‖ ^ 2))
      simp only [← E]
      --> ⊢ (Dec fun x => chi m (aI m (rs c (dg j) k) (dg j)) …) ∧ (ip (fun x => chi m (aI m (rs c (dg j) k) (dg j)) (x + (if c = 0 then 0 else RR) • ee 2)) fun x => r (x + (if c = 0 then 0 else RR) • ee 2)) = 0
      exact ⟨(chi_n F hm _).d.shift _, (integral_add_right_eq_self (fun x => conj (chi m _ x) * r x) _).trans (o m hm _ u)⟩
    --> x : Space
    --> ⊢ th c * (1 * gr (fun x => r (x + (if c = 0 then 0 else RR) • ee 2)) x + VR c ‖x‖ / th c * ‖r (x + (if c = 0 then 0 else RR) • ee 2)‖ ^ 2) = th c * gr r (x + (if c = 0 then 0 else RR) • ee 2) + VR c ‖x + (if c = 0 then 0 else RR) • ee 2 - (if c = 0 then 0 else RR) • ee 2‖ * ‖r (x + (if c = 0 then 0 else RR) • ee 2)‖ ^ 2
    · simp only [gr, D_shift, add_sub_cancel_right]; /-> ⊢ th c * (1 * ∑ x_1, ‖D (ee x_1) r …‖ ^ 2 + …) = th c * ∑ x_1, ‖D (ee x_1) r …‖ ^ 2 + VR c ‖x‖ * … -/ field_simp
  obtain ⟨a, a0, A0⟩ := A 0 (by simp); obtain ⟨b, b0, A1⟩ := A 1 (by simp)
  --> a : ℝ;  a0 : 0 ≤ a
  --> A0 : HI volume (fun x => th 0 * gr r x + VR 0 ‖x - (if 0 = 0 then 0 else RR) • ee 2‖ * ‖r x‖ ^ 2) a
  --> b : ℝ;  b0 : 0 ≤ b
  --> A1 : HI volume (fun x => th 1 * gr r x + VR 1 ‖x - (if 1 = 0 then 0 else RR) • ee 2‖ * ‖r x‖ ^ 2) b
  have := ((A0.add A1).add (h.d.sq.hi.cmul dl)).le (h.e1 tau (VV_t F)) fun x => by
    --> x : Space
    --> ⊢ th 0 * gr r x + VR 0 ‖x - (if 0 = 0 then 0 else RR) • ee 2‖ * ‖r x‖ ^ 2 + (th 1 * gr r x + VR 1 ‖x - (if 1 = 0 then 0 else RR) • ee 2‖ * ‖r x‖ ^ 2) + dl * ‖r x‖ ^ 2 ≤ tau * gr r x + VV x * ‖r x‖ ^ 2
    have := mul_le_mul_of_nonneg_right t (show 0 ≤ gr r x by unfold gr; /-> ⊢ 0 ≤ ∑ k, ‖D (ee k) r x‖ ^ 2 -/ positivity)
    --> this : (th 0 + th 1) * gr r x ≤ tau * gr r x
    simp [VV_eq, cB]; /-> ⊢ th 0 * gr r x + VR 0 ‖x‖ * ‖r x‖ ^ 2 + (th 1 * gr r x + VR 1 ‖x - RR • ee 2‖ * ‖r x‖ ^ 2) + dl * ‖r x‖ ^ 2 ≤ tau * gr r x + (VR 0 ‖x‖ + VR 1 ‖x - RR • ee 2‖ + dl) * ‖r x‖ ^ 2 -/ linarith
  --> this : a + b + dl * ∫ (x : Space), ‖r x‖ ^ 2 ≤ e1 tau VV r
  linarith
def uu (m i : ℕ) := lr (tN 1 m) (cud (am m) i) (TT m)
def hu (m i : ℕ) (x : Space) := lr (tN 2 m) (cy m i) (TT m) x + VV x * uu m i x
def ru (m i : ℕ) (x : Space) := lr (tN 2 m) (cr m i) (TT m) x + VV x * uu m i x
lemma uu_m (m i : ℕ) : HasM (m - 5) (uu m i) := lc_m fun _ _ => TT_m _ _
lemma hu_m (m i : ℕ) (c) : HasM (m - 5) fun x => lr (tN 2 m) c (TT m) x + VV x * uu m i x := fun x => by
  --> ⊢ (fun x => lr (tN 2 m) c (TT m) x + ↑(VV x) * uu m i x) (rot 0 1 1 x) = Complex.exp (↑(↑m - 5) * Complex.I) * (fun x => lr (tN 2 m) c (TT m) x + ↑(VV x) * uu m i x) x
  simp only [lr, lc_m (fun _ _ => TT_m _ _) x, uu_m m i x, VV, ga_rot]; /-> ⊢ Complex.exp (↑(↑m - 5) * Complex.I) * lc (tN 2 m) (fun i => ↑(c i)) (fun x => TT m x) x + ↑(∑ x_1 ∈ range nV, Vc x_1 * ga (Va x_1) (Vb x_1) x) * (Complex.exp (↑(↑m - 5) * Complex.I) * uu m i x) = Complex.exp (↑(↑m - 5) * Complex.I) * (lc (tN 2 m) (fun i => ↑(c i)) (TT m) x + ↑(∑ x_1 ∈ range nV, Vc x_1 * ga (Va x_1) (Vb x_1) x) * uu m i x) -/ ring
lemma mats (F : Facts0) {m i j} (h : m < 11) (a : i < aN m) (b : j < aN m) : HI volume (fun x => conj (chi m i x) * uu m j x) (Xm m i j : ℂ) ∧
    HI volume (fun x => conj (hu m i x) * uu m j x) (Hmat m i j : ℂ) ∧ HI volume (fun x => conj (ru m i x) * ru m j x) (Rmat m i j : ℂ) := by
  have l := (F.2.2.2.2.2.2.2.2.1 m h).2.1
  --> l : tN 1 m ≤ tN 2 m
  have U : ∀ w < 3, ∀ i < aN m, ∀ v < tN (if w = 2 then 1 else 2) m, RW (VV · ^ w) (TT m v) (uu m i) (Wu w m i v) := fun w hw i a v b => by
    --> a✝ : i✝ < aN m;  w : ℕ;  hw : w < 3;  v : ℕ;  b : v < tN (if w = 2 then 1 else 2) m
    --> ⊢ RW (fun x => VV x ^ w) (TT m v) (uu m i) (Wu w m i v)
    rw [Wu, if_pos ⟨a, b⟩]; /-> ⊢ RW (fun x => VV x ^ w) (TT m v) (uu m i) (∑ u ∈ range (tN 1 m), cud (am m) i u * tM w m v u) -/ exact .r (fun u c => tM_rw F hw h (by split_ifs at b <;> omega) (c.trans_le l)) _
  have R : ∀ v < tN 2 m, RW (VV · ^ 0) (TT m v) (lr (tN 2 m) (cr m j) (TT m)) (Wr m j v) := fun v c => by
    --> v : ℕ;  c : v < tN 2 m  ⊢ RW (fun x => VV x ^ 0) (TT m v) (lr (tN 2 m) (cr m j) (TT m)) (Wr m j v)
    rw [Wr, if_pos ⟨b, c⟩]; /-> ⊢ RW (fun x => VV x ^ 0) (TT m v) (lr (tN 2 m) (cr m j) (TT m)) (∑ u ∈ range (tN 2 m), cr m j u * tM 0 m v u) -/ exact .r (fun u d => tM_rw F (by simp) h c d) _
  refine ⟨HI.cg (RW.l (U 0 (by simp) j b) (cx m i)) fun x => by simp [chi], ?_, ?_⟩
  --> ⊢ HI volume (fun x => (starRingEnd ℂ) (hu m i x) * uu m j x) ↑(Hmat m i j)
  · exact ((HI.add (RW.l (U 0 (by simp) j b) (cy m i)) (RW.l (fun v (c : v < tN 1 m) => U 1 (by simp) j b v (c.trans_le l)) (cud (am m) i))).cg fun x => by simp [hu, uu]; ring).cv (by simp [Hmat])
  --> ⊢ HI volume (fun x => (starRingEnd ℂ) (ru m i x) * ru m j x) ↑(Rmat m i j)
  · exact ((((HI.add (RW.l R (cr m i)) (RW.l (U 1 (by simp) j b) (cr m i))).add (RW.l (U 1 (by simp) i a) (cr m j)).symm).add (RW.l (U 2 (by simp) j b) (cud (am m) i))).cg fun x => by simp [ru, uu]; ring).cv (by simp [Rmat])
def OpH (u h : Space → ℂ) := ∃ y, Op u y ∧ ∀ x, h x = tau * y x + VV x * u x
lemma OpH.lc {n} {u h : ℕ → Space → ℂ} (k : ∀ i < n, OpH (u i) (h i)) (c) : OpH (lc n c u) (lc n c h) := by
  choose! y a b using k
  --> y : ℕ → Space → ℂ;  a : ∀ i < n, Op (u i) (y i)
  --> b : ∀ i < n, ∀ (x : Space), h i x = ↑tau * y i x + ↑(VV x) * u i x
  refine ⟨_, Op.sum (fun i m => a i (rg_ m)) c, fun x => ?_⟩
  --> x : Space  ⊢ Z.lc n c h x = ↑tau * ∑ i ∈ range n, c i * y i x + ↑(VV x) * Z.lc n c u x
  simp only [Z.lc, mul_sum, ← sum_add_distrib]; /-> ⊢ ∑ i ∈ range n, c i * h i x = ∑ x_1 ∈ range n, (↑tau * (c x_1 * y x_1 x) + ↑(VV x) * (c x_1 * u x_1 x)) -/ exact sum_congr rfl fun i m => by rw [b i (rg_ m)]; /-> i : ℕ;  m : i ∈ range n  ⊢ c i * (↑tau * y i x + ↑(VV x) * u i x) = ↑tau * (c i * y i x) + ↑(VV x) * (c i * u i x) -/ ring
lemma uu_op (F : Facts0) {m} (h : m < 11) (i) : OpH (uu m i) (hu m i) := by
  obtain ⟨-, l, -, C, -⟩ := F.2.2.2.2.2.2.2.2.1 m h
  --> l : tN 1 m ≤ tN 2 m
  --> C : ∀ u < tN 1 m, ∀ e < 7, sc (ts m u) = 0 ∧ (e = 2 ∨ e = 4) ∨ cnt m (ts m u) (lapk e (tk m u)) (lapn e (tn m u)) = 1
  refine ⟨_, Op.sum (s := range (tN 1 m)) (fun u k => (TT_ok F h ((rg_ k).trans_le l)).op (tk m u + (m - 5)) (tk m u + (5 - m)) (tn m u)) fun u => cud (am m) i u, fun x => ?_⟩
  --> x : Space
  --> ⊢ hu m i x = ↑tau * ∑ i_1 ∈ range (tN 1 m), ↑(cud (am m) i i_1) * ∑ e ∈ range 7, ↑(lapc e (sa (ts m i_1) + sb (ts m i_1)) (sb (ts m i_1) * RR) (tk m i_1 + (m - 5)) (tk m i_1 + (5 - m)) (tn m i_1)) * pr (sa (ts m i_1)) (sb (ts m i_1)) (lapk e (tk m i_1 + (m - 5))) (lapk e (tk m i_1 + (5 - m))) (lapn e (tn m i_1)) x + ↑(VV x) * uu m i x
  rw [hu]; congr 1
  --> ⊢ lr (tN 2 m) (cy m i) (TT m) x = …
  simp only [lr, lc, cy, Complex.ofReal_mul, mul_assoc (tau:ℂ), ← mul_sum]; congr 1
  --> ⊢ ∑ i_1 ∈ range (tN 2 m), ↑(∑ u ∈ range (tN 1 m), if ts m i_1 = ts m u then cud (am m) i u * ∑ e ∈ range 7, lapc e (sa (ts m u) + sb (ts m u)) (sb (ts m u) * RR) (tk m u + (m - 5)) (tk m u + (5 - m)) (tn m u) * ↑(hit m (ts m u) (lapk e (tk m u)) (lapn e (tn m u)) i_1) else 0) * TT m i_1 x = …
  simp only [Complex.ofReal_sum, sum_mul]; rw [sum_comm]; refine sum_congr rfl fun u a => ?_
  --> u : ℕ;  a : u ∈ range (tN 1 m)
  --> ⊢ ∑ x_1 ∈ range (tN 2 m), ↑(if ts m x_1 = ts m u then cud (am m) i u * ∑ e ∈ range 7, … * ↑(hit m (ts m u) (lapk e (tk m u)) (lapn e (tn m u)) x_1) else 0) * TT m x_1 x = ↑(cud (am m) i u) * ∑ e ∈ range 7, ↑(lapc e (sa (ts m u) + sb (ts m u)) (sb (ts m u) * RR) (tk m u + (m - 5)) (tk m u + (5 - m)) (tn m u)) * pr (sa (ts m u)) (sb (ts m u)) (lapk e (tk m u + (m - 5))) (lapk e (tk m u + (5 - m))) (lapn e (tn m u)) x
  trans cud (am m) i u * lr 7 (fun e => lapc e (sa (ts m u) + sb (ts m u)) (sb (ts m u) * RR) (tk m u + (m - 5)) (tk m u + (5 - m)) (tn m u)) (fun e => lr (tN 2 m) (fun v => hit m (ts m u) (lapk e (tk m u)) (lapn e (tn m u)) v) (TT m)) x
  --> ⊢ … = ↑(cud (am m) i u) * lr 7 (fun e => lapc e (sa (ts m u) + sb (ts m u)) (sb (ts m u) * RR) (tk m u + (m - 5)) (tk m u + (5 - m)) (tn m u)) (fun e => lr (tN 2 m) (fun v => ↑(hit m (ts m u) (lapk e (tk m u)) (lapn e (tn m u)) v)) (TT m)) x
  · rw [lr_lr, lr, lc, mul_sum]; congr! 1; split_ifs with e
    --> a✝ : x✝ ∈ range (tN 2 m);  e : ts m x✝ = ts m u
    --> ⊢ ↑(cud (am m) i u * ∑ e ∈ range 7, … * ↑(hit m (ts m u) (lapk e (tk m u)) (lapn e (tn m u)) x✝)) * TT m x✝ x = ↑(cud (am m) i u) * (↑(∑ e ∈ range 7, … * ↑(hit m (ts m u) (lapk e (tk m u)) (lapn e (tn m u)) x✝)) * TT m x✝ x)
    · rw [Complex.ofReal_mul, mul_assoc]
    --> a✝ : x✝ ∈ range (tN 2 m);  e : ¬ts m x✝ = ts m u
    --> ⊢ ↑0 * TT m x✝ x = ↑(cud (am m) i u) * (↑(∑ e ∈ range 7, … * ↑(hit m (ts m u) (lapk e (tk m u)) (lapn e (tn m u)) x✝)) * TT m x✝ x)
    · simp [hit, e]
  --> ⊢ ↑(cud (am m) i u) * lr 7 (fun e => …) (fun e => lr (tN 2 m) (fun v => ↑(hit m (ts m u) (lapk e (tk m u)) (lapn e (tn m u)) v)) (TT m)) x = …
  · congr 1; refine sum_congr rfl fun e b => ?_
    --> e : ℕ;  b : e ∈ range 7  ⊢ (fun i => ↑(… i)) e * … e x = …
    rcases C u (rg_ a) e (rg_ b) with ⟨z, w⟩ | C
    --> z : sc (ts m u) = 0;  w : e = 2 ∨ e = 4
    · rcases w with rfl | rfl <;> simp [lapc, sb, z]
    --> C : cnt m (ts m u) (lapk e (tk m u)) (lapn e (tn m u)) = 1
    simp only [hit_sum C, PS]
    --> ⊢ … * pr (sa (ts m u)) (sb (ts m u)) (lapk e (tk m u) + (m - 5)) (lapk e (tk m u) + (5 - m)) (lapn e (tn m u)) x = ↑(lapc e (sa (ts m u) + sb (ts m u)) (sb (ts m u) * RR) (tk m u + (m - 5)) (tk m u + (5 - m)) (tn m u)) * …
    by_cases z : e = 0 ∧ tk m u = 0
    --> z : e = 0 ∧ tk m u = 0
    · rcases show m - 5 = 0 ∨ 5 - m = 0 by omega with q | q <;> simp [lapc, z, q]
    --> z : ¬(e = 0 ∧ tk m u = 0)
    · congr 2 <;> unfold lapk <;> split_ifs <;> omega
def phi (p : ℕ) := lr (aN (om p)) (oC p) (chi (om p))
lemma om_lt (F : Facts0) {p} (h : p < MM) : om p < 11 := (F.2.2.2.2.2.2.2.2.2.2.1 p h).1
lemma phi_n (F : Facts0) {p} (h : p < MM) : Nice (phi p) := lc_nice fun k _ => chi_n F (om_lt F h) k
lemma phi_eq (F : Facts0) {p} (h : p < MM) : phi p = lr (tN 0 (om p)) (LC p) (TT (om p)) := by
  unfold phi chi; rw [lr_lr]; ext x; symm
  --> x : Space
  --> ⊢ lr (tN 0 (om p)) (LC p) (TT (om p)) x = lr (tN 2 (om p)) (fun u => ∑ i ∈ range (aN (om p)), oC p i * cx (om p) i u) (TT (om p)) x
  refine sum_subset (range_mono (F.2.2.2.2.2.2.2.2.1 _ (om_lt F h)).1) fun u a b => ?_
  --> u : ℕ;  a : u ∈ range (tN 2 (om p));  b : u ∉ range (tN 0 (om p))
  --> ⊢ (fun i => ↑(LC p i)) u * TT (om p) u x = 0
  simp [((F.2.2.2.2.2.2.2.2.2.2.1 p h).2 u (rg_ a)).resolve_left (by simpa using b)]
lemma orth {m n : ℕ} {f g} (a : HasM (m - 5) f) (b : HasM (n - 5) g) (c : Dec f) (d : Dec g) (h : m ≠ n) : HI volume (fun x => conj (f x) * g x) 0 :=
  ⟨(c.ip d).i, (a.mul b).zero (by omega)⟩
lemma blocks {f g : ℕ → Space → ℂ} {v : ℕ → ℝ} (a : ∀ m : ℕ, HasM (m - 5) (f m)) (b : ∀ m : ℕ, HasM (m - 5) (g m)) (c : ∀ m < 11, Dec (f m)) (d : ∀ m < 11, Dec (g m))
    (h : ∀ m < 11, HI volume (fun x => (conj (f m x) * g m x).re) (v m)) : HI volume (fun x => (conj (lc 11 1 f x) * lc 11 1 g x).re) (∑ m ∈ range 11, v m) := by
  simp only [lc, Pi.one_apply, one_mul, map_sum, sum_mul_sum, Complex.re_sum]
  --> ⊢ HI volume (fun x => ∑ x_1 ∈ range 11, ∑ i ∈ range 11, ((starRingEnd ℂ) (f x_1 x) * g i x).re) (∑ m ∈ range 11, v m)
  refine .sum _ fun m k => (HI.sum (a := fun n => if m = n then v m else 0) _ fun n l => ?_).cv (by rw [sum_ite_eq, if_pos k])
  --> m : ℕ;  k : m ∈ range 11;  n : ℕ;  l : n ∈ range 11
  --> ⊢ HI volume (fun x => ((starRingEnd ℂ) (f m x) * g n x).re) (if m = n then v m else 0)
  split_ifs with e
  --> e : m = n  ⊢ HI volume (fun x => ((starRingEnd ℂ) (f m x) * g n x).re) (v m)
  · exact e ▸ h m (rg_ k)
  --> e : ¬m = n  ⊢ HI volume (fun x => ((starRingEnd ℂ) (f m x) * g n x).re) 0
  · exact (orth (a m) (b n) (c m (rg_ k)) (d n (rg_ l)) e).re
theorem onebody (F : Facts0) {f} (h : Nice f) : qf (range MM) oA (fun p => ip (phi p) f) ≤ e1 tau VV f := by
  have P := F.2.2.2.2.2.2.2.2.2.2.2.1
  --> P : ∀ m < 11, (psd (aN m) fun i j => Xm m i j - if i = j then 0.5 else 0) ∧ psd (aN m) fun i j => Hmat m i j - 1 / dl * Rmat m i j - ∑ p ∈ range MM, if om p = m then PX p i * ∑ q ∈ range MM, oA p q * PX q j else 0
  have : ∀ m < 11, ∃ c : ℕ → ℂ, ∀ k < aN m, ∑ j ∈ range (aN m), c j * Xm m k j = ip (chi m k) f := fun m hm => by
    --> m : ℕ;  hm : m < 11  ⊢ ∃ c, ∀ k < aN m, ∑ j ∈ range (aN m), c j * ↑(Xm m k j) = ip (chi m k) f
    have S := solve (n := aN m) (Xm m) fun x z => by
      --> x : ℕ → ℝ;  z : ∀ i < aN m, ∑ j ∈ range (aN m), Xm m i j * x j = 0  ⊢ ∑ i ∈ range (aN m), x i ^ 2 ≤ 0
      have := ((P m hm).1 x).trans_eq (sum_congr (g := fun i => -0.5 * x i ^ 2) rfl fun i k => by
        --> i : ℕ;  k : i ∈ range (aN m)
        --> ⊢ ∑ j ∈ range (aN m), x i * (fun i j => Xm m i j - if i = j then 0.5 else 0) i j * x j = -0.5 * x i ^ 2
        simp only [mul_assoc, ← mul_sum, sub_mul, sum_sub_distrib, z i (rg_ k)]; simp [rg_ k]; /-> ⊢ x i * (0.5 * x i) = 0.5 * x i ^ 2 -/ ring)
      --> this : 0 ≤ ∑ i ∈ range (aN m), -0.5 * x i ^ 2
      rw [← mul_sum] at this; /-> this : 0 ≤ -0.5 * ∑ i ∈ range (aN m), x i ^ 2 -/ linarith
    --> S : ∀ (b : ℕ → ℝ), ∃ x, ∀ i < aN m, ∑ j ∈ range (aN m), Xm m i j * x j = b i
    obtain ⟨x, a⟩ := S fun k => (ip (chi m k) f).re; obtain ⟨y, b⟩ := S fun k => (ip (chi m k) f).im
    --> x : ℕ → ℝ;  a : ∀ i < aN m, ∑ j ∈ range (aN m), Xm m i j * x j = (ip (chi m i) f).re;  y : ℕ → ℝ
    --> b : ∀ i < aN m, ∑ j ∈ range (aN m), Xm m i j * y j = (ip (chi m i) f).im
    exact ⟨fun j => ⟨x j, y j⟩, fun k l => Complex.ext (by simp [← a k l, mul_comm]) (by simp [← b k l, mul_comm])⟩
  choose! c hc using this
  --> c : ℕ → ℕ → ℂ;  hc : ∀ m < 11, ∀ k < aN m, ∑ j ∈ range (aN m), c m j * ↑(Xm m k j) = ip (chi m k) f
  let B := fun g : ℕ → ℕ → Space → ℂ => lc 11 1 fun m => lc (aN m) (c m) (g m)
  obtain ⟨y, O, e⟩ : OpH (B uu) (B hu) := .lc (fun m k => .lc (fun i _ => uu_op F k i) _) _
  have un : ∀ m < 11, ∀ i, Nice (uu m i) := fun m k i => (uu_op F k i).choose_spec.1.n
  have hd : ∀ (d : ℕ → ℕ → ℕ → ℝ), ∀ m < 11, Dec (lc (aN m) (c m) fun i x => lr (tN 2 m) (d m i) (TT m) x + VV x * uu m i x) := fun d m k =>
    .sum _ fun i _ => (Dec.add (lc_nice fun _ a => (TT_ok F k a).pr ..).d ((un m k i).d.tmul (VV_t F).cx)).cmul _
  have R := h.sub O.n
  --> R : Nice fun x => f x - B uu x
  have o : ∀ m < 11, ∀ k < aN m, HI volume (fun x => conj (chi m k x) * (f x - B uu x)) 0 := fun m a k b => by
    --> m : ℕ;  a : m < 11;  k : ℕ;  b : k < aN m
    --> ⊢ HI volume (fun x => (starRingEnd ℂ) (chi m k x) * (f x - B uu x)) 0
    refine ((((chi_n F a k).d.ip h.d).sub (HI.sum (range 11) (f := fun n x => conj (chi m k x) * lc (aN n) (c n) (uu n) x) (a := fun n => if m = n then ip (chi m k) f else 0) fun n l => ?_)).cg fun x => ?_).cv (by simp [a])
    --> n : ℕ;  l : n ∈ range 11
    --> ⊢ HI volume (fun x => (starRingEnd ℂ) (chi m k x) * lc (aN n) (c n) (uu n) x) (if m = n then ip (chi m k) f else 0)
    · split_ifs with e
      --> e : m = n
      --> ⊢ HI volume (fun x => (starRingEnd ℂ) (chi m k x) * lc (aN n) (c n) (uu n) x) (ip (chi m k) f)
      · subst e; rw [← hc m a k b]; /-> e : ∀ (x : Space), B hu x = ↑tau * y x + ↑(VV x) * B uu x;  l : m ∈ range 11  ⊢ HI volume (fun x => (starRingEnd ℂ) (chi m k x) * lc (aN m) (c m) (uu m) x) (∑ j ∈ range (aN m), c m j * ↑(Xm m k j)) -/ exact (HI.sum _ fun j l => (mats F a b (rg_ l)).1.cmul (c m j)).cg fun x => by simp only [lc, mul_sum, mul_left_comm]
      --> e : ¬m = n  ⊢ HI volume (fun x => (starRingEnd ℂ) (chi m k x) * lc (aN n) (c n) (uu n) x) 0
      · exact orth (lc_m fun _ _ => TT_m _ _) (lc_m fun _ _ => uu_m _ _) (chi_n F a k).d (lc_nice fun i _ => un n (rg_ l) i).d e
    --> x : Space
    --> ⊢ (starRingEnd ℂ) (chi m k x) * f x - ∑ i ∈ range 11, (starRingEnd ℂ) (chi m k x) * lc (aN i) (c i) (uu i) x = …
    · simp only [B, lc.eq_1 11, Pi.one_apply, one_mul, ← mul_sum, mul_sub]
  have I1 : HI volume (fun x => (conj (B hu x) * B uu x).re) _ := blocks (fun m => lc_m fun i _ => hu_m m i _) (fun m => lc_m fun i _ => uu_m m i) (hd cy) (fun m k => (lc_nice fun i _ => un m k i).d) fun m k => qf_hi (fun i a j b => (mats F k a b).2.1) (c m)
  --> I1 : HI volume (fun x => ((starRingEnd ℂ) (B hu x) * B uu x).re) (∑ m ∈ range 11, qf (range (aN m)) (Hmat m) (c m))
  have I2 : HI volume (fun x => (conj (B ru x) * B ru x).re) _ := blocks (fun m => lc_m fun i _ => hu_m m i _) (fun m => lc_m fun i _ => hu_m m i _) (hd cr) (hd cr) fun m k => qf_hi (fun i a j b => (mats F k a b).2.2) (c m)
  --> I2 : HI volume (fun x => ((starRingEnd ℂ) (B ru x) * B ru x).re) (∑ m ∈ range 11, qf (range (aN m)) (Rmat m) (c m))
  have I3 : HI volume (fun x => conj (B hu x - B ru x) * (f x - B uu x)) 0 := by
    have d : ∀ m i x, hu m i x - ru m i x = lr (aN m) (Lam (am m) i) (chi m) x := fun m i x => by
      --> m i : ℕ;  x : Space  ⊢ hu m i x - ru m i x = lr (aN m) (Lam (am m) i) (chi m) x
      unfold chi; rw [lr_lr]; /-> ⊢ hu m i x - ru m i x = lr (tN 2 m) (fun u => ∑ i_1 ∈ range (aN m), Lam (am m) i i_1 * cx m i_1 u) (TT m) x -/ simp [hu, ru, lr, lc, cr, sub_mul]
    refine ((HI.sum (range 11) fun m a => HI.sum (range (aN m)) fun i _ => (HI.sum (range (aN m)) fun k b => (o m (rg_ a) k (rg_ b)).cmul (Lam (am m) i k)).cmul (conj (c m i))).cg fun x => ?_).cv (by simp)
    --> x : Space
    --> ⊢ ∑ i ∈ range 11, ∑ i_1 ∈ range (aN i), (starRingEnd ℂ) (c i i_1) * ∑ i_2 ∈ range (aN i), ↑(Lam (am i) i_1 i_2) * ((starRingEnd ℂ) (chi i i_2 x) * (f x - B uu x)) = …
    generalize f x - B uu x = z
    --> z : ℂ
    --> ⊢ ∑ i ∈ range 11, ∑ i_1 ∈ range (aN i), (starRingEnd ℂ) (c i i_1) * ∑ i_2 ∈ range (aN i), ↑(Lam (am i) i_1 i_2) * ((starRingEnd ℂ) (chi i i_2 x) * z) = (starRingEnd ℂ) (B hu x - B ru x) * z
    simp only [B, lc, Pi.one_apply, one_mul, ← sum_sub_distrib, ← mul_sub, d, lr, map_sum, map_mul, Complex.conj_ofReal, sum_mul, mul_assoc]
  have K := coer F R fun m a k b => (o m a k b).e
  --> K : dl * ∫ (x : Space), ‖f x - B uu x‖ ^ 2 ≤ e1 tau VV fun x => f x - B uu x
  have L := ((((((I1.add ((O.e _ O.n).re.cmul tau)).sub (I2.cmul (1 / dl))).add (I3.re.cmul 2)).add ((O.e _ R).re.cmul (2 * tau))).add (R.e1 tau (VV_t F))).sub (R.d.sq.hi.cmul dl)).le (h.e1 tau (VV_t F)) fun x => by
    --> x : Space  ⊢ (long)
    simp only [gr, D_sub h.s O.n.s, e, Fin.sum_univ_three, nsq]
    generalize B uu = u; generalize B ru x = z
    --> u : Space → ℂ;  z : ℂ  ⊢ (long)
    simp [show dl = 2/25 by norm_num [dl]]
    linarith [sq_nonneg (z.re + 2/25 * ((f x).re - (u x).re)), sq_nonneg (z.im + 2/25 * ((f x).im - (u x).im))]
  --> L : (∑ m ∈ range 11, qf (range (aN m)) (Hmat m) (c m) + tau * Complex.re 0 - 1 / dl * ∑ m ∈ range 11, qf (range (aN m)) (Rmat m) (c m) + 2 * Complex.re 0 + 2 * tau * Complex.re 0 + e1 tau VV fun x => f x - B uu x) - dl * ∫ (x : Space), ‖f x - B uu x‖ ^ 2 ≤ e1 tau VV f
  have Q : ∀ p ∈ range MM, ip (phi p) f = ∑ j ∈ range (aN (om p)), c (om p) j * PX p j := fun p k => by
    --> p : ℕ;  k : p ∈ range MM  ⊢ ip (phi p) f = ∑ j ∈ range (aN (om p)), c (om p) j * ↑(PX p j)
    have a := om_lt F (rg_ k)
    --> a : om p < 11
    refine ((HI.sum (range (aN (om p))) fun k b => (((chi_n F a k).d.ip h.d).cv (hc _ a k (rg_ b)).symm).cmul (oC p k)).cg fun x => by simp [phi, lr, lc, sum_mul, mul_assoc]).e.trans ?_
    --> ⊢ ∑ i ∈ range (aN (om p)), ↑(oC p i) * ∑ j ∈ range (aN (om p)), c (om p) j * ↑(Xm (om p) i j) = …
    simp only [PX]; push_cast; simp only [mul_sum]; rw [sum_comm]; congr! 2; /-> a✝¹ : x✝¹ ∈ range (aN (om p));  a✝ : x✝ ∈ range (aN (om p))  ⊢ ↑(oC p x✝) * (c (om p) x✝¹ * ↑(Xm (om p) x✝ x✝¹)) = c (om p) x✝¹ * (↑(oC p x✝) * ↑(Xm (om p) x✝ x✝¹)) -/ ring
  suffices qf (range MM) oA (fun p => ip (phi p) f) ≤ ∑ m ∈ range 11, (qf (range (aN m)) (Hmat m) (c m) - 1 / dl * qf (range (aN m)) (Rmat m) (c m)) by
    --> this : (qf (range MM) oA fun p => ip (phi p) f) ≤ ∑ m ∈ range 11, (qf (range (aN m)) (Hmat m) (c m) - 1 / dl * qf (range (aN m)) (Rmat m) (c m))
    rw [sum_sub_distrib, ← mul_sum] at this; simp only [Complex.zero_re] at L; /-> L : (… + tau * 0 - … + 2 * 0 + 2 * tau * 0 + e1 tau VV fun x => f x - B uu x) - … ≤ e1 tau VV f;  this : … ≤ ∑ x ∈ range 11, qf (range (aN x)) (Hmat x) (c x) - 1 / dl * ∑ i ∈ range 11, qf (range (aN i)) (Rmat i) (c i) -/ linarith
  rw [qf, ← sum_fiberwise_of_maps_to (g := om) (t := range 11) fun p k => mem_range.2 (om_lt F (rg_ k))]
  --> ⊢ ∑ j ∈ range 11, ∑ i ∈ range MM with om i = j, ∑ j ∈ range MM, oA i j * ((starRingEnd ℂ) (ip (phi i) f) * ip (phi j) f).re ≤ …
  refine sum_le_sum fun m k => sub_nonneg.1 ?_
  --> m : ℕ;  k : m ∈ range 11
  --> ⊢ 0 ≤ qf (range (aN m)) (Hmat m) (c m) - … - ∑ i ∈ range MM with om i = m, ∑ j ∈ range MM, oA i j * ((starRingEnd ℂ) (ip (phi i) f) * ip (phi j) f).re
  have S := add_nonneg ((P m (rg_ k)).2 fun i => (c m i).re) ((P m (rg_ k)).2 fun i => (c m i).im)
  --> S : 0 ≤ ∑ i ∈ range (aN m), ∑ j ∈ range (aN m), (c m i).re * (fun i j => Hmat m i j - 1 / dl * Rmat m i j - ∑ p ∈ range MM, if om p = m then PX p i * ∑ q ∈ range MM, oA p q * PX q j else 0) i j * (c m j).re + ∑ i ∈ range (aN m), ∑ j ∈ range (aN m), (c m i).im * (fun i j => Hmat m i j - 1 / dl * Rmat m i j - ∑ p ∈ range MM, if om p = m then PX p i * ∑ q ∈ range MM, oA p q * PX q j else 0) i j * (c m j).im
  rw [← qf_eq] at S; refine S.trans_eq ?_
  --> S : 0 ≤ qf (range (aN m)) … (c m)
  --> ⊢ qf (range (aN m)) (fun i j => Hmat m i j - 1 / dl * Rmat m i j - ∑ p ∈ range MM, if om p = m then PX p i * ∑ q ∈ range MM, oA p q * PX q j else 0) (c m) = …
  simp only [qf, sub_mul, sum_sub_distrib, mul_assoc (1 / dl), ← mul_sum, ← sum_filter]; congr 1
  --> ⊢ ∑ x ∈ range (aN m), ∑ x_1 ∈ range (aN m), (∑ a ∈ range MM with om a = m, PX a x * ∑ q ∈ range MM, oA a q * PX q x_1) * ((starRingEnd ℂ) (c m x) * c m x_1).re = …
  simp only [sum_mul]; rw [sum_comm_cycle]; refine sum_congr rfl fun p a => ?_
  --> p : ℕ;  a : p ∈ {a ∈ range MM | om a = m}
  --> ⊢ ∑ x ∈ range (aN m), ∑ y ∈ range (aN m), (PX p x * ∑ q ∈ range MM, oA p q * PX q y) * ((starRingEnd ℂ) (c m x) * c m y).re = ∑ j ∈ range MM, oA p j * ((starRingEnd ℂ) (ip (phi p) f) * ip (phi j) f).re
  simp only [mul_sum, sum_mul]; rw [sum_comm_cycle]; refine sum_congr rfl fun q b => ?_
  --> q : ℕ;  b : q ∈ range MM
  --> ⊢ ∑ x ∈ range (aN m), ∑ y ∈ range (aN m), PX p x * (oA p q * PX q y) * … = oA p q * ((starRingEnd ℂ) (ip (phi p) f) * ip (phi q) f).re
  obtain ⟨a', rfl⟩ := mem_filter.1 a
  --> a' : p ∈ range MM;  k : om p ∈ range 11
  --> S : 0 ≤ qf (range (aN (om p))) (fun i j => Hmat (om p) i j - 1 / dl * Rmat (om p) i j - ∑ p_1 ∈ range MM, if om p_1 = om p then PX p_1 i * ∑ q ∈ range MM, oA p_1 q * PX q j else 0) (c (om p))
  --> a : p ∈ {a ∈ range MM | om a = om p}
  --> ⊢ ∑ x ∈ range (aN (om p)), ∑ y ∈ range (aN (om p)), PX p x * (oA p q * PX q y) * ((starRingEnd ℂ) (c (om p) x) * c (om p) y).re = …
  by_cases z : om p = om q
  --> z : om p = om q
  · rw [Q p a', Q q b, ← z, map_sum, sum_mul_sum]; simp only [Complex.re_sum]
    --> ⊢ … = oA p q * ∑ x ∈ range (aN (om p)), ∑ i ∈ range (aN (om p)), ((starRingEnd ℂ) (c (om p) x * ↑(PX p x)) * (c (om p) i * ↑(PX q i))).re
    simp only [mul_sum]; congr! 2; simp; /-> a✝¹ : x✝¹ ∈ range (aN (om p));  a✝ : x✝ ∈ range (aN (om p))  ⊢ PX p x✝¹ * (oA p q * PX q x✝) * ((c (om p) x✝¹).re * (c (om p) x✝).re + (c (om p) x✝¹).im * (c (om p) x✝).im) = oA p q * ((c (om p) x✝¹).re * PX p x✝¹ * ((c (om p) x✝).re * PX q x✝) + (c (om p) x✝¹).im * PX p x✝¹ * ((c (om p) x✝).im * PX q x✝)) -/ ring
  --> z : ¬om p = om q
  · simp [oA, z]
end Z
end
end PartE
section PartF
open MeasureTheory Finset ComplexConjugate Filter Topology
set_option synthInstance.maxSize 2000
noncomputable section
namespace Z
instance msB : MeasureSpace Bool := ⟨Measure.count⟩
instance : IsFiniteMeasure (volume : Measure Bool) := inferInstanceAs (IsFiniteMeasure Measure.count)
instance : WS Bool := ⟨fun _ => 1, fun _ => le_rfl, integrable_const _⟩
abbrev Xs := Space × Bool
instance : SigmaFinite (volume : Measure Xs) := inferInstanceAs (SigmaFinite (Measure.prod _ _))
instance : SFinite (volume : Measure Xs) := inferInstanceAs (SFinite (Measure.prod _ _))
instance : WS Xs := inferInstance
lemma wt_xs (x : Xs) : wt x = wt x.1 := mul_one _
infixr:67 " ∷ " => Matrix.vecCons
section
variable {𝕜 : Type} [RCLike 𝕜] {n : ℕ}
lemma int_xs {f : Xs → 𝕜} (h : Dec f) : ∫ x, f x = ∑ σ, ∫ y, f (y, σ) := (integral_prod_symm _ h.int).trans (integral_count _)
lemma Dec.sp {f : Xs → 𝕜} (h : Dec f) (σ) : Dec fun y => f (y, σ) := h.comp (by fun_prop) 1 (by simp [wt_xs])
lemma wt_cons (y : Xs) (x : Fin n → Xs) : wt (y ∷ x) = wt y * wt x := by simp [wt_pi, Fin.prod_univ_succ]
lemma Dec.cons {f : (Fin (n+1) → Xs) → 𝕜} (h : Dec f) : Dec fun p : Xs × (Fin n → Xs) => f (p.1 ∷ p.2) := h.comp (continuous_fst.matrixVecCons continuous_snd) 1 fun p => by rw [wt_cons, one_mul]; /-> ⊢ wt p ≤ wt p.1 * wt p.2 -/ rfl
lemma Dec.hd {f : (Fin (n+1) → Xs) → 𝕜} (h : Dec f) (x) : Dec fun y => f (y ∷ x) := h.comp (continuous_id.matrixVecCons continuous_const) 1 fun p => by
  --> ⊢ wt p ≤ 1 * wt (p ∷ x)
  rw [wt_cons, one_mul]; /-> ⊢ wt p ≤ wt p * wt x -/ exact le_mul_of_one_le_right (wt_pos _).le (WS.one_le _)
lemma Dec.fub {f : (Fin (n+1) → Xs) → 𝕜} (h : Dec f) : ∫ x, ∫ y, f (y ∷ x) = ∫ x, f x := by
  refine (integral_prod_symm _ h.cons.int).symm.trans ?_
  --> ⊢ ∫ (z : Xs × (Fin n → Xs)), f (z.1 ∷ z.2) ∂volume.prod volume = ∫ (x : Fin (n + 1) → Xs), f x
  rw [← (volume_preserving_piFinSuccAbove (fun _ => Xs) (0 : Fin (n+1))).symm.integral_comp' f]
  --> ⊢ … = ∫ (x : Xs × (Fin n → Xs)), f ((MeasurableEquiv.piFinSuccAbove (fun x => Xs) 0).symm x) ∂volume
  congr 1; ext p; simp [MeasurableEquiv.piFinSuccAbove]; /-> p : Xs × (Fin n → Xs)  ⊢ f (p.1 ∷ p.2) = f ((Fin.consEquiv fun x => Xs) p) -/ rfl
lemma Dec.perm {f : (Fin n → Xs) → 𝕜} (h : Dec f) (π : Equiv.Perm (Fin n)) : Dec fun x : Fin n → Xs => f (x ∘ π) := h.comp (by fun_prop) 1 fun x => by simp [wt_pi, Equiv.prod_comp π fun i => wt (x i)]
lemma int_perm {E : Type} [MeasureSpace E] [SigmaFinite (volume : Measure E)] (f : (Fin n → E) → 𝕜) (π : Equiv.Perm (Fin n)) : ∫ x : Fin n → E, f (x ∘ π) = ∫ x, f x :=
  (volume_measurePreserving_piCongrLeft (fun _ => E) π).symm.integral_comp' f
end
def sgn {n} (π : Equiv.Perm (Fin n)) : ℂ := (Equiv.Perm.sign π : ℤ)
def AS {n} (f : (Fin n → Xs) → ℂ) := ∀ (π : Equiv.Perm (Fin n)) (x : Fin n → Xs), f (x ∘ π) = sgn π * f x
lemma AS.sw {n f} (h : AS (n := n) f) {i j} (k : i ≠ j) (x) : f (x ∘ Equiv.swap i j) = -f x := by rw [h]; /-> ⊢ sgn (Equiv.swap i j) * f x = -f x -/ simp [sgn, k]
lemma AS.adj {n} {f : (Fin (n+1) → Xs) → ℂ} (h : ∀ (i : Fin n) x, f (x ∘ Equiv.swap i.castSucc i.succ) = -f x) : AS f := fun π => by
  --> ⊢ ∀ (x : Fin (n + 1) → Xs), f (x ∘ ⇑π) = sgn π * f x
  have m := Submonoid.mem_top π
  --> m : π ∈ ⊤
  rw [← Equiv.Perm.mclosure_swap_castSucc_succ] at m
  --> m : π ∈ Submonoid.closure (Set.range fun i => Equiv.swap i.castSucc i.succ)
  induction m using Submonoid.closure_induction with
  --> m : x✝ ∈ Set.range fun i => Equiv.swap i.castSucc i.succ
  --> ⊢ ∀ (x : Fin (n + 1) → Xs), f (x ∘ ⇑x✝) = sgn x✝ * f x
  | mem _ m => obtain ⟨i, rfl⟩ := m; intro x; rw [h]; /-> i : Fin n;  x : Fin (n + 1) → Xs  ⊢ -f x = sgn ((fun i => Equiv.swap i.castSucc i.succ) i) * f x -/ simp [sgn, (Fin.castSucc_lt_succ (i := i)).ne]
  --> ⊢ ∀ (x : Fin (n + 1) → Xs), f (x ∘ ⇑1) = sgn 1 * f x
  | one => simp [sgn]
  --> a b : Equiv.Perm (Fin (n + 1))
  --> hx✝ : a ∈ Submonoid.closure (Set.range fun i => Equiv.swap i.castSucc i.succ)
  --> hy✝ : b ∈ Submonoid.closure (Set.range fun i => Equiv.swap i.castSucc i.succ)
  --> c : ∀ (x : Fin (n + 1) → Xs), f (x ∘ ⇑a) = sgn a * f x
  --> d : ∀ (x : Fin (n + 1) → Xs), f (x ∘ ⇑b) = sgn b * f x
  --> ⊢ ∀ (x : Fin (n + 1) → Xs), f (x ∘ ⇑(a * b)) = sgn (a * b) * f x
  | mul a b _ _ c d => intro x; rw [Equiv.Perm.coe_mul, ← Function.comp_assoc, d, c]; simp [sgn]; /-> x : Fin (n + 1) → Xs  ⊢ ↑↑(Equiv.Perm.sign b) * (↑↑(Equiv.Perm.sign a) * f x) = ↑↑(Equiv.Perm.sign a) * ↑↑(Equiv.Perm.sign b) * f x -/ ring
lemma sw_succ {n} (y : Xs) (x : Fin n → Xs) (i j : Fin n) : (y ∷ x) ∘ Equiv.swap i.succ j.succ = y ∷ (x ∘ Equiv.swap i j) := by
  funext k; cases k using Fin.cases
  --> ⊢ ((y ∷ x) ∘ ⇑(Equiv.swap i.succ j.succ)) 0 = (y ∷ x ∘ ⇑(Equiv.swap i j)) 0
  · simp [Equiv.swap_apply_of_ne_of_ne (Fin.succ_ne_zero i).symm (Fin.succ_ne_zero j).symm]
  --> ⊢ ((y ∷ x) ∘ ⇑(Equiv.swap i.succ j.succ)) i✝.succ = (y ∷ x ∘ ⇑(Equiv.swap i j)) i✝.succ
  · simp [(Fin.succ_injective n).swap_apply]
lemma sw_01 {n} (y z : Xs) (x : Fin n → Xs) : (y ∷ z ∷ x) ∘ Equiv.swap 0 1 = z ∷ y ∷ x := by
  funext k; refine Fin.cases (by simp) (Fin.cases (by simp) fun k => ?_) k
  --> k✝ : Fin n.succ.succ;  k : Fin n
  --> ⊢ ((y ∷ z ∷ x) ∘ ⇑(Equiv.swap 0 1)) k.succ.succ = (z ∷ y ∷ x) k.succ.succ
  simp [Equiv.swap_apply_of_ne_of_ne (Fin.succ_ne_zero k.succ) (Fin.succ_succ_ne_one k)]
lemma ex_cons {n} (x : Fin (n+1) → Xs) : ∃ y z, x = y ∷ z := ⟨_, _, (Matrix.cons_head_tail x).symm⟩
abbrev FF := ∀ n, (Fin n → Xs) → ℂ
def sl (y : Xs) (F : FF) : FF := fun n x => F (n+1) (y ∷ x)
def An (φ : Xs → ℂ) (F : FF) : FF := fun n x => ∫ y, conj (φ y) * F (n+1) (y ∷ x)
def Cr (φ : Xs → ℂ) (F : FF) : FF
  | 0, _ => 0
  | n+1, x => ∑ i : Fin (n+1), (-1) ^ i.1 * (φ (x i) * F n fun j => x (i.succAbove j))
lemma Cr_cons (φ F n y x) : Cr φ F (n+1) (y ∷ x) = φ y * F n x - Cr φ (sl y F) n x := by
  rw [Cr, Fin.sum_univ_succ, sub_eq_add_neg]; congr 1; /-> ⊢ (-1) ^ ↑0 * (φ ((y ∷ x) 0) * F n fun j => (y ∷ x) (Fin.succAbove 0 j)) = φ y * F n x -/ · simp
  --> ⊢ ∑ i, (-1) ^ ↑i.succ * (φ ((y ∷ x) i.succ) * F n fun j => (y ∷ x) (i.succ.succAbove j)) = -Cr φ (sl y F) n x
  rcases n with _ | n; /-> x : Fin 0 → Xs  ⊢ ∑ i, (-1) ^ ↑i.succ * (φ ((y ∷ x) i.succ) * F 0 fun j => (y ∷ x) (i.succ.succAbove j)) = -Cr φ (sl y F) 0 x -/ · simp [Cr]
  --> x : Fin (n + 1) → Xs
  --> ⊢ ∑ i, (-1) ^ ↑i.succ * (φ ((y ∷ x) i.succ) * F (n + 1) …) = -Cr φ (sl y F) (n + 1) x
  rw [Cr, ← sum_neg_distrib]; refine sum_congr rfl fun i _ => ?_
  --> i : Fin (n + 1);  x✝ : i ∈ univ  ⊢ … = -((-1) ^ ↑i * (φ (x i) * sl y F n fun j => x (i.succAbove j)))
  have : (fun j => (y ∷ x) (i.succ.succAbove j)) = y ∷ fun j => x (i.succAbove j) := by funext k; /-> k : Fin (n + 1)  ⊢ (y ∷ x) (i.succ.succAbove k) = (y ∷ fun j => x (i.succAbove j)) k -/ cases k using Fin.cases <;> simp
  rw [this]; /-> ⊢ (-1) ^ ↑i.succ * (φ ((y ∷ x) i.succ) * F (n + 1) (y ∷ fun j => x (i.succAbove j))) = … -/ simp [sl, pow_succ]
lemma Cr_lin (φ) (a b : ℂ) (F G : FF) (n x) : Cr φ (fun n x => a * F n x + b * G n x) n x = a * Cr φ F n x + b * Cr φ G n x := by
  cases n; /-> x : Fin 0 → Xs  ⊢ Cr φ (fun n x => a * F n x + b * G n x) 0 x = a * Cr φ F 0 x + b * Cr φ G 0 x -/ · simp [Cr]
  --> x : Fin (n✝ + 1) → Xs
  --> ⊢ Cr φ (fun n x => a * F n x + b * G n x) (n✝ + 1) x = a * Cr φ F (n✝ + 1) x + b * Cr φ G (n✝ + 1) x
  simp only [Cr, mul_sum, ← sum_add_distrib]; congr! 1; /-> x✝ : Fin (n✝ + 1);  a✝ : x✝ ∈ univ  ⊢ (-1) ^ ↑x✝ * (φ (x x✝) * ((a * F n✝ fun j => x (x✝.succAbove j)) + b * G n✝ fun j => x (x✝.succAbove j))) = a * ((-1) ^ ↑x✝ * (φ (x x✝) * F n✝ fun j => x (x✝.succAbove j))) + b * ((-1) ^ ↑x✝ * (φ (x x✝) * G n✝ fun j => x (x✝.succAbove j))) -/ ring
lemma sl_Cr (φ F y) : sl y (Cr φ F) = fun n x => φ y * F n x + -1 * Cr φ (sl y F) n x := by ext n x; rw [sl, Cr_cons]; /-> n : ℕ;  x : Fin n → Xs  ⊢ φ y * F n x - Cr φ (sl y F) n x = φ y * F n x + -1 * Cr φ (sl y F) n x -/ ring
lemma Cr_Cr (φ χ F n x) : Cr φ (Cr χ F) n x = -Cr χ (Cr φ F) n x := by
  induction n generalizing F with
  --> x : Fin 0 → Xs  ⊢ Cr φ (Cr χ F) 0 x = -Cr χ (Cr φ F) 0 x
  | zero => simp [Cr]
  --> h : ∀ (F : FF) (x : Fin n → Xs), Cr φ (Cr χ F) n x = -Cr χ (Cr φ F) n x;  x : Fin (n + 1) → Xs
  --> ⊢ Cr φ (Cr χ F) (n + 1) x = -Cr χ (Cr φ F) (n + 1) x
  | succ n h => obtain ⟨y, x, rfl⟩ := ex_cons x; simp only [Cr_cons, sl_Cr, Cr_lin, h]; /-> y : Xs;  x : Fin n → Xs  ⊢ φ y * Cr χ F n x - (χ y * Cr φ F n x + -1 * -Cr χ (Cr φ (sl y F)) n x) = -(χ y * Cr φ F n x - (φ y * Cr χ F n x + -1 * Cr χ (Cr φ (sl y F)) n x)) -/ ring
lemma AS.zero (f) : AS (n := 0) f := fun π x => by simp [Subsingleton.elim π 1, sgn]
lemma AS.sl {F : FF} (h : ∀ n, AS (F n)) (y) : ∀ n, AS (sl y F n)
  | 0 => .zero _
  | n+1 => .adj fun i x => by simp only [Z.sl, ← sw_succ]; /-> ⊢ F (n + 1 + 1) ((y ∷ x) ∘ ⇑(Equiv.swap i.castSucc.succ i.succ.succ)) = -F (n + 1 + 1) (y ∷ x) -/ exact (h _).sw (by simp [Fin.ext_iff]) _
lemma Cr_as (φ) {F : FF} (h : ∀ n, AS (F n)) (n) : AS (Cr φ F n) := by
  induction n generalizing F with
  --> ⊢ AS (Cr φ F 0)
  | zero => exact .zero _
  | succ n ih =>
    --> ih : ∀ {F : FF}, (∀ (n : ℕ), AS (F n)) → AS (Cr φ F n)  ⊢ AS (Cr φ F (n + 1))
    refine .adj fun i x => ?_
    --> i : Fin n;  x : Fin (n + 1) → Xs
    --> ⊢ Cr φ F (n + 1) (x ∘ ⇑(Equiv.swap i.castSucc i.succ)) = -Cr φ F (n + 1) x
    obtain ⟨y, x, rfl⟩ := ex_cons x
    --> y : Xs;  x : Fin n → Xs
    --> ⊢ Cr φ F (n + 1) ((y ∷ x) ∘ ⇑(Equiv.swap i.castSucc i.succ)) = -Cr φ F (n + 1) (y ∷ x)
    rcases n with _ | n; /-> ih : ∀ {F : FF}, (∀ (n : ℕ), AS (F n)) → AS (Cr φ F 0);  i : Fin 0;  x : Fin 0 → Xs  ⊢ Cr φ F (0 + 1) ((y ∷ x) ∘ ⇑(Equiv.swap i.castSucc i.succ)) = -Cr φ F (0 + 1) (y ∷ x) -/ · exact i.elim0
    --> ih : ∀ {F : FF}, (∀ (n : ℕ), AS (F n)) → AS (Cr φ F (n + 1));  i : Fin (n + 1);  x : Fin (n + 1) → Xs
    --> ⊢ Cr φ F (n + 1 + 1) ((y ∷ x) ∘ ⇑(Equiv.swap i.castSucc i.succ)) = -Cr φ F (n + 1 + 1) (y ∷ x)
    cases i using Fin.cases with
    | zero =>
      --> ⊢ Cr φ F (n + 1 + 1) ((y ∷ x) ∘ ⇑(Equiv.swap (Fin.castSucc 0) (Fin.succ 0))) = -Cr φ F (n + 1 + 1) (y ∷ x)
      obtain ⟨z, x, rfl⟩ := ex_cons x
      --> z : Xs;  x : Fin n → Xs  ⊢ Cr φ F (n + 1 + 1) ((y ∷ z ∷ x) ∘ …) = -Cr φ F (n + 1 + 1) (y ∷ z ∷ x)
      have : sl y (sl z F) = fun n x => -1 * sl z (sl y F) n x + 0 * F n x := by ext n x; simp only [sl]; rw [← sw_01, (h _).sw (by simp)]; /-> ih : ∀ {F : FF}, (∀ (n : ℕ), AS (F n)) → AS (Cr φ F (n✝ + 1));  x✝ : Fin n✝ → Xs  ⊢ -F (n + 1 + 1) (y ∷ z ∷ x) = -1 * F (n + 1 + 1) (y ∷ z ∷ x) + 0 * F n x -/ ring
      simp only [Fin.castSucc_zero, Fin.succ_zero_eq_one, sw_01, Cr_cons, this, Cr_lin]; simp only [sl]; /-> ⊢ φ z * F (n + 1) (y ∷ x) - (φ y * F (n + 1) (z ∷ x) - (-1 * Cr φ (sl z (sl y F)) n x + 0 * Cr φ F n x)) = -(φ y * F (n + 1) (z ∷ x) - (φ z * F (n + 1) (y ∷ x) - Cr φ (sl z (sl y F)) n x)) -/ ring
    | succ i =>
      --> i : Fin n
      --> ⊢ Cr φ F (n + 1 + 1) ((y ∷ x) ∘ ⇑(Equiv.swap i.succ.castSucc i.succ.succ)) = -Cr φ F (n + 1 + 1) (y ∷ x)
      have k := (Fin.castSucc_lt_succ (i := i)).ne
      --> k : i.castSucc ≠ i.succ
      rw [← Fin.succ_castSucc, sw_succ, Cr_cons, Cr_cons, (h _).sw k, (ih (AS.sl h y)).sw k]; /-> ⊢ φ y * -F (n + 1) x - -Cr φ (sl y F) (n + 1) x = -(φ y * F (n + 1) x - Cr φ (sl y F) (n + 1) x) -/ ring
lemma cyc {n} (i : Fin (n+1)) (x : Fin (n+1) → Xs) : x ∘ i.cycleRange.symm = x i ∷ fun j => x (i.succAbove j) := by funext k; /-> k : Fin (n + 1)  ⊢ (x ∘ ⇑(Equiv.symm i.cycleRange)) k = (x i ∷ fun j => x (i.succAbove j)) k -/ cases k using Fin.cases <;> simp
lemma dec_ht {n} {φ : Xs → ℂ} {f : (Fin n → Xs) → ℂ} (h : Dec φ) (k : Dec f) : Dec fun x : Fin (n+1) → Xs => φ (x 0) * f fun j => x j.succ :=
  (h.ten k).comp (u := fun x : Fin (n+1) → Xs => (x 0, fun j : Fin n => x j.succ)) (by fun_prop) 1 fun x => by rw [one_mul, wt_pi, Fin.prod_univ_succ]; /-> ⊢ wt (x 0) * ∏ i, wt (x i.succ) ≤ wt (x 0, fun j => x j.succ) -/ rfl
def Good : Submodule ℝ FF where
  carrier := {F | (∀ n, Dec (F n)) ∧ (∀ n, AS (F n)) ∧ ∃ N, ∀ n ≥ N, F n = 0}
  zero_mem' := ⟨fun _ => .zero, by simp [AS], 0, by simp⟩
  add_mem' := fun ⟨a, b, N, c⟩ ⟨d, e, M, f⟩ => ⟨fun n => (a n).add (d n), fun n π x => by simp [b n π x, e n π x, mul_add], N + M, fun n h => by simp [c n (by omega), f n (by omega)]⟩
  smul_mem' := fun r _ ⟨a, b, N, c⟩ => ⟨fun n => (a n).cmul r, fun n π x => by simp [b n π x, mul_left_comm], N, fun n h => by simp [c n h]⟩
def Fk := ↥Good
instance : AddCommGroup Fk := inferInstanceAs (AddCommGroup Good)
instance : Module ℝ Fk := inferInstanceAs (Module ℝ Good)
def Fk.f (F : Fk) : FF := Subtype.val F
lemma Fk.d (F : Fk) (n) : Dec (F.f n) := (Subtype.prop F).1 n
lemma Fk.as (F : Fk) (n) : AS (F.f n) := (Subtype.prop F).2.1 n
lemma Fk.fin (F : Fk) : ∃ N, ∀ n ≥ N, F.f n = 0 := (Subtype.prop F).2.2
lemma Fk.ext {F G : Fk} (h : ∀ n x, F.f n x = G.f n x) : F = G := Subtype.ext (funext₂ h)
@[simp] lemma Fk.add (F G : Fk) (n x) : (F + G).f n x = F.f n x + G.f n x := rfl
@[simp] lemma Fk.sub (F G : Fk) (n x) : (F - G).f n x = F.f n x - G.f n x := rfl
@[simp] lemma Fk.zero (n x) : (0 : Fk).f n x = 0 := rfl
@[simp] lemma Fk.smul (r : ℝ) (G : Fk) (n x) : (r • G).f n x = r * G.f n x := rfl
@[simp] lemma Fk.sum {ι : Type} (s : Finset ι) (G : ι → Fk) (n x) : (∑ i ∈ s, G i).f n x = ∑ i ∈ s, (G i).f n x := by classical induction s using Finset.induction <;> simp [*]
def inn (F G : Fk) (n : ℕ) := (∫ x, conj (F.f n x) * G.f n x).re
lemma inn_hi (F G : Fk) (n) : HI volume (fun x => (conj (F.f n x) * G.f n x).re) (inn F G n) := ((F.d n).cj.mul (G.d n)).hi.re
lemma inn_s (F G : Fk) : Summable fun n => inn F G n / n.factorial := by
  obtain ⟨N, h⟩ := F.fin; /-> N : ℕ;  h : ∀ n ≥ N, F.f n = 0 -/ exact summable_of_ne_finset_zero (s := range N) fun n k => by simp [inn, h n (by simpa using k)]
@[reducible] def core : PreInnerProductSpace.Core ℝ Fk where
  inner F G := ∑' n, inn F G n / n.factorial
  conj_inner_symm F G := tsum_congr fun n => by rw [(inn_hi F G n).eq (inn_hi G F n) fun x => by simp [mul_comm]]
  re_inner_nonneg F := tsum_nonneg (α := ℝ) fun n => div_nonneg ((inn_hi F F n).nn fun x => by simp [← sq]; positivity) (by positivity)
  add_left F G K := by
    --> ⊢ ∑' (n : ℕ), inn (F + G) K n / ↑n.factorial = ∑' (n : ℕ), inn F K n / ↑n.factorial + ∑' (n : ℕ), inn G K n / ↑n.factorial
    rw [← (inn_s _ _).tsum_add (inn_s _ _)]; /-> ⊢ ∑' (n : ℕ), inn (F + G) K n / ↑n.factorial = ∑' (b : ℕ), (inn F K b / ↑b.factorial + inn G K b / ↑b.factorial) -/ exact tsum_congr fun n => by rw [← add_div, (inn_hi (F + G) K n).eq ((inn_hi F K n).add (inn_hi G K n)) fun x => by simp; /-> n : ℕ;  x : Fin n → Xs  ⊢ ((F.f n x).re + (G.f n x).re) * (K.f n x).re - (-(F.f n x).im + -(G.f n x).im) * (K.f n x).im = (F.f n x).re * (K.f n x).re + (F.f n x).im * (K.f n x).im + ((G.f n x).re * (K.f n x).re + (G.f n x).im * (K.f n x).im) -/ ring]
  smul_left F G r := by
    --> ⊢ ∑' (n : ℕ), inn (r • F) G n / ↑n.factorial = (starRingEnd ℝ) r * ∑' (n : ℕ), inn F G n / ↑n.factorial
    rw [← tsum_mul_left]; /-> ⊢ ∑' (n : ℕ), inn (r • F) G n / ↑n.factorial = ∑' (x : ℕ), (starRingEnd ℝ) r * (inn F G x / ↑x.factorial) -/ exact tsum_congr fun n => by rw [(inn_hi (r • F) G n).eq ((inn_hi F G n).cmul r) fun x => by simp; ring]; /-> n : ℕ  ⊢ r * inn F G n / ↑n.factorial = (starRingEnd ℝ) r * (inn F G n / ↑n.factorial) -/ simp [mul_div_assoc]
instance : SeminormedAddCommGroup Fk := @InnerProductSpace.Core.toSeminormedAddCommGroup ℝ Fk _ _ _ core
instance : InnerProductSpace ℝ Fk := InnerProductSpace.ofCore core
lemma Fk.inner (F G : Fk) : inner ℝ F G = ∑' n, inn F G n / n.factorial := rfl
section
variable {φ χ : Xs → ℂ} (h : Dec φ) (k : Dec χ)
include h
lemma tmp_hd (n) : Tmp fun x : Fin (n+1) → Xs => conj (φ (x 0)) := by
  obtain ⟨C, b⟩ := h.b 0; /-> C : ℝ;  b : ∀ (x : Xs), wt x ^ 0 * ‖φ x‖ ≤ C -/ exact .bdd (h.cj.c.comp (continuous_apply 0)) C fun x => by simpa using b (x 0)
lemma An_hi (F : Fk) (n x) : HI volume (fun y => conj (φ y) * F.f (n+1) (y ∷ x)) (An φ F.f n x) := (h.cj.mul ((F.d _).hd x)).hi
def AN : Fk →ₗ[ℝ] Fk where
  toFun F := ⟨An φ F.f, fun n => ((F.d (n+1)).tmul (tmp_hd h n)).cons.marg, fun n π x => (An_hi h F n _).eq ((An_hi h F n x).cmul _) fun y => by
      --> ⊢ (starRingEnd ℂ) (φ y) * F.f (n + 1) (y ∷ x ∘ ⇑π) = sgn π * ((starRingEnd ℂ) (φ y) * F.f (n + 1) (y ∷ x))
      have := AS.sl F.as y n π x; unfold sl at this; rw [this]; /-> this : F.f (n + 1) (y ∷ x ∘ ⇑π) = sgn π * F.f (n + 1) (y ∷ x)  ⊢ (starRingEnd ℂ) (φ y) * (sgn π * F.f (n + 1) (y ∷ x)) = sgn π * ((starRingEnd ℂ) (φ y) * F.f (n + 1) (y ∷ x)) -/ ring,
    F.fin.imp fun N a n b => by ext x; /-> x : Fin n → Xs  ⊢ An φ F.f n x = 0 x -/ simp [An, a (n+1) (by omega)]⟩
  map_add' F G := Fk.ext fun n x => (An_hi h (F + G) n x).eq ((An_hi h F n x).add (An_hi h G n x)) fun y => by simp [mul_add]
  map_smul' r F := Fk.ext fun n x => (An_hi h (r • F) n x).eq ((An_hi h F n x).cmul r) fun y => by simp [mul_left_comm]
def CR : Fk →ₗ[ℝ] Fk where
  toFun F := ⟨Cr φ F.f, fun n => by
    --> ⊢ Dec (Cr φ F.f n)
    rcases n with _ | n; /-> ⊢ Dec (Cr φ F.f 0) -/ · exact Dec.zero
    --> ⊢ Dec (Cr φ F.f (n + 1))
    exact Dec.sum _ fun i _ => Dec.cmul (by simpa using (dec_ht h (F.d n)).perm i.cycleRange.symm) _, Cr_as φ F.as, by
    --> ⊢ ∃ N, ∀ n ≥ N, Cr φ F.f n = 0
    obtain ⟨N, a⟩ := F.fin; refine ⟨N + 1, fun n b => ?_⟩
    --> N : ℕ;  a : ∀ n ≥ N, F.f n = 0;  n : ℕ;  b : n ≥ N + 1
    rcases n with _ | n; /-> b : 0 ≥ N + 1  ⊢ Cr φ F.f 0 = 0 -/ · rfl
    --> b : n + 1 ≥ N + 1  ⊢ Cr φ F.f (n + 1) = 0
    ext x; /-> x : Fin (n + 1) → Xs  ⊢ Cr φ F.f (n + 1) x = 0 x -/ simp [Cr, a n (by omega)]⟩
  map_add' F G := Fk.ext fun n x => by have := Cr_lin φ 1 1 F.f G.f n x; simp only [one_mul] at this; /-> this : Cr φ (fun n x => F.f n x + G.f n x) n x = Cr φ F.f n x + Cr φ G.f n x  ⊢ Fk.f ⟨Cr φ (F + G).f, ⋯⟩ n x = (⟨Cr φ F.f, ⋯⟩ + ⟨Cr φ G.f, ⋯⟩).f n x -/ exact this
  map_smul' r F := Fk.ext fun n x => by have := Cr_lin φ r 0 F.f F.f n x; simp only [zero_mul, add_zero] at this; /-> this : Cr φ (fun n x => ↑r * F.f n x) n x = ↑r * Cr φ F.f n x  ⊢ Fk.f ⟨Cr φ (r • F).f, ⋯⟩ n x = ((RingHom.id ℝ) r • ⟨Cr φ F.f, ⋯⟩).f n x -/ exact this
lemma AN_f (F) : (AN h F).f = An φ F.f := rfl
lemma CR_f (F) : (CR h F).f = Cr φ F.f := rfl
lemma AN_CR {r : ℝ} (e : ∫ y, conj (φ y) * χ y = r) (F) : AN h (CR k F) = r • F - CR k (AN h F) := Fk.ext fun n x => by
  --> ⊢ ((AN h) ((CR k) F)).f n x = (r • F - (CR k) ((AN h) F)).f n x
  have : HI volume (fun y => conj (φ y) * Cr χ (sl y F.f) n x) (Cr χ (An φ F.f) n x) := by
    rcases n with _ | n
    --> x : Fin 0 → Xs
    --> ⊢ HI volume (fun y => (starRingEnd ℂ) (φ y) * Cr χ (sl y F.f) 0 x) (Cr χ (An φ F.f) 0 x)
    · simpa [Cr] using h.hi.cmul 0
    --> x : Fin (n + 1) → Xs
    --> ⊢ HI volume (fun y => (starRingEnd ℂ) (φ y) * Cr χ (sl y F.f) (n + 1) x) (Cr χ (An φ F.f) (n + 1) x)
    · exact (HI.usum fun i => ((An_hi h F n _).cmul _).cmul _).cg fun y => by simp only [Cr, sl, mul_sum]; congr! 1; /-> y : Xs;  x✝ : Fin (n + 1);  a✝ : x✝ ∈ univ  ⊢ (-1) ^ ↑x✝ * (χ (x x✝) * ((starRingEnd ℂ) (φ y) * F.f (n + 1) (y ∷ fun j => x (x✝.succAbove j)))) = (starRingEnd ℂ) (φ y) * ((-1) ^ ↑x✝ * (χ (x x✝) * F.f (n + 1) (y ∷ fun j => x (x✝.succAbove j)))) -/ ring
  exact (An_hi h (CR k F) n x).eq ((((h.cj.mul k).hi.cmul (F.f n x)).cv (b := r * F.f n x) (by rw [e, mul_comm])).sub this) fun y => by rw [CR_f, Cr_cons]; /-> y : Xs  ⊢ (starRingEnd ℂ) (φ y) * (χ y * F.f n x - Cr χ (sl y F.f) n x) = F.f n x * ((starRingEnd ℂ) (φ y) * χ y) - (starRingEnd ℂ) (φ y) * Cr χ (sl y F.f) n x -/ ring
lemma AN_two (F : Fk) (n x) : Dec (fun p : Xs × Xs => F.f (n+2) (p.1 ∷ p.2 ∷ x)) := (F.d _).comp (continuous_fst.matrixVecCons (continuous_snd.matrixVecCons continuous_const)) 1 fun p => by
  --> ⊢ wt p ≤ 1 * wt (p.1 ∷ p.2 ∷ x)
  rw [wt_cons, wt_cons, one_mul, ← mul_assoc]; /-> ⊢ wt p ≤ wt p.1 * wt p.2 * wt x -/ exact le_mul_of_one_le_right (wt_pos p).le (WS.one_le _)
lemma AN_AN (F) : AN h (AN k F) = -AN k (AN h F) := Fk.ext fun n x => by
  --> ⊢ ((AN h) ((AN k) F)).f n x = (-(AN k) ((AN h) F)).f n x
  change An φ (An χ F.f) n x = -An χ (An φ F.f) n x
  simp only [An, ← integral_const_mul, ← mul_assoc]
  --> ⊢ ∫ (y : Xs) (a : Xs), (starRingEnd ℂ) (φ y) * (starRingEnd ℂ) (χ a) * F.f (n + 1 + 1) (a ∷ y ∷ x) = -∫ (y : Xs) (a : Xs), (starRingEnd ℂ) (χ y) * (starRingEnd ℂ) (φ a) * F.f (n + 1 + 1) (a ∷ y ∷ x)
  rw [integral_integral_swap (f := fun y z => conj (φ y) * conj (χ z) * F.f (n+1+1) (z ∷ y ∷ x))]
  --> ⊢ ∫ (y : Xs), ∫ (x_1 : Xs), (starRingEnd ℂ) (φ x_1) * (starRingEnd ℂ) (χ y) * F.f (n + 1 + 1) (y ∷ x_1 ∷ x) ∂volume ∂volume = …
  · simp only [← integral_neg]; congr! 4; rw [← sw_01, (F.as _).sw (by simp)]; /-> x✝¹ x✝ : Xs  ⊢ (starRingEnd ℂ) (φ x✝) * (starRingEnd ℂ) (χ x✝¹) * -F.f (n + 1 + 1) (x✝ ∷ x✝¹ ∷ x) = -((starRingEnd ℂ) (χ x✝¹) * (starRingEnd ℂ) (φ x✝) * F.f (n + 1 + 1) (x✝ ∷ x✝¹ ∷ x)) -/ ring
  --> ⊢ Integrable (Function.uncurry fun y z => (starRingEnd ℂ) (φ y) * (starRingEnd ℂ) (χ z) * F.f (n + 1 + 1) (z ∷ y ∷ x)) (volume.prod volume)
  · exact ((h.cj.ten k.cj).mul ((AN_two h F n x).comp continuous_swap 1 fun p => by rw [one_mul]; exact (mul_comm _ _).le)).int
lemma CR_CR (F) : CR h (CR k F) = -CR k (CR h F) := Fk.ext (Cr_Cr _ _ _)
lemma CR_adj (F G) : inner ℝ (CR h F) G = inner ℝ F (AN h G) := by
  rw [Fk.inner, (inn_s _ _).tsum_eq_zero_add, show inn (CR h F) G 0 = 0 by simp [inn, CR_f, Cr], zero_div, zero_add]
  --> ⊢ ∑' (b : ℕ), inn ((CR h) F) G (b + 1) / ↑(b + 1).factorial = inner ℝ F ((AN h) G)
  refine tsum_congr fun n => ?_
  --> n : ℕ  ⊢ inn ((CR h) F) G (n + 1) / ↑(n + 1).factorial = inn F ((AN h) G) n / ↑n.factorial
  have d := (dec_ht h (F.d n)).cj.mul (G.d _)
  --> d : Dec fun x => (starRingEnd ℂ) (φ (x 0) * F.f n fun j => x j.succ) * G.f (n + 1) x
  have e := ((HI.usum fun i : Fin (n+1) => (d.perm i.cycleRange.symm).hi.cv ((int_perm (fun x => conj (φ (x 0) * F.f n fun j => x j.succ) * G.f _ x) _).trans d.fub.symm)).cg (g := fun x => conj ((CR h F).f (n+1) x) * G.f _ x) fun x => by
    --> x : Fin (n + 1) → Xs
    --> ⊢ ∑ i, (starRingEnd ℂ) (φ ((x ∘ ⇑(Equiv.symm i.cycleRange)) 0) * F.f n fun j => (x ∘ ⇑(Equiv.symm i.cycleRange)) j.succ) * G.f (n + 1) (x ∘ ⇑(Equiv.symm i.cycleRange)) = (starRingEnd ℂ) (((CR h) F).f (n + 1) x) * G.f (n + 1) x
    simp only [CR_f, Cr, map_sum, sum_mul, G.as _ _ x]; congr! 1; simp [sgn]; ring).e
  --> e : ∫ (x : Fin (n + 1) → Xs), (starRingEnd ℂ) (((CR h) F).f (n + 1) x) * G.f (n + 1) x = ∑ i, ∫ (x : Fin n → Xs) (y : Xs), (starRingEnd ℂ) (φ ((y ∷ x) 0) * F.f n fun j => (y ∷ x) j.succ) * G.f (n + 1) (y ∷ x)
  have : ∀ x, ∫ y, conj (φ y * F.f n x) * G.f (n+1) (y ∷ x) = conj (F.f n x) * (AN h G).f n x := fun x => (((An_hi h G n x).cmul _).cg fun y => by simp; ring).e
  simp only [Matrix.cons_val_zero, Matrix.cons_val_succ, this] at e
  --> e : … = ∑ x, ∫ (x : Fin n → Xs), (starRingEnd ℂ) (F.f n fun j => x j) * ((AN h) G).f n fun j => x j
  rw [inn, e, inn]; simp [Nat.factorial_succ]; /-> ⊢ (↑n + 1) * (∫ (x : Fin n → Xs), (starRingEnd ℂ) (F.f n fun j => x j) * ((AN h) G).f n fun j => x j).re / ((↑n + 1) * ↑n.factorial) = (∫ (x : Fin n → Xs), (starRingEnd ℂ) (F.f n x) * ((AN h) G).f n x).re / ↑n.factorial -/ field_simp
end
def Deg (n : ℕ) : Submodule ℝ Fk where
  carrier := {F | ∀ k ≠ n, ∀ x, F.f k x = 0}
  zero_mem' := by simp
  add_mem' a b k h x := by simp [a k h, b k h]
  smul_mem' r _ a k h x := by simp [a k h]
lemma deg_an {n F φ} (h : Dec φ) (d : F ∈ Deg (n+1)) : AN h F ∈ Deg n := fun k a x => by simp [AN_f, An, d (k+1) (by omega)]
lemma deg_cr {n F φ} (h : Dec φ) (d : F ∈ Deg n) : CR h F ∈ Deg (n+1) := fun k a x => by
  --> ⊢ ((CR h) F).f k x = 0
  rcases k with _ | k; /-> a : 0 ≠ n + 1;  x : Fin 0 → Xs  ⊢ ((CR h) F).f 0 x = 0 -/ · rfl
  --> a : k + 1 ≠ n + 1;  x : Fin (k + 1) → Xs  ⊢ ((CR h) F).f (k + 1) x = 0
  simp [CR_f, Cr, d k (by omega)]
lemma deg_hi {n F} (d : F ∈ Deg n) (G : Fk) : HI volume (fun x => (conj (F.f n x) * G.f n x).re) (n.factorial * inner ℝ F G) := (inn_hi F G n).cv (by
  --> ⊢ inn F G n = ↑n.factorial * inner ℝ F G
  rw [Fk.inner, tsum_eq_single n fun k h => by simp [inn, d k h]]; /-> ⊢ inn F G n = ↑n.factorial * (inn F G n / ↑n.factorial) -/ field_simp)
end Z
end
end PartF
section PartG
open Finset
noncomputable section
namespace Z
notation "⟬" x ", " y "⟭" => inner ℝ x y
def PK {κ : Type} [Fintype κ] (K : κ → κ → ℝ) := ∀ x : κ → ℝ, 0 ≤ ∑ i, ∑ j, x i * K i j * x j
variable {ι κ H : Type} [Fintype κ] [Fintype ι] [DecidableEq ι] [SeminormedAddCommGroup H] [InnerProductSpace ℝ H]
lemma gram_eq (v : κ → H) (x : κ → ℝ) : ⟬∑ i, x i • v i, ∑ i, x i • v i⟭ = ∑ i, ∑ j, x i * ⟬v i, v j⟭ * x j := by
  rw [sum_inner]; simp only [inner_sum, real_inner_smul_left, real_inner_smul_right]; congr! 2; /-> x✝¹ : κ;  a✝¹ : x✝¹ ∈ univ;  x✝ : κ;  a✝ : x✝ ∈ univ  ⊢ x x✝ * (x x✝¹ * ⟬v x✝¹, v x✝⟭) = x x✝¹ * ⟬v x✝¹, v x✝⟭ * x x✝ -/ ring
lemma PK.gram (v : κ → H) : PK fun i j => ⟬v i, v j⟭ := fun x => gram_eq v x ▸ real_inner_self_nonneg
lemma PK.add {A B : κ → κ → ℝ} (a : PK A) (b : PK B) : PK fun i j => A i j + B i j := fun x => by simpa only [mul_add, add_mul, sum_add_distrib] using add_nonneg (a x) (b x)
lemma PK.cg {A B : κ → κ → ℝ} (a : PK A) (b : ∀ i j, A i j = B i j) : PK B := funext₂ b ▸ a
lemma PK.sum {τ : Type} (s : Finset τ) {A : τ → κ → κ → ℝ} (a : ∀ t, PK (A t)) : PK fun i j => ∑ t ∈ s, A t i j := fun x => by
  --> ⊢ 0 ≤ ∑ i, ∑ j, x i * (fun i j => ∑ t ∈ s, A t i j) i j * x j
  simp only [mul_sum, sum_mul]; rw [sum_comm_cycle]; /-> ⊢ 0 ≤ ∑ z ∈ s, ∑ x_1, ∑ y, x x_1 * A z x_1 y * x y -/ exact sum_nonneg fun t _ => a t x
open MatrixOrder in
lemma PK.pair {A B : κ → κ → ℝ} (a : PK A) (s : ∀ i j, A i j = A j i) (b : PK B) : 0 ≤ ∑ i, ∑ j, A i j * B i j := …  -- left out, as it's proved elsewhere
structure CAR (ι H : Type) [DecidableEq ι] [SeminormedAddCommGroup H] [InnerProductSpace ℝ H] where
  a : ι → H →ₗ[ℝ] H
  c : ι → H →ₗ[ℝ] H
  adj : ∀ p u v, ⟬c p u, v⟭ = ⟬u, a p v⟭
  ac : ∀ p q v, a p (c q v) = (if p = q then (1:ℝ) else 0) • v - c q (a p v)
  aa : ∀ p q v, a p (a q v) = -a q (a p v)
  cc : ∀ p q v, c p (c q v) = -c q (c p v)
abbrev kd (p q : ι) : ℝ := if p = q then 1 else 0
lemma kd_s (p q : ι) : kd p q = kd q p := by simp only [kd, eq_comm]
structure RDM (n : ℝ) (γ : ι → ι → ℝ) (Γ : ι → ι → ι → ι → ℝ) : Prop where
  s1 : ∀ p q, γ p q = γ q p
  s2 : ∀ p q r s, Γ p q r s = Γ q p s r
  p1 : PK γ
  h1 : PK fun p q => 2 * kd p q * n - γ p q
  g0 : PK fun x y : Option (ι × ι) => x.elim (y.elim n fun y => γ y.1 y.2) fun x => y.elim (γ x.1 x.2) fun y => kd x.1 y.1 * γ x.2 y.2 + Γ x.2 y.1 x.1 y.2
  g1 : PK fun x y : ι × ι => 3 * (kd x.1 y.1 * γ x.2 y.2) - 2 * Γ x.2 y.1 y.2 x.1 - Γ x.2 y.1 x.1 y.2
  q : PK fun x y : ι × ι => (4 * (kd x.1 y.1 * kd x.2 y.2) - 2 * (kd x.1 y.2 * kd x.2 y.1)) * n - 2 * (kd x.1 y.1 * γ x.2 y.2) - 2 * (kd x.2 y.2 * γ x.1 y.1) + kd x.1 y.2 * γ x.2 y.1 + kd x.2 y.1 * γ x.1 y.2 + Γ x.1 x.2 y.1 y.2
  c : PK fun p q => 17 * γ p q - ∑ r, Γ p r q r
  nn : 0 ≤ 306 * n - 34 * ∑ p, γ p p + ∑ p, ∑ q, Γ p q p q
namespace CAR
section
variable (K : CAR ι H) (v : H)
lemma adj' (p u v) : ⟬u, K.c p v⟭ = ⟬K.a p u, v⟭ := by rw [real_inner_comm, K.adj, real_inner_comm]
def dual : CAR ι H := ⟨K.c, K.a, fun p u v => (K.adj' p u v).symm, fun p q v => by rw [K.ac]; simp only [eq_comm (a := q)]; abel, K.cc, K.aa⟩
def g (p q) := ⟬K.a p v, K.a q v⟭
def G (p q r s) := ⟬K.a q (K.a p v), K.a s (K.a r v)⟭
lemma g_s (p q) : K.g v p q = K.g v q p := real_inner_comm _ _
lemma G_s (p q r s) : K.G v p q r s = K.G v r s p q := real_inner_comm _ _
lemma G_l (p q r s) : K.G v p q r s = -K.G v q p r s := by rw [G, K.aa q, inner_neg_left, G]
lemma G_r (p q r s) : K.G v p q r s = -K.G v p q s r := by rw [G_s, G_l, G_s]
lemma c_c (p q u v) : ⟬K.c p u, K.c q v⟭ = kd p q * ⟬u, v⟭ - ⟬K.a q u, K.a p v⟭ := by rw [K.adj, K.ac, inner_sub_right, real_inner_smul_right, K.adj']
lemma ca_ca (p q r s) : ⟬K.c p (K.a q v), K.c r (K.a s v)⟭ = kd p r * K.g v q s + K.G v q r p s := by rw [c_c, G_r]; /-> ⊢ kd p r * ⟬(K.a q) v, (K.a s) v⟭ - ⟬(K.a r) ((K.a q) v), (K.a p) ((K.a s) v)⟭ = kd p r * K.g v q s + -K.G v q r s p -/ rfl
lemma cc_cc (p q r s) : ⟬K.c q (K.c p v), K.c s (K.c r v)⟭ = (kd p r * kd q s - kd p s * kd q r) * ⟬v, v⟭ - kd p r * K.g v q s - kd q s * K.g v p r + kd p s * K.g v q r + kd q r * K.g v p s + K.G v p q r s := by
  rw [G_s, g_s K v q, g_s K v p, g_s K v q, g_s K v p]
  --> ⊢ … = … - kd p r * K.g v s q - kd q s * K.g v r p + kd p s * K.g v r q + kd q r * K.g v s p + K.G v r s p q
  simp only [c_c, K.ac, inner_sub_left, inner_sub_right, real_inner_smul_left, real_inner_smul_right]
  --> ⊢ kd q s * (kd p r * ⟬v, v⟭ - ⟬(K.a r) v, (K.a p) v⟭) - ((if q = r then 1 else 0) * ((if s = p then 1 else 0) * ⟬v, v⟭) - (if q = r then 1 else 0) * ⟬(K.c p) ((K.a s) v), v⟭ - ((if s = p then 1 else 0) * ⟬v, (K.c r) ((K.a q) v)⟭ - (kd p r * ⟬(K.a s) v, (K.a q) v⟭ - ⟬(K.a r) ((K.a s) v), (K.a p) ((K.a q) v)⟭))) = …
  simp only [K.adj, K.adj', g, G, K.aa r s, K.aa p q, inner_neg_neg, kd, eq_comm (a := s)]; ring
lemma integral (s : Finset ι) (k : ℤ) : 0 ≤ k * (k + 1) * ⟬v, v⟭ - 2 * k * ∑ p ∈ s, K.g v p p + ∑ p ∈ s, ∑ q ∈ s, K.G v p q p q := by
  induction s using Finset.induction generalizing v k with
  --> ⊢ 0 ≤ ↑k * (↑k + 1) * ⟬v, v⟭ - 2 * ↑k * ∑ p ∈ ∅, K.g v p p + ∑ p ∈ ∅, ∑ q ∈ ∅, K.G v p q p q
  | empty => simp only [sum_empty, mul_zero, sub_zero, add_zero]; /-> ⊢ 0 ≤ ↑k * (↑k + 1) * ⟬v, v⟭ -/ exact mul_nonneg (by norm_cast; rcases le_or_gt 0 k with h | h <;> nlinarith) real_inner_self_nonneg
  | insert r s n h =>
    --> r : ι;  n : r ∉ s
    --> h : ∀ (v : H) (k : ℤ), 0 ≤ ↑k * (↑k + 1) * ⟬v, v⟭ - 2 * ↑k * ∑ p ∈ s, K.g v p p + ∑ p ∈ s, ∑ q ∈ s, K.G v p q p q
    --> ⊢ 0 ≤ ↑k * (↑k + 1) * ⟬v, v⟭ - 2 * ↑k * ∑ p ∈ insert r s, K.g v p p + ∑ p ∈ insert r s, ∑ q ∈ insert r s, K.G v p q p q
    have A := h (K.a r v) (k - 1); have B := h (K.c r v) k
    --> A : 0 ≤ ↑(k - 1) * (↑(k - 1) + 1) * ⟬(K.a r) v, (K.a r) v⟭ - 2 * ↑(k - 1) * ∑ p ∈ s, K.g ((K.a r) v) p p + ∑ p ∈ s, ∑ q ∈ s, K.G ((K.a r) v) p q p q
    --> B : 0 ≤ ↑k * (↑k + 1) * ⟬(K.c r) v, (K.c r) v⟭ - 2 * ↑k * ∑ p ∈ s, K.g ((K.c r) v) p p + ∑ p ∈ s, ∑ q ∈ s, K.G ((K.c r) v) p q p q
    have z : ∀ p ∈ s, ∀ v, K.a p (K.c r v) = -K.c r (K.a p v) := fun p m v => by simp [K.ac, show p ≠ r by grind]
    have e1 : ∀ p ∈ s, K.g (K.c r v) p p = K.g v p p - K.g (K.a r v) p p := fun p m => by simp only [g, z p m, inner_neg_neg, c_c, K.aa r p]; /-> p : ι;  m : p ∈ s  ⊢ kd r r * ⟬(K.a p) v, (K.a p) v⟭ - ⟬(K.a p) ((K.a r) v), (K.a p) ((K.a r) v)⟭ = ⟬(K.a p) v, (K.a p) v⟭ - ⟬(K.a p) ((K.a r) v), (K.a p) ((K.a r) v)⟭ -/ simp
    have e2 : ∑ p ∈ s, ∑ q ∈ s, K.G (K.c r v) p q p q = ∑ p ∈ s, ∑ q ∈ s, (K.G v p q p q - K.G (K.a r v) p q p q) := sum_congr rfl fun p m => sum_congr rfl fun q l => by
      --> p : ι;  m : p ∈ s;  q : ι;  l : q ∈ s
      --> ⊢ K.G ((K.c r) v) p q p q = K.G v p q p q - K.G ((K.a r) v) p q p q
      simp only [G, z p m, z q l, map_neg, inner_neg_neg, c_c, K.aa r p, K.aa r q]; /-> ⊢ kd r r * ⟬(K.a q) ((K.a p) v), (K.a q) ((K.a p) v)⟭ - ⟬(K.a q) ((K.a p) ((K.a r) v)), (K.a q) ((K.a p) ((K.a r) v))⟭ = ⟬(K.a q) ((K.a p) v), (K.a q) ((K.a p) v)⟭ - ⟬(K.a q) ((K.a p) ((K.a r) v)), (K.a q) ((K.a p) ((K.a r) v))⟭ -/ simp
    have e3 : K.G v r r r r = 0 := by linarith [K.G_l v r r r r]
    have e4 : ∀ p, K.G v r p r p = K.g (K.a r v) p p := fun _ => rfl
    have e5 : ∀ p, K.G v p r p r = K.g (K.a r v) p p := fun p => by rw [G_l, G_r, neg_neg, e4]
    rw [sum_congr rfl e1, e2, c_c, kd, if_pos rfl] at B
    --> B : 0 ≤ ↑k * (↑k + 1) * (1 * ⟬v, v⟭ - ⟬(K.a r) v, (K.a r) v⟭) - 2 * ↑k * ∑ x ∈ s, (K.g v x x - K.g ((K.a r) v) x x) + ∑ p ∈ s, ∑ q ∈ s, (K.G v p q p q - K.G ((K.a r) v) p q p q)
    simp only [sum_insert n]; rw [e3, g]
    --> ⊢ 0 ≤ ↑k * (↑k + 1) * ⟬v, v⟭ - 2 * ↑k * (⟬(K.a r) v, (K.a r) v⟭ + ∑ p ∈ s, K.g v p p) + (0 + ∑ q ∈ s, K.G v r q r q + ∑ x ∈ s, (K.G v x r x r + ∑ q ∈ s, K.G v x q x q))
    simp only [sum_add_distrib, sum_sub_distrib, e4, e5] at B ⊢; push_cast at A; /-> B : 0 ≤ … - 2 * ↑k * (∑ x ∈ s, K.g v x x - ∑ x ∈ s, K.g ((K.a r) v) x x) + (∑ x ∈ s, ∑ x_1 ∈ s, K.G v x x_1 x x_1 - ∑ x ∈ s, ∑ x_1 ∈ s, K.G ((K.a r) v) x x_1 x x_1);  A : 0 ≤ (↑k - 1) * (↑k - 1 + 1) * ⟬(K.a r) v, (K.a r) v⟭ - 2 * (↑k - 1) * ∑ p ∈ s, K.g ((K.a r) v) p p + …  ⊢ 0 ≤ … + (0 + ∑ x ∈ s, K.g ((K.a r) v) x x + (∑ x ∈ s, K.g ((K.a r) v) x x + ∑ x ∈ s, ∑ q ∈ s, K.G v x q x q)) -/ linarith
def Nm (w : ι → ℝ) (k : ℝ) (v : H) := ∑ p, w p • K.c p (K.a p v) = k • v
variable {K v} {w : ι → ℝ} {k l : ℝ} {u : H}
lemma Nm.a (h : K.Nm w k v) (q) : K.Nm w (k - w q) (K.a q v) := by
  have := congrArg (K.a q) h
  --> this : (K.a q) (∑ p, w p • (K.c p) ((K.a p) v)) = (K.a q) (k • v)
  simp [K.ac, K.aa q, sum_add_distrib] at this
  --> this : w q • (K.a q) v + ∑ x, w x • (K.c x) ((K.a x) ((K.a q) v)) = k • (K.a q) v
  rw [Nm, sub_smul, ← this]; /-> ⊢ ∑ p, w p • (K.c p) ((K.a p) ((K.a q) v)) = w q • (K.a q) v + ∑ x, w x • (K.c x) ((K.a x) ((K.a q) v)) - w q • (K.a q) v -/ simp
lemma Nm.c (h : K.Nm w k v) (q) : K.Nm w (k + w q) (K.c q v) := by
  have := congrArg (K.c q) h
  --> this : (K.c q) (∑ p, w p • (K.c p) ((K.a p) v)) = (K.c q) (k • v)
  simp [K.cc q] at this
  --> this : -∑ x, w x • (K.c x) ((K.c q) ((K.a x) v)) = k • (K.c q) v
  rw [Nm, add_smul, ← this]; simp only [K.ac, map_sub, map_smul]; simp [smul_sub]; /-> ⊢ w q • (K.c q) v - ∑ x, w x • (K.c x) ((K.c q) ((K.a x) v)) = -∑ x, w x • (K.c x) ((K.c q) ((K.a x) v)) + w q • (K.c q) v -/ abel
lemma Nm.inn (h : K.Nm w k v) (u) : k * ⟬u, v⟭ = ∑ p, w p * ⟬K.a p u, K.a p v⟭ := by
  rw [← real_inner_smul_right, ← h]; /-> ⊢ ⟬u, ∑ p, w p • (K.c p) ((K.a p) v)⟭ = ∑ p, w p * ⟬(K.a p) u, (K.a p) v⟭ -/ simp only [inner_sum, real_inner_smul_right, K.adj']
lemma Nm.orth (a : K.Nm w l u) (h : K.Nm w k v) (n : k ≠ l) : ⟬u, v⟭ = 0 := by
  have x := h.inn u; have y := a.inn v
  --> x : k * ⟬u, v⟭ = ∑ p, w p * ⟬(K.a p) u, (K.a p) v⟭
  --> y : l * ⟬v, u⟭ = ∑ p, w p * ⟬(K.a p) v, (K.a p) u⟭
  simp only [real_inner_comm u v, real_inner_comm (K.a _ u) (K.a _ v)] at y
  --> y : l * ⟬u, v⟭ = ∑ x, w x * ⟬(K.a x) u, (K.a x) v⟭
  exact (mul_eq_mul_right_iff.1 (x.trans y.symm)).resolve_left n
lemma Nm.sum {v : κ → H} (h : ∀ i, K.Nm w k (v i)) : K.Nm w k (∑ i, v i) := by
  simp only [Nm, map_sum, smul_sum]; rw [sum_comm]; /-> ⊢ ∑ y, ∑ x, w x • (K.c x) ((K.a x) (v y)) = ∑ x, k • v x -/ exact sum_congr rfl fun i _ => h i
lemma Nm.smul (h : K.Nm w k v) (r : ℝ) : K.Nm w k (r • v) := by
  simp only [Nm, map_smul, smul_comm _ r, ← smul_sum]; /-> ⊢ r • ∑ x, w x • (K.c x) ((K.a x) v) = r • k • v -/ rw [h]
end
section
variable (K : CAR (ι × Bool) H) (v : H)
def γ (p q) := ∑ σ, K.g v (p, σ) (q, σ)
def Γ (p q r s) := ∑ σ, ∑ τ, K.G v (p, σ) (q, τ) (r, σ) (s, τ)
lemma rdm (B : ∀ σ (x : ι → ℝ), ∑ r, K.g (∑ p, x p • K.a (p, σ) v) r r ≤ 17 * ⟬∑ p, x p • K.a (p, σ) v, ∑ p, x p • K.a (p, σ) v⟭) : RDM ⟬v, v⟭ (K.γ v) (K.Γ v) := by
  have k : ∀ (p q : ι) (σ τ : Bool), kd (p, σ) (q, τ) = if σ = τ then kd p q else 0 := by intro p q σ τ; /-> p q : ι;  σ τ : Bool -/ by_cases h : σ = τ <;> simp [kd, h]
  constructor
  --> ⊢ ∀ (p q : ι), K.γ v p q = K.γ v q p
  · intro p q; /-> p q : ι -/ exact sum_congr rfl fun _ _ => K.g_s ..
  --> ⊢ ∀ (p q r s : ι), K.Γ v p q r s = K.Γ v q p s r
  · intro p q r s; rw [Γ, sum_comm, Γ]; congr! 2; /-> p q r s : ι;  x✝¹ : Bool;  a✝¹ : x✝¹ ∈ univ;  x✝ : Bool;  a✝ : x✝ ∈ univ  ⊢ K.G v (p, x✝) (q, x✝¹) (r, x✝) (s, x✝¹) = K.G v (q, x✝¹) (p, x✝) (s, x✝¹) (r, x✝) -/ rw [G_l, G_r, neg_neg]
  --> ⊢ PK (K.γ v)
  · exact .sum _ fun σ => .gram _
  --> ⊢ PK fun p q => 2 * kd p q * ⟬v, v⟭ - K.γ v p q
  · refine (PK.sum univ fun σ => .gram fun p => K.c (p, σ) v).cg fun p q => ?_
    --> p q : ι  ⊢ ∑ t, ⟬(K.c (p, t)) v, (K.c (q, t)) v⟭ = 2 * kd p q * ⟬v, v⟭ - K.γ v p q
    simp only [c_c, k, if_true, Fintype.sum_bool, γ, K.g_s v (p, _)]; unfold g; /-> ⊢ kd p q * ⟬v, v⟭ - ⟬(K.a (q, true)) v, (K.a (p, true)) v⟭ + (kd p q * ⟬v, v⟭ - ⟬(K.a (q, false)) v, (K.a (p, false)) v⟭) = 2 * kd p q * ⟬v, v⟭ - (⟬(K.a (q, true)) v, (K.a (p, true)) v⟭ + ⟬(K.a (q, false)) v, (K.a (p, false)) v⟭) -/ ring
  --> ⊢ PK fun x y => x.elim (y.elim ⟬v, v⟭ fun y => K.γ v y.1 y.2) fun x => y.elim (K.γ v x.1 x.2) fun y => kd x.1 y.1 * K.γ v x.2 y.2 + K.Γ v x.2 y.1 x.1 y.2
  · refine (PK.gram fun x : Option (ι × ι) => x.elim v fun x => ∑ σ, K.c (x.1, σ) (K.a (x.2, σ) v)).cg ?_
    --> ⊢ ∀ (i j : Option (ι × ι)), ⟬i.elim v fun x => ∑ σ, (K.c (x.1, σ)) ((K.a (x.2, σ)) v), j.elim v fun x => ∑ σ, (K.c (x.1, σ)) ((K.a (x.2, σ)) v)⟭ = i.elim (j.elim ⟬v, v⟭ fun y => K.γ v y.1 y.2) fun x => j.elim (K.γ v x.1 x.2) …
    rintro (_ | x) (_ | y) <;> simp only [Option.elim, sum_inner, inner_sum, ca_ca]
    --> y : ι × ι  ⊢ ∑ i, ⟬v, (K.c (y.1, i)) ((K.a (y.2, i)) v)⟭ = K.γ v y.1 y.2
    · simp only [K.adj', γ, g]
    --> x : ι × ι  ⊢ ∑ i, ⟬(K.c (x.1, i)) ((K.a (x.2, i)) v), v⟭ = K.γ v x.1 x.2
    · simp only [K.adj, γ, g, real_inner_comm]
    --> x y : ι × ι
    --> ⊢ ∑ x_1, ∑ x_2, (kd (x.1, x_2) (y.1, x_1) * K.g v (x.2, x_2) (y.2, x_1) + K.G v (x.2, x_2) (y.1, x_1) (x.1, x_2) (y.2, x_1)) = …
    · simp only [Fintype.sum_bool, k, γ, Γ, reduceCtorEq, if_true, if_false]; ring
  --> ⊢ PK fun x y => 3 * (kd x.1 y.1 * K.γ v x.2 y.2) - 2 * K.Γ v x.2 y.1 y.2 x.1 - K.Γ v x.2 y.1 x.1 y.2
  · let e := fun σ τ (x : ι × ι) => K.c (x.1, σ) (K.a (x.2, τ) v)
    have := (PK.gram (e true false)).add (.gram (e false true))
    --> this : PK fun i j => ⟬e true false i, e true false j⟭ + ⟬e false true i, e false true j⟭
    refine ((this.add this).add (.gram fun x => e true true x - e false false x)).cg fun x y => ?_
    --> x y : ι × ι
    --> ⊢ ⟬e true false x, e true false y⟭ + ⟬e false true x, e false true y⟭ + (⟬e true false x, e true false y⟭ + ⟬e false true x, e false true y⟭) + ⟬e true true x - e false false x, e true true y - e false false y⟭ = …
    simp only [e, inner_sub_left, inner_sub_right, ca_ca, Fintype.sum_bool, k, γ, Γ, reduceCtorEq, if_true, if_false, K.G_r v _ _ (y.2, _) (x.1, _)]; ring
  --> ⊢ PK fun x y => (4 * (kd x.1 y.1 * kd x.2 y.2) - 2 * (kd x.1 y.2 * kd x.2 y.1)) * ⟬v, v⟭ - 2 * (kd x.1 y.1 * K.γ v x.2 y.2) - 2 * (kd x.2 y.2 * K.γ v x.1 y.1) + kd x.1 y.2 * K.γ v x.2 y.1 + kd x.2 y.1 * K.γ v x.1 y.2 + K.Γ v x.1 x.2 y.1 y.2
  · refine (PK.sum univ fun σ => PK.sum univ fun τ => .gram fun x : ι × ι => K.c (x.2, τ) (K.c (x.1, σ) v)).cg fun x y => ?_
    --> x y : ι × ι
    --> ⊢ ∑ t, ∑ t_1, ⟬(K.c (x.2, t_1)) ((K.c (x.1, t)) v), (K.c (y.2, t_1)) ((K.c (y.1, t)) v)⟭ = …
    simp only [cc_cc, Fintype.sum_bool, k, γ, Γ, reduceCtorEq, if_true, if_false]; ring
  --> ⊢ PK fun p q => 17 * K.γ v p q - ∑ r, K.Γ v p r q r
  · refine (PK.sum (A := fun σ p q => 17 * K.g v (p, σ) (q, σ) - ∑ r, K.G v (p, σ) r (q, σ) r) univ fun σ x => ?_).cg fun p q => ?_
    --> σ : Bool;  x : ι → ℝ
    --> ⊢ 0 ≤ ∑ i, ∑ j, x i * (fun p q => 17 * K.g v (p, σ) (q, σ) - ∑ r, K.G v (p, σ) r (q, σ) r) i j * x j
    · refine (sub_nonneg.2 (B σ x)).trans_eq ?_
      --> ⊢ 17 * ⟬∑ p, x p • (K.a (p, σ)) v, ∑ p, x p • (K.a (p, σ)) v⟭ - ∑ r, K.g (∑ p, x p • (K.a (p, σ)) v) r r = …
      simp only [g, G, map_sum, map_smul, gram_eq, mul_sub, sub_mul, sum_sub_distrib, mul_sum, sum_mul]; congr 1
      --> ⊢ ∑ x_1, ∑ i, 17 * (x x_1 * ⟬(K.a (x_1, σ)) v, (K.a (i, σ)) v⟭ * x i) = ∑ x_1, ∑ x_2, x x_1 * (17 * ⟬(K.a (x_1, σ)) v, (K.a (x_2, σ)) v⟭) * x x_2
      · congr! 2; /-> x✝¹ : ι;  a✝¹ : x✝¹ ∈ univ;  x✝ : ι;  a✝ : x✝ ∈ univ  ⊢ 17 * (x x✝¹ * ⟬(K.a (x✝¹, σ)) v, (K.a (x✝, σ)) v⟭ * x x✝) = x x✝¹ * (17 * ⟬(K.a (x✝¹, σ)) v, (K.a (x✝, σ)) v⟭) * x x✝ -/ ring
      --> ⊢ ∑ r, ∑ i, ∑ j, x i * ⟬(K.a r) ((K.a (i, σ)) v), (K.a r) ((K.a (j, σ)) v)⟭ * x j = ∑ x_1, ∑ x_2, ∑ i, x x_1 * ⟬(K.a i) ((K.a (x_1, σ)) v), (K.a i) ((K.a (x_2, σ)) v)⟭ * x x_2
      · exact sum_comm_cycle.symm
    --> p q : ι
    --> ⊢ ∑ t, (17 * K.g v (p, t) (q, t) - ∑ r, K.G v (p, t) r (q, t) r) = 17 * K.γ v p q - ∑ r, K.Γ v p r q r
    · simp only [γ, Γ, Fintype.sum_prod_type, Fintype.sum_bool, sum_add_distrib]; ring
  --> ⊢ 0 ≤ 306 * ⟬v, v⟭ - 34 * ∑ p, K.γ v p p + ∑ p, ∑ q, K.Γ v p q p q
  · refine (K.integral v univ 17).trans_eq ?_
    --> ⊢ ↑17 * (↑17 + 1) * ⟬v, v⟭ - 2 * ↑17 * ∑ p, K.g v p p + ∑ p, ∑ q, K.G v p q p q = …
    simp only [γ, Γ, Fintype.sum_prod_type, Fintype.sum_bool, sum_add_distrib]; push_cast; ring
def S (σ τ : Bool) : H →ₗ[ℝ] H := ∑ p, K.c (p, σ) ∘ₗ K.a (p, τ)
lemma S_c (σ τ p ρ) : K.S σ τ (K.c (p, ρ) v) = K.c (p, ρ) (K.S σ τ v) + kd τ ρ • K.c (p, σ) v := by
  simp only [S, LinearMap.sum_apply, LinearMap.comp_apply, K.ac, map_sub, map_smul, map_sum]
  --> ⊢ ∑ x, ((if (x, τ) = (p, ρ) then 1 else 0) • (K.c (x, σ)) v - (K.c (x, σ)) ((K.c (p, ρ)) ((K.a (x, τ)) v))) = ∑ x, (K.c (p, ρ)) ((K.c (x, σ)) ((K.a (x, τ)) v)) + kd τ ρ • (K.c (p, σ)) v
  conv_rhs => simp only [K.cc (p, ρ)]
  --> ⊢ … = ∑ x, -(K.c (x, σ)) ((K.c (p, ρ)) ((K.a (x, τ)) v)) + kd τ ρ • (K.c (p, σ)) v
  by_cases h : τ = ρ <;> simp [h]; /-> h : τ = ρ  ⊢ (K.c (p, σ)) v - ∑ x, (K.c (x, σ)) ((K.c (p, ρ)) ((K.a (x, ρ)) v)) = -∑ x, (K.c (x, σ)) ((K.c (p, ρ)) ((K.a (x, ρ)) v)) + (K.c (p, σ)) v -/ abel
lemma S_a (σ τ p ρ) : K.S σ τ (K.a (p, ρ) v) = K.a (p, ρ) (K.S σ τ v) - kd ρ σ • K.a (p, τ) v := by
  simp only [S, LinearMap.sum_apply, LinearMap.comp_apply, K.ac, map_sum, K.aa (p, ρ)]
  --> ⊢ ∑ x, (K.c (x, σ)) ((K.a (x, τ)) ((K.a (p, ρ)) v)) = ∑ x, ((if (p, ρ) = (x, σ) then 1 else 0) • (K.a (x, τ)) v - (K.c (x, σ)) (-(K.a (x, τ)) ((K.a (p, ρ)) v))) - kd ρ σ • (K.a (p, τ)) v
  by_cases h : ρ = σ <;> simp [h, sum_add_distrib]
def Sing (k : ℝ) : Submodule ℝ H := ⨅ σ, ⨅ τ, Module.End.eigenspace (K.S σ τ) (k * kd σ τ)
lemma mem_Sing (k) : v ∈ K.Sing k ↔ ∀ σ τ, K.S σ τ v = (k * kd σ τ) • v := by simp only [Sing, Submodule.mem_iInf, Module.End.mem_eigenspace_iff]
lemma Sing_E {k} (h : v ∈ K.Sing k) (p q) : ∑ σ, K.c (p, σ) (K.a (q, σ) v) ∈ K.Sing k := by
  rw [mem_Sing] at *; intro σ τ; simp only [map_sum, S_c, S_a, h]; /-> h : ∀ (σ τ : Bool), (K.S σ τ) v = (k * kd σ τ) • v;  σ τ : Bool  ⊢ ∑ x, ((K.c (p, x)) ((K.a (q, x)) ((k * kd σ τ) • v) - kd x σ • (K.a (q, τ)) v) + kd τ x • (K.c (p, σ)) ((K.a (q, x)) v)) = (k * kd σ τ) • ∑ σ, (K.c (p, σ)) ((K.a (q, σ)) v) -/ cases σ <;> cases τ <;> simp [kd] <;> module
lemma Sing_P {k} (h : v ∈ K.Sing k) (p) : K.c (p, true) (K.c (p, false) v) ∈ K.Sing (k + 1) := by
  rw [mem_Sing] at *; intro σ τ; simp only [S_c, h]
  --> h : ∀ (σ τ : Bool), (K.S σ τ) v = (k * kd σ τ) • v;  σ τ : Bool
  --> ⊢ (K.c (p, true)) ((K.c (p, false)) ((k * kd σ τ) • v) + kd τ false • (K.c (p, σ)) v) + kd τ true • (K.c (p, σ)) ((K.c (p, false)) v) = ((k + 1) * kd σ τ) • …
  have z : ∀ p, K.c p (K.c p v) = 0 := fun p => by linear_combination (norm := module) (1/2:ℝ) • K.cc p p v
  cases σ <;> cases τ <;> simp [kd, z] <;> module
lemma slater (P : ℕ → H → Prop) (p0 : P 0 v) (ps : ∀ n v p, P n v → P (n+1) (K.c p v)) (n : ⟬v, v⟭ = 1) (z : ∀ p, K.a p v = 0) (s : Finset ι) :
    ∃ u, P (2 * #s) u ∧ ⟬u, u⟭ = 1 ∧ u ∈ K.Sing #s ∧ (∀ p ∉ s, ∀ σ, K.a (p, σ) u = 0) ∧ ∀ p ∈ s, ∀ σ, K.c (p, σ) u = 0 := by
  induction s using Finset.induction with
  --> ⊢ ∃ u, P (2 * #∅) u ∧ ⟬u, u⟭ = 1 ∧ u ∈ K.Sing ↑(#∅) ∧ (∀ p ∉ ∅, ∀ (σ : Bool), (K.a (p, σ)) u = 0) ∧ ∀ p ∈ ∅, ∀ (σ : Bool), (K.c (p, σ)) u = 0
  | empty => exact ⟨v, p0, n, by simp [mem_Sing, S, z], by simp [z], by simp⟩
  | insert r s m h =>
    --> r : ι;  m : r ∉ s
    --> h : ∃ u, P (2 * #s) u ∧ ⟬u, u⟭ = 1 ∧ u ∈ K.Sing ↑(#s) ∧ (∀ p ∉ s, ∀ (σ : Bool), (K.a (p, σ)) u = 0) ∧ ∀ p ∈ s, ∀ (σ : Bool), (K.c (p, σ)) u = 0
    --> ⊢ ∃ u, P (2 * #(insert r s)) u ∧ ⟬u, u⟭ = 1 ∧ u ∈ K.Sing ↑(#(insert r s)) ∧ (∀ p ∉ insert r s, ∀ (σ : Bool), (K.a (p, σ)) u = 0) ∧ ∀ p ∈ insert r s, ∀ (σ : Bool), (K.c (p, σ)) u = 0
    obtain ⟨u, a, b, c, d, e⟩ := h
    --> u : H;  a : P (2 * #s) u;  b : ⟬u, u⟭ = 1;  c : u ∈ K.Sing ↑(#s)
    --> d : ∀ p ∉ s, ∀ (σ : Bool), (K.a (p, σ)) u = 0;  e : ∀ p ∈ s, ∀ (σ : Bool), (K.c (p, σ)) u = 0
    have z : ∀ p v, K.c p (K.c p v) = 0 := fun p v => by linear_combination (norm := module) (1/2:ℝ) • K.cc p p v
    rw [card_insert_of_notMem m, Nat.cast_succ]
    --> ⊢ ∃ u, P (2 * (#s + 1)) u ∧ ⟬u, u⟭ = 1 ∧ u ∈ K.Sing (↑(#s) + 1) ∧ …
    refine ⟨_, ps _ _ _ (ps _ _ _ a), ?_, K.Sing_P u c r, fun p k σ => ?_, fun p k σ => ?_⟩
    --> ⊢ ⟬(K.c (r, true)) ((K.c (r, false)) u), (K.c (r, true)) ((K.c (r, false)) u)⟭ = 1
    · simp only [c_c, K.ac, d r m, b]; /-> ⊢ kd (r, true) (r, true) * (kd (r, false) (r, false) * 1 - ⟬0, 0⟭) - ⟬(if (r, true) = (r, false) then 1 else 0) • u - (K.c (r, false)) 0, (if (r, true) = (r, false) then 1 else 0) • u - (K.c (r, false)) 0⟭ = 1 -/ simp
    --> p : ι;  k : p ∉ insert r s;  σ : Bool  ⊢ (K.a (p, σ)) ((K.c (r, true)) ((K.c (r, false)) u)) = 0
    · simp at k; /-> k : ¬p = r ∧ p ∉ s -/ simp [K.ac, k.1, d p k.2]
    --> p : ι;  k : p ∈ insert r s;  σ : Bool  ⊢ (K.c (p, σ)) ((K.c (r, true)) ((K.c (r, false)) u)) = 0
    · rcases mem_insert.1 k with rfl | k
      --> m : p ∉ s;  k : p ∈ insert p s  ⊢ (K.c (p, σ)) ((K.c (p, true)) ((K.c (p, false)) u)) = 0
      · cases σ; /-> ⊢ (K.c (p, false)) ((K.c (p, true)) ((K.c (p, false)) u)) = 0 -/ · rw [K.cc, z]; /-> ⊢ -(K.c (p, true)) 0 = 0 -/ simp
        --> ⊢ (K.c (p, true)) ((K.c (p, true)) ((K.c (p, false)) u)) = 0
        exact z ..
      --> k : p ∈ s
      · rw [K.cc, K.cc (p, σ), e p k]; /-> ⊢ -(K.c (r, true)) (-(K.c (r, false)) 0) = 0 -/ simp
end
set_option maxHeartbeats 1000000 in
open Sum in
theorem cid {O V : Type} [Fintype O] [Fintype V] [DecidableEq O] [DecidableEq V] (K : CAR (O ⊕ V) H) (Φ : H) (n1 : ⟬Φ, Φ⟭ = 1)
    (zA : ∀ a, K.a (inr a) Φ = 0) (zB : ∀ i, K.c (inl i) Φ = 0) (t0 t : O → O → V → V → ℝ) (ht : ∀ i j a b, t i j a b = t0 i j a b - t0 j i a b - t0 i j b a + t0 j i b a)
    (Ψ : H) (hΨ : Ψ = Φ + ∑ i, ∑ j, ∑ a, ∑ b, t0 i j a b • K.c (inr a) (K.a (inl i) (K.c (inr b) (K.a (inl j) Φ))))
    (h : O ⊕ V → O ⊕ V → ℝ) (W : O ⊕ V → O ⊕ V → O ⊕ V → O ⊕ V → ℝ) (Wl : ∀ p q r s, W p q r s = -W q p r s) (Ws : ∀ p q r s, W p q r s = W r s p q) :
    ⟬Ψ, Ψ⟭ = 1 + (∑ a, ∑ b, ∑ j, ∑ i, t i j a b * t i j a b) / 4 ∧
    ∑ p, ∑ q, h p q * K.g Ψ p q + (∑ p, ∑ q, ∑ r, ∑ s, W p q r s * K.G Ψ p q r s) / 4 =
    (∑ i, h (inl i) (inl i) + (∑ i, ∑ j, W (inl i) (inl j) (inl i) (inl j)) / 2) * ⟬Ψ, Ψ⟭
    + ∑ a, ∑ b, (h (inr a) (inr b) + ∑ k, W (inr a) (inl k) (inr b) (inl k)) * ((∑ c, ∑ j, ∑ i, t i j a c * t i j b c) / 2)
    - ∑ i, ∑ j, (h (inl i) (inl j) + ∑ k, W (inl i) (inl k) (inl j) (inl k)) * ((∑ a, ∑ b, ∑ k, t k i a b * t k j a b) / 2)
    + (∑ i, ∑ j, ∑ a, ∑ b, W (inl i) (inl j) (inr a) (inr b) * t i j a b) / 2
    + (∑ i, ∑ j, ∑ k, ∑ l, W (inl i) (inl j) (inl k) (inl l) * ((∑ a, ∑ b, t j i a b * t l k a b) / 2)) / 4
    + (∑ a, ∑ b, ∑ c, ∑ d, W (inr a) (inr b) (inr c) (inr d) * ((∑ j, ∑ i, t i j a b * t i j c d) / 2)) / 4
    - ∑ a, ∑ i, ∑ b, ∑ j, W (inr a) (inl i) (inr b) (inl j) * ∑ c, ∑ k, t k j a c * t k i b c := by
  generalize hΘ : ∑ i, ∑ j, ∑ a, ∑ b, t0 i j a b • K.c (inr a) (K.a (inl i) (K.c (inr b) (K.a (inl j) Φ))) = Θ at hΨ
  --> Θ : H
  --> hΘ : ∑ i, ∑ j, ∑ a, ∑ b, t0 i j a b • (K.c (inr a)) ((K.a (inl i)) ((K.c (inr b)) ((K.a (inl j)) Φ))) = Θ
  --> hΨ : Ψ = Φ + Θ
  have A0 : K.Nm (Sum.elim 0 1) 0 Φ := by simp [Nm, zA]
  have B0 : K.dual.Nm (Sum.elim 1 0) 0 Φ := by simp [Nm, dual, zB]
  have A2 : K.Nm (Sum.elim 0 1) 2 Θ := hΘ ▸ .sum fun i => .sum fun j => .sum fun a => .sum fun b => .smul (by convert (((A0.a (inl j)).c (inr b)).a (inl i)).c (inr a) using 1; norm_num) _
  have B2 : K.dual.Nm (Sum.elim 1 0) 2 Θ := hΘ ▸ .sum fun i => .sum fun j => .sum fun a => .sum fun b => .smul (by have := (((B0.c (inl j)).a (inr b)).c (inl i)).a (inr a); norm_num at this; exact this) _
  have AB : ∀ a i v, K.a (inr a) (K.c (inl i) v) = -K.c (inl i) (K.a (inr a) v) := by simp [K.ac]
  have T : ∀ i j a b, K.c (inl i) (K.c (inl j) (K.a (inr b) (K.a (inr a) Θ))) = t i j a b • Φ := fun i j a b => by
    --> i j : O;  a b : V  ⊢ (K.c (inl i)) ((K.c (inl j)) ((K.a (inr b)) ((K.a (inr a)) Θ))) = t i j a b • Φ
    have e : ∀ k l c d, K.c (inl i) (K.c (inl j) (K.a (inr b) (K.a (inr a) (K.c (inr c) (K.a (inl k) (K.c (inr d) (K.a (inl l) Φ))))))) = ((kd a c * kd b d - kd a d * kd b c) * (kd i k * kd j l - kd i l * kd j k)) • Φ := fun k l c d => by
      --> k l : O;  c d : V
      --> ⊢ (K.c (inl i)) ((K.c (inl j)) ((K.a (inr b)) ((K.a (inr a)) ((K.c (inr c)) ((K.a (inl k)) ((K.c (inr d)) ((K.a (inl l)) Φ))))))) = ((kd a c * kd b d - kd a d * kd b c) * (kd i k * kd j l - kd i l * kd j k)) • Φ
      have x : ∀ i j v, K.c (inl i) (K.a (inl j) v) = _ - K.a (inl j) (K.c (inl i) v) := fun i j => K.dual.ac (inl i) (inl j)
      --> x : ∀ (i j : O) (v : H), (K.c (inl i)) ((K.a (inl j)) v) = (if inl i = inl j then 1 else 0) • v - (K.a (inl j)) ((K.c (inl i)) v)
      simp only [K.ac (inr _) (inr _), K.aa (inr _) (inl _), x, zA, zB, map_sub, map_neg, map_smul, map_zero, inl.injEq, inr.injEq, kd]; module
    simp only [← hΘ, map_sum, map_smul, e, smul_smul, ← sum_smul]; congr 1
    --> ⊢ ∑ i_1, ∑ i_2, ∑ i_3, ∑ i_4, t0 i_1 i_2 i_3 i_4 * ((kd a i_3 * kd b i_4 - kd a i_4 * kd b i_3) * (kd i i_1 * kd j i_2 - kd i i_2 * kd j i_1)) = t i j a b
    simp [ht, mul_sub, sub_mul, kd]; /-> ⊢ t0 i j a b - t0 i j b a - (t0 j i a b - t0 j i b a) = t0 i j a b - t0 j i a b - t0 i j b a + t0 j i b a -/ ring
  have iA : ∀ {k v}, K.Nm (Sum.elim 0 1) k v → k ≠ 0 → ∀ u, ⟬u, v⟭ = (∑ a, ⟬K.a (inr a) u, K.a (inr a) v⟭) / k := fun h n u => by rw [eq_div_iff n, mul_comm]; /-> k✝ : ℝ;  h : K.Nm (Sum.elim 0 1) k✝ v✝;  n : k✝ ≠ 0;  u : H  ⊢ k✝ * ⟬u, v✝⟭ = ∑ a, ⟬(K.a (inr a)) u, (K.a (inr a)) v✝⟭ -/ simpa using h.inn u
  have iB : ∀ {k v}, K.dual.Nm (Sum.elim 1 0) k v → k ≠ 0 → ∀ u, ⟬u, v⟭ = (∑ a, ⟬K.c (inl a) u, K.c (inl a) v⟭) / k := fun h n u => by rw [eq_div_iff n, mul_comm]; /-> k✝ : ℝ;  h : K.dual.Nm (Sum.elim 1 0) k✝ v✝;  n : k✝ ≠ 0;  u : H  ⊢ k✝ * ⟬u, v✝⟭ = ∑ a, ⟬(K.c (inl a)) u, (K.c (inl a)) v✝⟭ -/ simpa [dual] using h.inn u
  have tt : ∀ x y : ℝ, ⟬x • Φ, y • Φ⟭ = x * y := fun x y => by rw [real_inner_smul_left, real_inner_smul_right, n1, mul_one]
  have r3 : ∀ i j a b c d, ⟬K.c (inl i) (K.a (inr b) (K.a (inr a) Θ)), K.c (inl j) (K.a (inr d) (K.a (inr c) Θ))⟭ = ∑ k, t k i a b * t k j c d := fun i j a b c d =>
    (iB (((B2.c (inr c)).c (inr d)).a (inl j)) (by norm_num) _).trans (by simp only [dual, T, tt]; /-> i j : O;  a b c d : V  ⊢ (∑ x, t x i a b * t x j c d) / (2 + Sum.elim 1 0 (inr c) + Sum.elim 1 0 (inr d) - Sum.elim 1 0 (inl j)) = ∑ x, t x i a b * t x j c d -/ norm_num)
  have rAA : ∀ a b c d, ⟬K.a (inr b) (K.a (inr a) Θ), K.a (inr d) (K.a (inr c) Θ)⟭ = (∑ j, ∑ i, t i j a b * t i j c d) / 2 := fun a b c d =>
    (iB ((B2.c (inr c)).c (inr d)) (by norm_num) _).trans (by simp only [dual, r3]; /-> a b c d : V  ⊢ (∑ a_1, ∑ k, t k a_1 a b * t k a_1 c d) / (2 + Sum.elim 1 0 (inr c) + Sum.elim 1 0 (inr d)) = (∑ a_1, ∑ k, t k a_1 a b * t k a_1 c d) / 2 -/ norm_num)
  have rAB : ∀ a b i j, ⟬K.c (inl j) (K.a (inr a) Θ), K.c (inl i) (K.a (inr b) Θ)⟭ = ∑ c, ∑ k, t k j a c * t k i b c := fun a b i j =>
    (iA ((A2.a (inr b)).c (inl i)) (by norm_num) _).trans (by simp only [AB, inner_neg_neg, r3]; /-> a b : V;  i j : O  ⊢ (∑ x, ∑ k, t k j a x * t k i b x) / (2 - Sum.elim 0 1 (inr b) + Sum.elim 0 1 (inl i)) = ∑ x, ∑ k, t k j a x * t k i b x -/ norm_num)
  have rBB : ∀ i j k l, ⟬K.c (inl j) (K.c (inl i) Θ), K.c (inl l) (K.c (inl k) Θ)⟭ = (∑ a, ∑ b, t j i a b * t l k a b) / 2 := fun i j k l => by
    --> i j k l : O
    --> ⊢ ⟬(K.c (inl j)) ((K.c (inl i)) Θ), (K.c (inl l)) ((K.c (inl k)) Θ)⟭ = (∑ a, ∑ b, t j i a b * t l k a b) / 2
    rw [iA ((A2.c (inl k)).c (inl l)) (by norm_num)]; congr 1; swap; /-> ⊢ 2 + Sum.elim 0 1 (inl k) + Sum.elim 0 1 (inl l) = 2 -/ · norm_num
    --> ⊢ ∑ a, ⟬(K.a (inr a)) ((K.c (inl j)) ((K.c (inl i)) Θ)), (K.a (inr a)) ((K.c (inl l)) ((K.c (inl k)) Θ))⟭ = ∑ a, ∑ b, t j i a b * t l k a b
    congr! 1 with a; rw [iA (((A2.c (inl k)).c (inl l)).a (inr a)) (by norm_num)]; simp only [AB, map_neg, neg_neg, T, tt]; /-> a : V;  a✝ : a ∈ univ  ⊢ (∑ x, t j i a x * t l k a x) / (2 + Sum.elim 0 1 (inl k) + Sum.elim 0 1 (inl l) - Sum.elim 0 1 (inr a)) = ∑ x, t j i a x * t l k a x -/ norm_num
  have rA : ∀ a b, ⟬K.a (inr a) Θ, K.a (inr b) Θ⟭ = (∑ c, ∑ j, ∑ i, t i j a c * t i j b c) / 2 := fun a b =>
    (iA (A2.a (inr b)) (by norm_num) _).trans (by simp only [rAA, ← sum_div]; /-> a b : V  ⊢ (∑ i, ∑ j, ∑ i_1, t i_1 j a i * t i_1 j b i) / 2 / (2 - Sum.elim 0 1 (inr b)) = (∑ i, ∑ j, ∑ i_1, t i_1 j a i * t i_1 j b i) / 2 -/ norm_num)
  have rB : ∀ i j, ⟬K.c (inl i) Θ, K.c (inl j) Θ⟭ = (∑ a, ∑ b, ∑ k, t k i a b * t k j a b) / 2 := fun i j =>
    (iA (A2.c (inl j)) (by norm_num) _).trans (by simp only [AB, inner_neg_neg, rAB]; /-> i j : O  ⊢ (∑ x, ∑ c, ∑ k, t k i x c * t k j x c) / (2 + Sum.elim 0 1 (inl j)) = (∑ x, ∑ c, ∑ k, t k i x c * t k j x c) / 2 -/ norm_num)
  have o := A2.orth A0 (by norm_num)
  --> o : ⟬Θ, Φ⟭ = 0
  constructor
  --> ⊢ ⟬Ψ, Ψ⟭ = 1 + (∑ a, ∑ b, ∑ j, ∑ i, t i j a b * t i j a b) / 4
  · rw [hΨ, inner_add_add_self, n1, o, A0.orth A2 (by norm_num), iA A2 (by norm_num)]; simp only [rA, ← sum_div]; /-> ⊢ 1 + 0 + 0 + (∑ i, ∑ c, ∑ j, ∑ i_1, t i_1 j i c * t i_1 j i c) / 2 / 2 = 1 + (∑ i, ∑ c, ∑ j, ∑ i_1, t i_1 j i c * t i_1 j i c) / 4 -/ ring
  have pA : ∀ a, K.a (inr a) Ψ = K.a (inr a) Θ := by simp [hΨ, zA]
  have pB : ∀ a, K.c (inl a) Ψ = K.c (inl a) Θ := by simp [hΨ, zB]
  have z1 : ∀ i a, K.g Ψ (inl i) (inr a) = 0 := fun i a => by
    --> i : O;  a : V  ⊢ K.g Ψ (inl i) (inr a) = 0
    rw [g, pA, hΨ, map_add, inner_add_left, (A0.a _).orth (A2.a _) (by norm_num), (A2.a _).orth (A2.a _) (by norm_num), add_zero]
  have z2 : ∀ i j a k, K.G Ψ (inl i) (inl j) (inr a) (inl k) = 0 := fun i j a k => by
    --> i j : O;  a : V;  k : O  ⊢ K.G Ψ (inl i) (inl j) (inr a) (inl k) = 0
    rw [G, pA, hΨ, map_add, map_add, inner_add_left, ((A0.a _).a _).orth ((A2.a _).a _) (by norm_num), ((A2.a _).a _).orth ((A2.a _).a _) (by norm_num), add_zero]
  have z3 : ∀ i j a k, K.G Ψ (inr i) (inr j) (inr a) (inl k) = 0 := fun i j a k => by rw [G, pA, pA, ((A2.a _).a _).orth ((A2.a _).a _) (by norm_num)]
  have g1 : ∀ i j a b, K.G Ψ (inl i) (inl j) (inr a) (inr b) = t i j a b := fun i j a b => by
    --> i j : O;  a b : V  ⊢ K.G Ψ (inl i) (inl j) (inr a) (inr b) = t i j a b
    rw [G, pA, ← adj', ← adj', T, real_inner_smul_right, hΨ, inner_add_left, n1, o]; /-> ⊢ t i j a b * (1 + 0) = t i j a b -/ ring
  have da : ∀ p q u v, ⟬K.a p u, K.a q v⟭ = kd p q * ⟬u, v⟭ - ⟬K.c q u, K.c p v⟭ := K.dual.c_c
  simp only [← rA, ← rB, ← rBB, ← rAA]; simp only [← rAB, ← pA, ← pB]; simp only [← g1]
  let B := fun {α β γ δ : Type} [Fintype α] [Fintype β] [Fintype γ] [Fintype δ] (a : α → O ⊕ V) (b : β → O ⊕ V) (c : γ → O ⊕ V) (d : δ → O ⊕ V) => ∑ p, ∑ q, ∑ r, ∑ s, W (a p) (b q) (c r) (d s) * K.G Ψ (a p) (b q) (c r) (d s)
  have Bl : ∀ {α β γ δ : Type} [Fintype α] [Fintype β] [Fintype γ] [Fintype δ] (a : α → _) (b : β → _) (c : γ → _) (d : δ → _), B a b c d = B b a c d := by
    intros; simp only [B]; rw [sum_comm]; congr! 4; /-> a✝⁴ : α✝ → O ⊕ V;  b✝ : β✝ → O ⊕ V;  c✝ : γ✝ → O ⊕ V;  d✝ : δ✝ → O ⊕ V;  x✝³ : β✝;  a✝³ : x✝³ ∈ univ;  x✝² : α✝;  a✝² : x✝² ∈ univ;  x✝¹ : γ✝;  a✝¹ : x✝¹ ∈ univ;  x✝ : δ✝;  a✝ : x✝ ∈ univ  ⊢ W (a✝⁴ x✝²) (b✝ x✝³) (c✝ x✝¹) (d✝ x✝) * K.G Ψ (a✝⁴ x✝²) (b✝ x✝³) (c✝ x✝¹) (d✝ x✝) = W (b✝ x✝³) (a✝⁴ x✝²) (c✝ x✝¹) (d✝ x✝) * K.G Ψ (b✝ x✝³) (a✝⁴ x✝²) (c✝ x✝¹) (d✝ x✝) -/ rw [Wl, G_l, neg_mul_neg]
  --> Bl : ∀ {α β γ δ : Type} [inst : Fintype α] [inst_1 : Fintype β] [inst_2 : Fintype γ] [inst_3 : Fintype δ] (a : α → O ⊕ V) (b : β → O ⊕ V) (c : γ → O ⊕ V) (d : δ → O ⊕ V), B a b c d = B b a c d
  --> ⊢ (long)
  have Bs : ∀ {α β γ δ : Type} [Fintype α] [Fintype β] [Fintype γ] [Fintype δ] (a : α → _) (b : β → _) (c : γ → _) (d : δ → _), B a b c d = B c d a b := by
    intros; simp only [B]; rw [sum_comm_cycle]; congr! 1; rw [sum_comm_cycle]; congr! 3; /-> a✝⁴ : α✝ → O ⊕ V;  b✝ : β✝ → O ⊕ V;  c✝ : γ✝ → O ⊕ V;  d✝ : δ✝ → O ⊕ V;  x✝³ : γ✝;  a✝³ : x✝³ ∈ univ;  x✝² : δ✝;  a✝² : x✝² ∈ univ;  x✝¹ : α✝;  a✝¹ : x✝¹ ∈ univ;  x✝ : β✝;  a✝ : x✝ ∈ univ  ⊢ W (a✝⁴ x✝¹) (b✝ x✝) (c✝ x✝³) (d✝ x✝²) * K.G Ψ (a✝⁴ x✝¹) (b✝ x✝) (c✝ x✝³) (d✝ x✝²) = W (c✝ x✝³) (d✝ x✝²) (a✝⁴ x✝¹) (b✝ x✝) * K.G Ψ (c✝ x✝³) (d✝ x✝²) (a✝⁴ x✝¹) (b✝ x✝) -/ rw [Ws, G_s]
  --> Bs : ∀ {α β γ δ : Type} [inst : Fintype α] [inst_1 : Fintype β] [inst_2 : Fintype γ] [inst_3 : Fintype δ] (a : α → O ⊕ V) (b : β → O ⊕ V) (c : γ → O ⊕ V) (d : δ → O ⊕ V), B a b c d = B c d a b
  --> ⊢ (long)
  have y1 : B inl inl inr inl = 0 := by simp [B, z2]
  have y2 : B inr inr inr inl = 0 := by simp [B, z3]
  have y3 : B inr inl inr inl = ∑ a, ∑ b, ∑ k, W (inr a) (inl k) (inr b) (inl k) * K.g Ψ (inr a) (inr b) - ∑ a, ∑ i, ∑ b, ∑ j, W (inr a) (inl i) (inr b) (inl j) * ⟬K.c (inl j) (K.a (inr a) Ψ), K.c (inl i) (K.a (inr b) Ψ)⟭ := by
    simp [B, G, da (inl _), mul_sub, kd]; /-> ⊢ ∑ x, ∑ x_1, ∑ x_2, W (inr x) (inl x_1) (inr x_2) (inl x_1) * ⟬(K.a (inr x)) Ψ, (K.a (inr x_2)) Ψ⟭ = … -/ exact sum_congr rfl fun _ _ => sum_comm
  have y4 : B inl inl inl inl = 2 * (∑ i, ∑ j, W (inl i) (inl j) (inl i) (inl j)) * ⟬Ψ, Ψ⟭ - 4 * ∑ i, ∑ j, ∑ k, W (inl i) (inl k) (inl j) (inl k) * K.dual.g Ψ (inl i) (inl j) + ∑ i, ∑ j, ∑ k, ∑ l, W (inl i) (inl j) (inl k) (inl l) * K.dual.G Ψ (inl i) (inl j) (inl k) (inl l) := by
    have e : ∀ p q r s, K.G Ψ p q r s = _ := K.dual.cc_cc Ψ
    --> e : ∀ (p q r s : O ⊕ V), K.G Ψ p q r s = (kd p r * kd q s - kd p s * kd q r) * ⟬Ψ, Ψ⟭ - kd p r * K.dual.g Ψ q s - kd q s * K.dual.g Ψ p r + kd p s * K.dual.g Ψ q r + kd q r * K.dual.g Ψ p s + K.dual.G Ψ p q r s
    have Wr : ∀ p q r s, W p q r s = -W p q s r := fun p q r s => by rw [Ws, Wl, Ws]
    simp only [B, e]; generalize ⟬Ψ, Ψ⟭ = n; generalize K.dual.g Ψ = f
    --> n : ℝ;  f : O ⊕ V → O ⊕ V → ℝ  ⊢ (long)
    have a0 : ∑ i, ∑ j, W (inl i) (inl j) (inl j) (inl i) * n = -∑ i, ∑ j, W (inl i) (inl j) (inl i) (inl j) * n := by simp only [← sum_neg_distrib]; congr! 2; rw [Wr]; /-> x✝¹ : O;  a✝¹ : x✝¹ ∈ univ;  x✝ : O;  a✝ : x✝ ∈ univ  ⊢ -W (inl x✝¹) (inl x✝) (inl x✝¹) (inl x✝) * n = -(W (inl x✝¹) (inl x✝) (inl x✝¹) (inl x✝) * n) -/ ring
    have a1 : ∑ i, ∑ j, W (inl i) (inl j) (inl i) (inl j) * n = (∑ i, ∑ j, W (inl i) (inl j) (inl i) (inl j)) * n := by simp only [sum_mul]
    generalize hX : ∑ i, ∑ j, ∑ k, W (inl i) (inl k) (inl j) (inl k) * f (inl i) (inl j) = X
    --> X : ℝ;  hX : ∑ i, ∑ j, ∑ k, W (inl i) (inl k) (inl j) (inl k) * f (inl i) (inl j) = X  ⊢ (long)
    have a2 : ∑ k, ∑ i, ∑ j, W (inl k) (inl i) (inl k) (inl j) * f (inl i) (inl j) = X := by rw [← hX, ← sum_comm_cycle]; congr! 3; rw [Wl, Wr]; /-> x✝² : O;  a✝² : x✝² ∈ univ;  x✝¹ : O;  a✝¹ : x✝¹ ∈ univ;  x✝ : O;  a✝ : x✝ ∈ univ  ⊢ - -W (inl x✝²) (inl x✝) (inl x✝¹) (inl x✝) * f (inl x✝²) (inl x✝¹) = W (inl x✝²) (inl x✝) (inl x✝¹) (inl x✝) * f (inl x✝²) (inl x✝¹) -/ ring
    have a3 : ∑ k, ∑ i, ∑ j, W (inl k) (inl i) (inl j) (inl k) * f (inl i) (inl j) = -X := by rw [← hX, ← sum_comm_cycle]; simp only [← sum_neg_distrib]; congr! 3; rw [Wl]; /-> x✝² : O;  a✝² : x✝² ∈ univ;  x✝¹ : O;  a✝¹ : x✝¹ ∈ univ;  x✝ : O;  a✝ : x✝ ∈ univ  ⊢ -W (inl x✝²) (inl x✝) (inl x✝¹) (inl x✝) * f (inl x✝²) (inl x✝¹) = -(W (inl x✝²) (inl x✝) (inl x✝¹) (inl x✝) * f (inl x✝²) (inl x✝¹)) -/ ring
    have a4 : ∑ i, ∑ k, ∑ j, W (inl i) (inl k) (inl j) (inl k) * f (inl i) (inl j) = X := hX ▸ sum_congr rfl fun _ _ => sum_comm
    have a5 : ∑ i, ∑ k, ∑ j, W (inl i) (inl k) (inl k) (inl j) * f (inl i) (inl j) = -X := by simp only [← a4, ← sum_neg_distrib]; congr! 3; rw [Wr]; /-> x✝² : O;  a✝² : x✝² ∈ univ;  x✝¹ : O;  a✝¹ : x✝¹ ∈ univ;  x✝ : O;  a✝ : x✝ ∈ univ  ⊢ -W (inl x✝²) (inl x✝¹) (inl x✝) (inl x✝¹) * f (inl x✝²) (inl x✝) = -(W (inl x✝²) (inl x✝¹) (inl x✝) (inl x✝¹) * f (inl x✝²) (inl x✝)) -/ ring
    simp [mul_add, mul_sub, sub_mul, sum_add_distrib, kd]; linarith
  have y5 : ∑ i, ∑ j, h (inl i) (inl j) * K.g Ψ (inl i) (inl j) = (∑ i, h (inl i) (inl i)) * ⟬Ψ, Ψ⟭ - ∑ i, ∑ j, h (inl i) (inl j) * K.dual.g Ψ (inl i) (inl j) := by
    have : ∀ p q, K.g Ψ p q = kd p q * ⟬Ψ, Ψ⟭ - K.dual.g Ψ p q := fun p q => by rw [K.dual.g_s]; /-> p q : O ⊕ V  ⊢ K.g Ψ p q = kd p q * ⟬Ψ, Ψ⟭ - K.dual.g Ψ q p -/ exact da ..
    simp [this, mul_sub, kd, sum_mul]
  have b1 := Bs inl inl inr inl; have b2 := Bl inr inl inl inl; have b3 := Bs inl inr inl inl
  --> b1 : B inl inl inr inl = B inr inl inl inl;  b2 : B inr inl inl inl = B inl inr inl inl
  --> b3 : B inl inr inl inl = B inl inl inl inr  ⊢ (long)
  have b4 := Bs inr inr inr inl; have b5 := Bl inr inl inr inr; have b6 := Bs inl inr inr inr
  --> b4 : B inr inr inr inl = B inr inl inr inr;  b5 : B inr inl inr inr = B inl inr inr inr
  --> b6 : B inl inr inr inr = B inr inr inl inr  ⊢ (long)
  have b7 := Bl inr inl inr inl; have b8 := Bs inl inr inr inl; have b9 := Bl inr inl inl inr; have b0 := Bs inl inl inr inr
  --> b7 : B inr inl inr inl = B inl inr inr inl;  b8 : B inl inr inr inl = B inr inl inl inr
  --> b9 : B inr inl inl inr = B inl inr inl inr;  b0 : B inl inl inr inr = B inr inr inl inl  ⊢ (long)
  simp only [Fintype.sum_sum_type, sum_add_distrib, z1, K.g_s Ψ (inr _) (inl _), mul_zero, sum_const_zero, y5]
  generalize ⟬Ψ, Ψ⟭ = n at y4 ⊢
  --> n : ℝ;  y4 : B inl inl inl inl = … * n - … + …  ⊢ (long)
  simp only [B, add_mul _ _ (inner ℝ _ _), sum_mul _ _ (inner ℝ _ _), sum_add_distrib, g, G, dual] at y1 y2 y3 y4 b1 b2 b3 b4 b5 b6 b7 b8 b9 b0 ⊢
  --> y1 : ∑ p, ∑ q, ∑ r, ∑ s, W (inl p) (inl q) (inr r) (inl s) * ⟬(K.a (inl q)) ((K.a (inl p)) Ψ), (K.a (inl s)) ((K.a (inr r)) Ψ)⟭ = 0
  --> y2 : ∑ p, ∑ q, ∑ r, ∑ s, W (inr p) (inr q) (inr r) (inl s) * ⟬(K.a (inr q)) ((K.a (inr p)) Ψ), (K.a (inl s)) ((K.a (inr r)) Ψ)⟭ = 0
  --> y3 : ∑ p, ∑ q, ∑ r, ∑ s, W (inr p) (inl q) (inr r) (inl s) * ⟬(K.a (inl q)) ((K.a (inr p)) Ψ), (K.a (inl s)) ((K.a (inr r)) Ψ)⟭ = ∑ a, ∑ b, ∑ k, W (inr a) (inl k) (inr b) (inl k) * ⟬(K.a (inr a)) Ψ, (K.a (inr b)) Ψ⟭ - …
  --> b1 : ∑ p, ∑ q, ∑ r, ∑ s, W (inl p) (inl q) (inr r) (inl s) * ⟬(K.a (inl q)) ((K.a (inl p)) Ψ), (K.a (inl s)) ((K.a (inr r)) Ψ)⟭ = ∑ p, ∑ q, ∑ r, ∑ s, W (inr p) (inl q) (inl r) (inl s) * ⟬(K.a (inl q)) ((K.a (inr p)) Ψ), (K.a (inl s)) ((K.a (inl r)) Ψ)⟭
  --> b2 : ∑ p, ∑ q, ∑ r, ∑ s, W (inr p) (inl q) (inl r) (inl s) * ⟬(K.a (inl q)) ((K.a (inr p)) Ψ), (K.a (inl s)) ((K.a (inl r)) Ψ)⟭ = ∑ p, ∑ q, ∑ r, ∑ s, W (inl p) (inr q) (inl r) (inl s) * ⟬(K.a (inr q)) ((K.a (inl p)) Ψ), (K.a (inl s)) ((K.a (inl r)) Ψ)⟭
  --> b3 : ∑ p, ∑ q, ∑ r, ∑ s, W (inl p) (inr q) (inl r) (inl s) * ⟬(K.a (inr q)) ((K.a (inl p)) Ψ), (K.a (inl s)) ((K.a (inl r)) Ψ)⟭ = ∑ p, ∑ q, ∑ r, ∑ s, W (inl p) (inl q) (inl r) (inr s) * ⟬(K.a (inl q)) ((K.a (inl p)) Ψ), (K.a (inr s)) ((K.a (inl r)) Ψ)⟭
  --> b4 : ∑ p, ∑ q, ∑ r, ∑ s, W (inr p) (inr q) (inr r) (inl s) * ⟬(K.a (inr q)) ((K.a (inr p)) Ψ), (K.a (inl s)) ((K.a (inr r)) Ψ)⟭ = ∑ p, ∑ q, ∑ r, ∑ s, W (inr p) (inl q) (inr r) (inr s) * ⟬(K.a (inl q)) ((K.a (inr p)) Ψ), (K.a (inr s)) ((K.a (inr r)) Ψ)⟭
  --> b5 : ∑ p, ∑ q, ∑ r, ∑ s, W (inr p) (inl q) (inr r) (inr s) * ⟬(K.a (inl q)) ((K.a (inr p)) Ψ), (K.a (inr s)) ((K.a (inr r)) Ψ)⟭ = ∑ p, ∑ q, ∑ r, ∑ s, W (inl p) (inr q) (inr r) (inr s) * ⟬(K.a (inr q)) ((K.a (inl p)) Ψ), (K.a (inr s)) ((K.a (inr r)) Ψ)⟭
  --> b6 : ∑ p, ∑ q, ∑ r, ∑ s, W (inl p) (inr q) (inr r) (inr s) * ⟬(K.a (inr q)) ((K.a (inl p)) Ψ), (K.a (inr s)) ((K.a (inr r)) Ψ)⟭ = ∑ p, ∑ q, ∑ r, ∑ s, W (inr p) (inr q) (inl r) (inr s) * ⟬(K.a (inr q)) ((K.a (inr p)) Ψ), (K.a (inr s)) ((K.a (inl r)) Ψ)⟭
  --> b7 : ∑ p, ∑ q, ∑ r, ∑ s, W (inr p) (inl q) (inr r) (inl s) * ⟬(K.a (inl q)) ((K.a (inr p)) Ψ), (K.a (inl s)) ((K.a (inr r)) Ψ)⟭ = ∑ p, ∑ q, ∑ r, ∑ s, W (inl p) (inr q) (inr r) (inl s) * ⟬(K.a (inr q)) ((K.a (inl p)) Ψ), (K.a (inl s)) ((K.a (inr r)) Ψ)⟭
  --> b8 : ∑ p, ∑ q, ∑ r, ∑ s, W (inl p) (inr q) (inr r) (inl s) * ⟬(K.a (inr q)) ((K.a (inl p)) Ψ), (K.a (inl s)) ((K.a (inr r)) Ψ)⟭ = ∑ p, ∑ q, ∑ r, ∑ s, W (inr p) (inl q) (inl r) (inr s) * ⟬(K.a (inl q)) ((K.a (inr p)) Ψ), (K.a (inr s)) ((K.a (inl r)) Ψ)⟭
  --> b9 : ∑ p, ∑ q, ∑ r, ∑ s, W (inr p) (inl q) (inl r) (inr s) * ⟬(K.a (inl q)) ((K.a (inr p)) Ψ), (K.a (inr s)) ((K.a (inl r)) Ψ)⟭ = ∑ p, ∑ q, ∑ r, ∑ s, W (inl p) (inr q) (inl r) (inr s) * ⟬(K.a (inr q)) ((K.a (inl p)) Ψ), (K.a (inr s)) ((K.a (inl r)) Ψ)⟭
  --> b0 : ∑ p, ∑ q, ∑ r, ∑ s, W (inl p) (inl q) (inr r) (inr s) * ⟬(K.a (inl q)) ((K.a (inl p)) Ψ), (K.a (inr s)) ((K.a (inr r)) Ψ)⟭ = ∑ p, ∑ q, ∑ r, ∑ s, W (inr p) (inr q) (inl r) (inl s) * ⟬(K.a (inr q)) ((K.a (inr p)) Ψ), (K.a (inl s)) ((K.a (inl r)) Ψ)⟭
  --> y4 : ∑ p, ∑ q, ∑ r, ∑ s, W (inl p) (inl q) (inl r) (inl s) * ⟬(K.a (inl q)) ((K.a (inl p)) Ψ), (K.a (inl s)) ((K.a (inl r)) Ψ)⟭ = … - 4 * ∑ i, ∑ j, ∑ k, W (inl i) (inl k) (inl j) (inl k) * ⟬(K.c (inl i)) Ψ, (K.c (inl j)) Ψ⟭ + ∑ i, ∑ j, ∑ k, ∑ l, W (inl i) (inl j) (inl k) (inl l) * ⟬(K.c (inl j)) ((K.c (inl i)) Ψ), (K.c (inl l)) ((K.c (inl k)) Ψ)⟭
  --> ⊢ (long)
  linarith
end CAR
end Z
end
end PartG
section PartH
open MeasureTheory Finset ComplexConjugate Filter Topology
set_option synthInstance.maxSize 2000
noncomputable section
namespace Z
lemma Dec.cg {E : Type} [TopologicalSpace E] [MeasureSpace E] [WS E] {f g : E → ℂ} (h : Dec f) (e : g = f) : Dec g := e ▸ h
abbrev Cf (n : ℕ) := Fin n → Space
section
variable {n : ℕ} {𝕜 : Type} [RCLike 𝕜]
def cp (f : (Fin n → Xs) → 𝕜) (s : Fin n → Bool) (x : Cf n) := f fun i => (x i, s i)
lemma Dec.cp {f : (Fin n → Xs) → 𝕜} (h : Dec f) (s) : Dec (cp f s) := h.comp (by fun_prop) 1 (by simp [wt_pi, wt_xs])
lemma Dec.uncp {f : (Fin n → Xs) → 𝕜} (h : ∀ s, Dec (Z.cp f s)) : Dec f := by
  constructor
  --> ⊢ Continuous[_, PseudoMetricSpace.toUniformSpace.toTopologicalSpace] f
  · exact ((continuous_prod_of_discrete_left (f := fun p : (Fin n → Bool) × Cf n => Z.cp f p.1 p.2)).2 fun s => (h s).c).comp (f := fun x : Fin n → Xs => (fun i => (x i).2, fun i => (x i).1)) (by fun_prop)
  --> ⊢ ∀ (n_1 : ℕ), ∃ C, ∀ (x : Fin n → Xs), wt x ^ n_1 * ‖f x‖ ≤ C
  · intro k; choose C b using fun s => (h s).b k
    --> k : ℕ;  C : (Fin n → Bool) → ℝ;  b : ∀ (s : Fin n → Bool) (x : Cf n), wt x ^ k * ‖Z.cp f s x‖ ≤ C s
    --> ⊢ ∃ C, ∀ (x : Fin n → Xs), wt x ^ k * ‖f x‖ ≤ C
    obtain ⟨M, m⟩ := Finite.exists_le C
    --> M : ℝ;  m : ∀ (i : Fin n → Bool), C i ≤ M
    exact ⟨M, fun x => by simpa [wt_pi, wt_xs, Z.cp] using (b (fun i => (x i).2) fun i => (x i).1).trans (m _)⟩
lemma Dec.int_cp {f : (Fin n → Xs) → 𝕜} (h : Dec f) : ∫ x, f x = ∑ s, ∫ x, Z.cp f s x := by
  have m := (volume_measurePreserving_arrowProdEquivProdArrow Space Bool (Fin n)).symm
  --> m : MeasurePreserving (⇑(MeasurableEquiv.arrowProdEquivProdArrow Space Bool (Fin n)).symm) volume volume
  rw [← m.integral_comp']
  --> ⊢ ∫ (x : (Fin n → Space) × (Fin n → Bool)), f ((MeasurableEquiv.arrowProdEquivProdArrow Space Bool (Fin n)).symm x) ∂volume = ∑ s, ∫ (x : Cf n), Z.cp f s x
  refine (integral_prod_symm _ (m.integrable_comp_of_integrable h.int)).trans ?_
  --> ⊢ ∫ (y : Fin n → Bool) (x : Fin n → Space), (f ∘ ⇑…) (x, y) = ∑ s, ∫ (x : Cf n), Z.cp f s x
  rw [integral_fintype .of_finite]; refine sum_congr rfl fun s _ => ?_
  --> s : Fin n → Bool;  x✝ : s ∈ univ
  --> ⊢ volume.real {s} • ∫ (x : Fin n → Space), … (x, s) = ∫ (x : Cf n), Z.cp f s x
  have : ∀ b : Bool, volume {b} = 1 := Measure.count_singleton
  rw [Measure.real, volume_pi, Measure.pi_singleton]; simp [this]; /-> ⊢ ∫ (x : Fin n → Space), f (… (x, s)) = ∫ (x : Cf n), Z.cp f s x -/ rfl
def gi (i : Fin n) (f : Cf n → ℂ) (x : Cf n) := ∑ k, ‖D (Pi.single i (ee k)) f x‖ ^ 2
lemma Nice.gi {f : Cf n → ℂ} (h : Nice f) (i) : Dec (gi i f) := .sum _ fun _ _ => (h.dd _).sq
def En (τ : ℝ) (U : Cf n → ℝ) (f : Cf n → ℂ) := ∫ x, τ * ∑ i, gi i f x + U x * ‖f x‖ ^ 2
def Mul (U : Cf n → ℝ) := ∀ g, Dec g → Dec fun x => U x * g x
lemma Nice.En {f : Cf n → ℂ} (h : Nice f) (τ) {U} (k : Mul U) : HI volume (fun x => τ * ∑ i, Z.gi i f x + U x * ‖f x‖ ^ 2) (En τ U f) := (((Dec.sum _ fun i _ => h.gi i).cmul τ).add (k _ h.d.sq)).hi
def pot (V : Space → ℝ) (v : ℝ → ℝ) (b : ℝ) (x : Cf n) := ∑ i, V (x i) + ∑ i, ∑ j ∈ Iio i, v ‖x i - x j‖ + b
def Bd {E : Type} [TopologicalSpace E] (V : E → ℝ) := Continuous V ∧ ∃ C, ∀ x, ‖V x‖ ≤ C
lemma Bd.tmp {E F : Type} [TopologicalSpace E] [TopologicalSpace F] [MeasureSpace F] [WS F] {V : E → ℝ} (h : Bd V) (u : F → E) (c : Continuous u := by fun_prop) : Tmp fun x => V (u x) :=
  let ⟨C, b⟩ := h.2; .bdd (h.1.comp c) C fun _ => b _
lemma pot_m {V v} (a : Bd V) (c : Bd fun x : Space => v ‖x‖) (b) : Mul (pot (n := n) V v b) := fun g h => by
  --> ⊢ Dec fun x => pot V v b x * g x
  simp only [pot, add_mul, sum_mul]
  --> ⊢ Dec fun x => ∑ i, V (x i) * g x + ∑ x_1, ∑ i < x_1, v ‖x x_1 - x i‖ * g x + b * g x
  exact ((Dec.sum _ fun i _ => h.tmul (a.tmp fun x : Cf n => x i)).add (.sum _ fun i _ => .sum _ fun j _ => h.tmul (c.tmp fun x : Cf n => x i - x j))).add (h.cmul b)
lemma AS.nrm {f} (h : AS (n := n) f) (π : Equiv.Perm _) (x) : ‖f (x ∘ π)‖ = ‖f x‖ := by rw [h]; /-> ⊢ ‖sgn π * f x‖ = ‖f x‖ -/ rcases Int.units_eq_one_or (Equiv.Perm.sign π) with e | e <;> simp [sgn, e]
lemma gi_perm {f g : Cf n → ℂ} (a : Sm f) (b : Sm g) (π : Equiv.Perm (Fin n)) (c : ℂ) (e : ∀ x : Cf n, f (x ∘ π) = c * g x) (i x) : gi i f (x ∘ π) = ‖c‖ ^ 2 * gi (π i) g x := by
  simp only [gi, mul_sum]; congr! 1 with k
  --> k : Fin 3;  a✝ : k ∈ univ
  --> ⊢ ‖D (Pi.single i (ee k)) f (x ∘ ⇑π)‖ ^ 2 = ‖c‖ ^ 2 * ‖D (Pi.single (π i) (ee k)) g x‖ ^ 2
  rw [D_eq a (g := fun x => c * g x) (by fun_prop) (y := x) (w := Pi.single (π i) (ee k)) fun t => by rw [← e]; congr 1; funext j; simp [Pi.single_apply], D_cmul b, norm_mul, mul_pow]
def s1 (f : (Fin (n+1) → Xs) → ℂ) (x : Fin n → Xs) (σ : Bool) (y : Space) := f ((y, σ) ∷ x)
def s2 (f : (Fin (n+2) → Xs) → ℂ) (x : Fin n → Xs) (σ τ : Bool) (y : Space × Space) := f ((y.1, σ) ∷ (y.2, τ) ∷ x)
lemma s1_nice {f : (Fin (n+1) → Xs) → ℂ} (h : ∀ s, Nice (cp f s)) (x σ) : Nice (s1 f x σ) ∧ ∀ v y, D v (s1 f x σ) y = D (Pi.single 0 v) (cp f fun i => (((y, σ) ∷ x) i).2) fun i => (((y, σ) ∷ x) i).1 := by
  have s : Sm (s1 f x σ) := by
    convert (h (σ ∷ fun i => (x i).2)).s.comp (f := fun y : Space => y ∷ fun i => (x i).1) (contDiff_pi.2 (Fin.cases contDiff_id fun _ => by simpa using contDiff_const)) using 1
    --> ⊢ s1 f x σ = cp f (σ ∷ fun i => (x i).2) ∘ fun y => y ∷ fun i => (x i).1
    ext y; /-> y : Space  ⊢ s1 f x σ y = (cp f (σ ∷ fun i => (x i).2) ∘ fun y => y ∷ fun i => (x i).1) y -/ refine congrArg f (funext (Fin.cases ?_ ?_)) <;> simp
  have e : ∀ v y, D v (s1 f x σ) y = D (Pi.single 0 v) (cp f fun i => (((y, σ) ∷ x) i).2) fun i => (((y, σ) ∷ x) i).1 := fun v y =>
    D_eq s (h _).s fun t => by refine congrArg f (funext (Fin.cases ?_ ?_)) <;> simp
  refine ⟨⟨s, ((Dec.uncp fun s => (h s).d).hd x).sp σ, fun v => ?_⟩, e⟩
  --> v : Space  ⊢ Dec (D v (s1 f x σ))
  rw [funext (e v)]; /-> ⊢ Dec fun x_1 => D (Pi.single 0 v) (cp f fun i => (((x_1, σ) ∷ x) i).2) fun i => (((x_1, σ) ∷ x) i).1 -/ exact ((Dec.uncp (f := fun x => D (Pi.single (0 : Fin (n+1)) v : Cf (n+1)) (cp f fun i => (x i).2) fun i => (x i).1) fun s => by exact (h s).dd (Pi.single 0 v)).hd x).sp σ
lemma Dec.two {f : (Fin (n+2) → Xs) → 𝕜} (h : Dec f) (x σ τ) : Dec fun y : Space × Space => f ((y.1, σ) ∷ (y.2, τ) ∷ x) :=
  h.comp (Continuous.matrixVecCons (by fun_prop) (.matrixVecCons (by fun_prop) continuous_const)) 1 fun p => by
    --> ⊢ wt p ≤ 1 * wt ((p.1, σ) ∷ (p.2, τ) ∷ x)
    rw [wt_cons, wt_cons, one_mul, ← mul_assoc, wt_xs, wt_xs]; /-> ⊢ wt p ≤ wt (p.1, σ).1 * wt (p.2, τ).1 * wt x -/ exact le_mul_of_one_le_right (wt_pos p).le (WS.one_le _)
lemma Dec.fub1 {f : (Fin (n+1) → Xs) → 𝕜} (h : Dec f) : HI volume (fun x => ∑ σ, ∫ y, f ((y, σ) ∷ x)) (∫ x, f x) := (h.cons.marg.hi.cv h.fub).cg fun x => int_xs (h.hd x)
lemma Dec.fub2 {f : (Fin (n+2) → Xs) → 𝕜} (h : Dec f) : HI volume (fun x => ∑ σ, ∑ τ, ∫ y : Space × Space, f ((y.1, σ) ∷ (y.2, τ) ∷ x)) (∫ x, f x) := (h.cons.marg.fub1.cv h.fub).cg fun x => by
  --> ⊢ ∑ σ, ∫ (y : Space) (x_1 : Xs), f ((x_1, (y, σ) ∷ x).1 ∷ (x_1, (y, σ) ∷ x).2) = ∑ σ, ∑ τ, ∫ (y : Space × Space), f ((y.1, σ) ∷ (y.2, τ) ∷ x)
  rw [sum_comm]; refine sum_congr rfl fun τ _ => ?_
  --> τ : Bool;  x✝ : τ ∈ univ
  --> ⊢ ∫ (y : Space) (x_1 : Xs), f ((x_1, (y, τ) ∷ x).1 ∷ (x_1, (y, τ) ∷ x).2) = ∑ x_1, ∫ (y : Space × Space), f ((y.1, x_1) ∷ (y.2, τ) ∷ x)
  exact ((HI.usum fun σ => ⟨(h.two x σ τ).int.integral_prod_right, (integral_prod_symm _ (h.two x σ τ).int).symm⟩).cg fun y => (int_xs (h.hd ((y, τ) ∷ x))).symm).e
def e2 (v : ℝ → ℝ) (g : Space × Space → ℂ) := ∫ y, v ‖y.1 - y.2‖ * ‖g y‖ ^ 2
lemma reduce {F : Fk} (d : F ∈ Deg (n+2)) (h : ∀ s, Nice (cp (F.f (n+2)) s)) {V v} (a : Bd V) (c : Bd fun x : Space => v ‖x‖) (τ b) :
    ∃ A B, HI volume (fun x => ∑ σ, e1 τ V (s1 (F.f (n+2)) x σ)) A ∧ HI volume (fun x => ∑ σ, ∑ ρ, e2 v (s2 (F.f (n+2)) x σ ρ)) B ∧
    ∑ s, En τ (pot V v b) (cp (F.f (n+2)) s) = (n + 2) * A + (∑ i : Fin (n+2), (i:ℝ)) * B + b * ((n+2).factorial * ⟬F, F⟭) := by
  have N := deg_hi d F
  --> N : HI volume (fun x => ((starRingEnd ℂ) (F.f (n + 2) x) * F.f (n + 2) x).re) (↑(n + 2).factorial * ⟬F, F⟭)
  have df := (F.d (n+2)).sq; have as := F.as (n+2)
  --> df : Dec fun x => ‖F.f (n + 2) x‖ ^ 2;  as : AS (F.f (n + 2))
  generalize F.f (n+2) = f at *
  --> f : (Fin (n + 2) → Xs) → ℂ;  h : ∀ (s : Fin (n + 2) → Bool), Nice (cp f s)
  --> N : HI volume (fun x => ((starRingEnd ℂ) (f x) * f x).re) (↑(n + 2).factorial * ⟬F, F⟭)
  --> df : Dec fun x => ‖f x‖ ^ 2;  as : AS f
  --> ⊢ ∃ A B, HI volume (fun x => ∑ σ, e1 τ V (s1 f x σ)) A ∧ HI volume (fun x => ∑ σ, ∑ ρ, e2 v (s2 f x σ ρ)) B ∧ ∑ s, En τ (pot V v b) (cp f s) = …
  let u := fun i (x : Fin (n+2) → Xs) => τ * gi i (cp f fun i => (x i).2) (fun i => (x i).1) + V (x i).1 * ‖f x‖ ^ 2
  let w := fun i j (x : Fin (n+2) → Xs) => v ‖(x i).1 - (x j).1‖ * ‖f x‖ ^ 2
  have du : ∀ i, Dec (u i) := fun i => (Dec.cmul (Dec.uncp (f := fun x => gi i (cp f fun i => (x i).2) (fun i => (x i).1)) fun s => (h s).gi i) τ).add (df.tmul (a.tmp fun x : Fin (n+2) → Xs => (x i).1))
  have dw : ∀ i j, Dec (w i j) := fun i j => df.tmul (c.tmp fun x : Fin (n+2) → Xs => (x i).1 - (x j).1)
  refine ⟨_, _, (du 0).fub1.cg fun x => ?_, (dw 0 1).fub2, ?_⟩
  --> x : Fin (n + 1) → Xs  ⊢ ∑ σ, ∫ (y : Space), u 0 ((y, σ) ∷ x) = ∑ σ, e1 τ V (s1 f x σ)
  · simp only [e1, gr, (s1_nice h _ _).2]; /-> ⊢ … = ∑ σ, ∫ (x_1 : Space), τ * ∑ x_2, ‖D (Pi.single 0 (ee x_2)) (cp f fun i => (((x_1, σ) ∷ x) i).2) fun i => (((x_1, σ) ∷ x) i).1‖ ^ 2 + V x_1 * ‖s1 f x σ x_1‖ ^ 2 -/ rfl
  --> ⊢ ∑ s, En τ (pot V v b) (cp f s) = (((↑n + 2) * ∫ (x : Fin (n + 1 + 1) → Xs), u 0 x) + (∑ i, ↑↑i) * ∫ (x : Fin (n + 2) → Xs), w 0 1 x) + b * (↑(n + 2).factorial * ⟬F, F⟭)
  have U : ∀ i, HI volume (u i) (∫ x, u 0 x) := fun i => (du i).hi.cv (by
    --> i : Fin (n + 2)  ⊢ ∫ (x : Fin (n + 2) → Xs), u i x = ∫ (x : Fin (n + 2) → Xs), u 0 x
    rw [← int_perm (u 0) (Equiv.swap 0 i)]; congr 1; ext x
    --> x : Fin (n + 2) → Xs  ⊢ u i x = u 0 (x ∘ ⇑(Equiv.swap 0 i))
    have := gi_perm (h fun j => (x (Equiv.swap 0 i j)).2).s (h fun j => (x j).2).s (Equiv.swap 0 i) _ (fun y => as (Equiv.swap 0 i) fun j => (y j, (x j).2)) 0 fun j => (x j).1
    --> this : gi 0 (cp f fun j => (x ((Equiv.swap 0 i) j)).2) ((fun j => (x j).1) ∘ ⇑(Equiv.swap 0 i)) = ‖sgn (Equiv.swap 0 i)‖ ^ 2 * gi ((Equiv.swap 0 i) 0) (cp f fun j => (x j).2) fun j => (x j).1
    rw [show ‖sgn (Equiv.swap 0 i)‖ = 1 by unfold sgn; rcases Int.units_eq_one_or (Equiv.Perm.sign (Equiv.swap 0 i)) with e | e <;> rw [e] <;> simp] at this
    --> this : gi 0 (cp f fun j => (x ((Equiv.swap 0 i) j)).2) ((fun j => (x j).1) ∘ ⇑(Equiv.swap 0 i)) = 1 ^ 2 * gi ((Equiv.swap 0 i) 0) (cp f fun j => (x j).2) fun j => (x j).1
    simp only [u, as.nrm]; simp [Function.comp_def] at this; /-> this : (gi 0 … fun x_1 => (x ((Equiv.swap 0 i) x_1)).1) = gi i (cp f fun j => (x j).2) fun j => (x j).1  ⊢ (τ * gi i (cp f fun i => (x i).2) fun i => (x i).1) + V (x i).1 * ‖f x‖ ^ 2 = (τ * gi 0 (cp f fun i_1 => ((x ∘ ⇑(Equiv.swap 0 i)) i_1).2) fun i_1 => ((x ∘ ⇑(Equiv.swap 0 i)) i_1).1) + V ((x ∘ ⇑(Equiv.swap 0 i)) 0).1 * ‖f x‖ ^ 2 -/ simp [this])
  have W : ∀ i j, j ∈ Iio i → HI volume (w i j) (∫ x, w 0 1 x) := fun i j m => (dw i j).hi.cv (by
    --> i j : Fin (n + 2);  m : j ∈ Iio i
    --> ⊢ ∫ (x : Fin (n + 2) → Xs), w i j x = ∫ (x : Fin (n + 2) → Xs), w 0 1 x
    obtain ⟨π, p, q⟩ : ∃ π : Equiv.Perm (Fin (n+2)), π 0 = i ∧ π 1 = j := MulAction.is_two_pretransitive_iff.1 (Equiv.Perm.isMultiplyPretransitive (Fin (n+2)) 2) (show (0 : Fin (n+2)) ≠ 1 by simp) (mem_Iio.1 m).ne'
    rw [← int_perm (w 0 1) π]; /-> ⊢ ∫ (x : Fin (n + 2) → Xs), w i j x = ∫ (x : Fin (n + 2) → Xs), w 0 1 (x ∘ ⇑π) -/ simp only [w, as.nrm, Function.comp_apply, p, q])
  have T := ((HI.usum U).add (HI.usum fun i => .sum _ (W i))).add (N.cmul b)
  --> T : HI volume (fun x => ∑ i, u i x + ∑ i, ∑ i_1 < i, w i i_1 x + b * ((starRingEnd ℂ) (f x) * f x).re) (((∑ i, ∫ (x : Fin (n + 2) → Xs), u 0 x) + ∑ i, ∑ i < i, ∫ (x : Fin (n + 2) → Xs), w 0 1 x) + b * (↑(n + 2).factorial * ⟬F, F⟭))
  have dT := ((Dec.sum univ fun i _ => du i).add (.sum univ fun i _ => .sum (Iio i) fun j _ => dw i j)).add (df.cmul b)
  --> dT : Dec fun x => ∑ i, u i x + ∑ i, ∑ i_1 < i, w i i_1 x + b * ‖f x‖ ^ 2
  simp only [Complex.conj_mul', ← Complex.ofReal_pow, Complex.ofReal_re] at T
  --> T : HI volume (fun x => … + b * ‖f x‖ ^ 2) …
  refine Eq.trans ?_ (T.e.trans (by simp [sum_mul]))
  --> ⊢ ∑ s, En τ (pot V v b) (cp f s) = ∫ (x : Fin (n + 2) → Xs), ∑ i, u i x + ∑ i, ∑ i_1 < i, w i i_1 x + b * ‖f x‖ ^ 2
  rw [dT.int_cp]; refine sum_congr rfl fun s _ => integral_congr_ae (.of_forall fun x => ?_)
  --> s : Fin (n + 2) → Bool;  x✝ : s ∈ univ;  x : Cf (n + 2)
  --> ⊢ (fun x => τ * ∑ i, gi i (cp f s) x + pot V v b x * ‖cp f s x‖ ^ 2) x = cp (fun x => …) s x
  simp only [cp, u, w, pot, add_mul, sum_mul, mul_sum, sum_add_distrib]; /-> ⊢ ∑ i, τ * gi i (cp f s) x + (∑ i, V (x i) * ‖f fun i => (x i, s i)‖ ^ 2 + ∑ x_1, ∑ i < x_1, v ‖x x_1 - x i‖ * ‖f fun i => (x i, s i)‖ ^ 2 + b * ‖f fun i => (x i, s i)‖ ^ 2) = (∑ x_1, τ * gi x_1 (cp f fun i => s i) fun i => x i) + ∑ x_1, V (x x_1) * ‖f fun i => (x i, s i)‖ ^ 2 + ∑ x_1, ∑ x_2 < x_1, v ‖x x_1 - x x_2‖ * ‖f fun i => (x i, s i)‖ ^ 2 + b * ‖f fun i => (x i, s i)‖ ^ 2 -/ ring
end
structure ON {I : Type} [DecidableEq I] (φ : I → Space → ℂ) : Prop where
  n : ∀ p, Nice (φ p)
  o : ∀ p q, ip (φ p) (φ q) = (kd p q : ℝ)
variable {I : Type} [Fintype I] [DecidableEq I] {φ : I → Space → ℂ} (o : ON φ)
def so (φ : I → Space → ℂ) (p : I × Bool) (y : Xs) := (kd y.2 p.2 : ℝ) * φ p.1 y.1
def ip2 (φ : I → Space → ℂ) (g : Space × Space → ℂ) (p : I × I) := ∫ y, conj (φ p.1 y.1 * φ p.2 y.2) * g y
include o
lemma ON.d (p) : Dec (so φ p) := (Dec.comp (F := Xs) (o.n p.1).d continuous_fst 1 (by simp [wt_xs])).tmul
  (Tmp.bdd (f := fun y : Xs => kd y.2 p.2) ((continuous_of_discreteTopology (f := fun b => kd b p.2)).comp continuous_snd) 1 fun y => by unfold kd; split_ifs <;> simp).cx
lemma ON.int (p) {g} (h : Dec g) : ∫ y, conj (so φ p y) * g y = ip (φ p.1) fun y => g (y, p.2) := by
  rw [int_xs ((o.d p).cj.mul h)]; /-> ⊢ ∑ σ, ∫ (y : Space), (starRingEnd ℂ) (so φ p (y, σ)) * g (y, σ) = ip (φ p.1) fun y => g (y, p.2) -/ obtain ⟨p, _ | _⟩ := p <;> simp [so, ip, kd]
def ON.K : CAR (I × Bool) Fk where
  a p := AN (o.d p)
  c p := CR (o.d p)
  adj _ := CR_adj _
  ac p q := AN_CR _ _ (by
    --> ⊢ ∫ (y : Xs), (starRingEnd ℂ) (so φ p y) * so φ q y = ↑(if p = q then 1 else 0)
    rw [o.int p (o.d q)]; obtain ⟨p, σ⟩ := p; obtain ⟨q, τ⟩ := q
    --> p : I;  σ : Bool;  q : I;  τ : Bool
    --> ⊢ (ip (φ (p, σ).1) fun y => so φ (q, τ) (y, (p, σ).2)) = ↑(if (p, σ) = (q, τ) then 1 else 0)
    by_cases h : σ = τ
    --> h : σ = τ
    · simp [so, h, o.o, kd]
    --> h : ¬σ = τ
    · simp [so, h, ip, kd])
  aa _ _ := AN_AN _ _
  cc _ _ := CR_CR _ _
lemma ON.a1 (F : Fk) (n x p σ) : (o.K.a (p, σ) F).f n x = ip (φ p) (s1 (F.f (n+1)) x σ) := o.int _ ((F.d _).hd x)
lemma ON.a2 (F : Fk) (n x) (p : I × I) (σ τ) : (o.K.a (p.2, τ) (o.K.a (p.1, σ) F)).f n x = ip2 φ (s2 (F.f (n+2)) x σ τ) p := by
  refine Eq.trans ?_ (integral_prod_symm _ (((o.n p.1).d.ten (o.n p.2).d).cj.mul ((F.d _).two x σ τ)).int).symm
  --> ⊢ … = ∫ (y : Space) (x_1 : Space), (starRingEnd ℂ) (φ p.1 (x_1, y).1 * φ p.2 (x_1, y).2) * F.f (n + 2) (((x_1, y).1, σ) ∷ ((x_1, y).2, τ) ∷ x)
  simp only [o.a1, ip, s1, ← integral_const_mul, map_mul]; congr! 4; /-> x✝¹ x✝ : Space  ⊢ (starRingEnd ℂ) (φ p.2 x✝¹) * ((starRingEnd ℂ) (φ p.1 x✝) * F.f (n + 1 + 1) ((x✝, σ) ∷ (x✝¹, τ) ∷ x)) = (starRingEnd ℂ) (φ p.1 x✝) * (starRingEnd ℂ) (φ p.2 x✝¹) * F.f (n + 2) ((x✝, σ) ∷ (x✝¹, τ) ∷ x) -/ ring
lemma ON.q1 {n F} (d : F ∈ Deg (n+1)) (A) : HI volume (fun x => ∑ σ, qf univ A fun p => ip (φ p) (s1 (F.f (n+1)) x σ)) (n.factorial * ∑ p, ∑ q, A p q * o.K.γ F p q) := by
  simp only [qf, ← o.a1]
  --> ⊢ HI volume (fun x => ∑ σ, ∑ x_1, ∑ x_2, A x_1 x_2 * ((starRingEnd ℂ) (((o.K.a (x_1, σ)) F).f n x) * ((o.K.a (x_2, σ)) F).f n x).re) …
  refine (HI.usum fun σ => .usum fun p => .usum fun q => (deg_hi (F := o.K.a (p, σ) F) (deg_an (o.d _) d) (o.K.a (q, σ) F)).cmul (A p q)).cv ?_
  --> ⊢ ∑ i, ∑ i_1, ∑ i_2, A i_1 i_2 * (↑n.factorial * ⟬(o.K.a (i_1, i)) F, (o.K.a (i_2, i)) F⟭) = ↑n.factorial * ∑ p, ∑ q, A p q * o.K.γ F p q
  simp only [CAR.γ, CAR.g, mul_sum]; rw [← sum_comm_cycle]; congr! 3; /-> x✝² : I;  a✝² : x✝² ∈ univ;  x✝¹ : I;  a✝¹ : x✝¹ ∈ univ;  x✝ : Bool;  a✝ : x✝ ∈ univ  ⊢ A x✝² x✝¹ * (↑n.factorial * ⟬(o.K.a (x✝², x✝)) F, (o.K.a (x✝¹, x✝)) F⟭) = ↑n.factorial * (A x✝² x✝¹ * ⟬(o.K.a (x✝², x✝)) F, (o.K.a (x✝¹, x✝)) F⟭) -/ ring
lemma ON.q2 {n F} (d : F ∈ Deg (n+2)) (A) : HI volume (fun x => ∑ σ, ∑ τ, qf univ A (ip2 φ (s2 (F.f (n+2)) x σ τ))) (n.factorial * ∑ p, ∑ q, A p q * o.K.Γ F p.1 p.2 q.1 q.2) := by
  simp only [qf, ← o.a2]
  --> ⊢ HI volume (fun x => ∑ x_1, ∑ τ, ∑ x_2, ∑ x_3, A x_2 x_3 * ((starRingEnd ℂ) (((o.K.a (x_2.2, τ)) ((o.K.a (x_2.1, x_1)) F)).f n x) * ((o.K.a (x_3.2, τ)) ((o.K.a (x_3.1, x_1)) F)).f n x).re) …
  refine (HI.usum fun σ => .usum fun τ => .usum fun p : I × I => .usum fun q : I × I => (deg_hi (F := o.K.a (p.2, τ) (o.K.a (p.1, σ) F)) (deg_an (o.d _) (deg_an (o.d _) d)) (o.K.a (q.2, τ) (o.K.a (q.1, σ) F))).cmul (A p q)).cv ?_
  --> ⊢ ∑ i, ∑ i_1, ∑ i_2, ∑ i_3, A i_2 i_3 * (↑n.factorial * ⟬(o.K.a (i_2.2, i_1)) ((o.K.a (i_2.1, i)) F), (o.K.a (i_3.2, i_1)) ((o.K.a (i_3.1, i)) F)⟭) = ↑n.factorial * …
  simp only [CAR.Γ, CAR.G, Fintype.sum_bool, mul_sum, ← sum_add_distrib]; congr! 2; /-> x✝¹ : I × I;  a✝¹ : x✝¹ ∈ univ;  x✝ : I × I;  a✝ : x✝ ∈ univ  ⊢ (long) -/ ring
omit o in
lemma qf_hi' {E κ : Type} [MeasureSpace E] [Fintype κ] {w : E → ℝ} {f : κ → E → ℂ} {M : κ → κ → ℝ} (h : ∀ i j, HI volume (fun x => w x * (conj (f i x) * f j x)) (M i j : ℂ)) (c : κ → ℂ) : HI volume (fun x => w x * ‖∑ i, c i * f i x‖ ^ 2) (qf univ M c) := by
  have := ((HI.usum fun i => .usum fun j => (h i j).cmul (conj (c i) * c j)).cg (g := fun x => Complex.ofReal (w x * ‖∑ i, c i * f i x‖ ^ 2)) fun x => by
    --> x : E
    --> ⊢ ∑ i, ∑ i_1, (starRingEnd ℂ) (c i) * c i_1 * (↑(w x) * ((starRingEnd ℂ) (f i x) * f i_1 x)) = ↑(w x * ‖∑ i, c i * f i x‖ ^ 2)
    push_cast; rw [← Complex.conj_mul', map_sum, sum_mul_sum]; simp only [mul_sum, map_mul]; congr! 2; ring).re
  --> this : HI volume (fun x => (↑(w x * ‖∑ i, c i * f i x‖ ^ 2)).re) (∑ i, ∑ i_1, (starRingEnd ℂ) (c i) * c i_1 * ↑(M i i_1)).re
  exact this.cv (by simp only [Complex.re_sum, Complex.re_mul_ofReal, qf, mul_comm (M _ _)])
lemma ON.bes {f} (h : Dec f) : qf univ kd (fun p => ip (φ p) f) ≤ ∫ x, (conj (f x) * f x).re := by
  have a := qf_hi' (w := fun _ => 1) (f := φ) (M := kd) (fun i j => by simpa [o.o] using (o.n i).d.ip (o.n j).d) fun p => ip (φ p) f
  --> a : HI volume (fun x => 1 * ‖∑ i, ip (φ i) f * φ i x‖ ^ 2) (qf univ kd fun p => ip (φ p) f)
  have := ((HI.usum fun p => ((o.n p).d.ip h).cmul (conj (ip (φ p) f))).re.cmul 2).le (a.add (h.cj.mul h).re.hi) fun x => by
    --> x : Space
    --> ⊢ 2 * (∑ i, (starRingEnd ℂ) (ip (φ i) f) * ((starRingEnd ℂ) (φ i x) * f x)).re ≤ 1 * ‖∑ i, ip (φ i) f * φ i x‖ ^ 2 + ((starRingEnd ℂ) (f x) * f x).re
    simp only [← mul_assoc, ← sum_mul, ← map_mul, ← map_sum]; generalize ∑ p, ip (φ p) f * φ p x = z
    --> z : ℂ  ⊢ 2 * ((starRingEnd ℂ) z * f x).re ≤ 1 * ‖z‖ ^ 2 + ((starRingEnd ℂ) (f x) * f x).re
    simp [nsq]; /-> ⊢ 2 * (z.re * (f x).re + z.im * (f x).im) ≤ z.re ^ 2 + z.im ^ 2 + ((f x).re * (f x).re + (f x).im * (f x).im) -/ linarith [sq_nonneg (z.re - (f x).re), sq_nonneg (z.im - (f x).im)]
  --> this : 2 * (∑ i, (starRingEnd ℂ) (ip (φ i) f) * ip (φ i) f).re ≤ (qf univ kd fun p => ip (φ p) f) + ∫ (x : Space), ((starRingEnd ℂ) (f x) * f x).re
  rw [show (∑ p, conj (ip (φ p) f) * ip (φ p) f).re = qf univ kd (fun p => ip (φ p) f) by simp [qf, kd]] at this; /-> this : (2 * qf univ kd fun p => ip (φ p) f) ≤ … -/ linarith
lemma ON.rdm {F} (d : F ∈ Deg 18) : RDM ⟬F, F⟭ (o.K.γ F) (o.K.Γ F) := o.K.rdm F fun σ x => by
  --> ⊢ ∑ r, o.K.g (∑ p, x p • (o.K.a (p, σ)) F) r r ≤ 17 * ⟬∑ p, x p • (o.K.a (p, σ)) F, ∑ p, x p • (o.K.a (p, σ)) F⟭
  have d : ∑ p, x p • o.K.a (p, σ) F ∈ Deg (16+1) := sum_mem fun p _ => Submodule.smul_mem _ _ (deg_an (o.d _) d)
  generalize ∑ p, x p • o.K.a (p, σ) F = G at *
  --> G : Fk;  d : G ∈ Deg (16 + 1)  ⊢ ∑ r, o.K.g G r r ≤ 17 * ⟬G, G⟭
  have := (o.q1 d kd).le (((G.d 17).cj.mul (G.d 17)).re.fub1.cv (deg_hi d G).e) fun x => sum_le_sum fun σ _ => o.bes (((G.d 17).hd x).sp σ)
  --> this : ↑(Nat.factorial 16) * ∑ p, ∑ q, kd p q * o.K.γ G p q ≤ ↑(16 + 1).factorial * ⟬G, G⟭
  simp [kd, CAR.γ, Nat.factorial, Fintype.sum_prod_type] at this ⊢; /-> this : 20922789888000 * ∑ x, (o.K.g G (x, true) (x, true) + o.K.g G (x, false) (x, false)) ≤ 355687428096000 * ‖G‖ ^ 2  ⊢ ∑ x, (o.K.g G (x, true) (x, true) + o.K.g G (x, false) (x, false)) ≤ 17 * ‖G‖ ^ 2 -/ linarith
def ON.E (A : I → I → ℝ) (B : I × I → I × I → ℝ) (b : ℝ) (F : Fk) := ∑ p, ∑ q, A p q * o.K.γ F p q + (∑ p, ∑ q, B p q * o.K.Γ F p.1 p.2 q.1 q.2) / 2 + b * ⟬F, F⟭
omit o in lemma s153 : ∑ i : Fin 18, (i:ℝ) = 153 := by norm_cast
lemma ON.lower {F : Fk} (d : F ∈ Deg 18) (h : ∀ s, Nice (cp (F.f 18) s)) {V v} (a : Bd V) (c : Bd fun x : Space => v ‖x‖) {τ A B} (b)
    (h1 : ∀ f, Nice f → qf univ A (fun p => ip (φ p) f) ≤ e1 τ V f) (h2 : ∀ g, Dec g → qf univ B (ip2 φ g) ≤ e2 v g) (p : 0 ≤ o.E A B b F) : 0 ≤ ∑ s, En τ (pot V v b) (cp (F.f 18) s) := by
  obtain ⟨x, y, X, Y, e⟩ := reduce (n := 16) d h a c τ b
  --> x y : ℝ;  X : HI volume (fun x => ∑ σ, e1 τ V (s1 (F.f (16 + 2)) x σ)) x
  --> Y : HI volume (fun x => ∑ σ, ∑ ρ, e2 v (s2 (F.f (16 + 2)) x σ ρ)) y
  --> e : ∑ s, En τ (pot V v b) (cp (F.f (16 + 2)) s) = (↑16 + 2) * x + (∑ i, ↑↑i) * y + b * (↑(16 + 2).factorial * ⟬F, F⟭)
  have k := (o.q1 d A).le X fun x => sum_le_sum fun σ _ => h1 _ (s1_nice h x σ).1
  --> k : ↑(Nat.factorial 17) * ∑ p, ∑ q, A p q * o.K.γ F p q ≤ x
  have l := (o.q2 d B).le Y fun x => sum_le_sum fun σ _ => sum_le_sum fun τ _ => h2 _ ((F.d _).two x σ τ)
  --> l : ↑(Nat.factorial 16) * ∑ p, ∑ q, B p q * o.K.Γ F p.1 p.2 q.1 q.2 ≤ y
  rw [e, s153]; unfold ON.E at p; norm_num only at k l ⊢; /-> p : 0 ≤ ∑ p, ∑ q, A p q * o.K.γ F p q + (∑ p, ∑ q, B p q * o.K.Γ F p.1 p.2 q.1 q.2) / 2 + b * ⟬F, F⟭;  k : 355687428096000 * ∑ p, ∑ q, A p q * o.K.γ F p q ≤ x;  l : 20922789888000 * ∑ p, ∑ q, B p q * o.K.Γ F p.1 p.2 q.1 q.2 ≤ y  ⊢ 0 ≤ 18 * x + 153 * y + b * (6402373705728000 * ⟬F, F⟭) -/ linarith
/-- States built from the orbitals alone. -/
def ON.Spn : Submodule ℝ Fk where
  carrier := {F | (∀ n s, Nice (cp (F.f n) s)) ∧ ∀ n y x, F.f (n+1) (y ∷ x) = ∑ p, so φ p y * (o.K.a p F).f n x}
  zero_mem' := ⟨fun _ _ => .zero, by simp⟩
  add_mem' a b := ⟨fun n s => (a.1 n s).add (b.1 n s), fun n y x => by simp [a.2, b.2, mul_add, sum_add_distrib]⟩
  smul_mem' r _ a := ⟨fun n s => (a.1 n s).cmul r, fun n y x => by simp [a.2, mul_sum, mul_left_comm]⟩
lemma ON.spn_c {F} (h : F ∈ o.Spn) (q) : o.K.c q F ∈ o.Spn := by
  have cf : ∀ F, (o.K.c q F).f = Cr (so φ q) F.f := fun _ => rfl
  constructor
  --> ⊢ ∀ (n : ℕ) (s : Fin n → Bool), Nice (cp (((o.K.c q) F).f n) s)
  · rintro (_ | n) s; /-> s : Fin 0 → Bool  ⊢ Nice (cp (((o.K.c q) F).f 0) s) -/ · exact .zero
    --> n : ℕ;  s : Fin (n + 1) → Bool  ⊢ Nice (cp (((o.K.c q) F).f (n + 1)) s)
    rw [cf]; unfold cp; simp only [Cr]
    --> ⊢ Nice fun x => ∑ x_1, (-1) ^ ↑x_1 * (so φ q (x x_1, s x_1) * F.f n fun j => (x (x_1.succAbove j), s (x_1.succAbove j)))
    apply Nice.sum; intro i _; apply Nice.cmul
    --> i : Fin (n + 1);  a✝ : i ∈ univ
    --> ⊢ Nice fun x => so φ q (x i, s i) * F.f n fun j => (x (i.succAbove j), s (i.succAbove j))
    have d : ∀ {f : Space → ℂ} {g : Cf n → ℂ}, Dec f → Dec g → Dec fun x : Cf (n+1) => f (x i) * g fun j => x (i.succAbove j) := fun a b =>
      (a.ten b).comp (u := fun x : Cf (n+1) => (x i, fun j => x (i.succAbove j))) (by fun_prop) 1 fun x => by rw [one_mul, wt_pi, Fin.prod_univ_succAbove _ i]; /-> f✝ : Space → ℂ;  g✝ : Cf n → ℂ;  a : Dec f✝;  b : Dec g✝;  x : Cf (n + 1)  ⊢ wt (x i) * ∏ i_1, wt (x (i.succAbove i_1)) ≤ wt (x i, fun j => x (i.succAbove j)) -/ rfl
    have k : ∀ {f : Space → ℂ} {g : Cf n → ℂ}, Nice f → Nice g → Nice fun x : Cf (n+1) => f (x i) * g fun j => x (i.succAbove j) := fun {f g} a b => by
      --> f : Space → ℂ;  g : Cf n → ℂ;  a : Nice f;  b : Nice g
      --> ⊢ Nice fun x => f (x i) * g fun j => x (i.succAbove j)
      have s : Sm fun x : Cf (n+1) => f (x i) := a.s.comp (by fun_prop)
      have t : Sm fun x : Cf (n+1) => g fun j => x (i.succAbove j) := b.s.comp (by fun_prop)
      refine ⟨s.mul t, d a.d b.d, fun v => ?_⟩
      --> v : Cf (n + 1)  ⊢ Dec (D v fun x => f (x i) * g fun j => x (i.succAbove j))
      refine ((d (a.dd (v i)) b.d).add (d a.d (b.dd fun j => v (i.succAbove j)))).cg ?_
      --> ⊢ … = fun x => (D (v i) f (x i) * g fun j => x (i.succAbove j)) + f (x i) * D (fun j => v (i.succAbove j)) g fun j => x (i.succAbove j)
      rw [D_mul s t]; ext x; congr 2
      --> x : Cf (n + 1)  ⊢ D v (fun x => f (x i)) x = D (v i) f (x i)
      exacts [D_eq s a.s fun _ => rfl, D_eq t b.s fun _ => rfl]
    exact k ((o.n q.1).cmul (kd (s i) q.2 : ℝ)) (h.1 n fun j => s (i.succAbove j))
  --> ⊢ ∀ (n : ℕ) (y : Xs) (x : Fin n → Xs), ((o.K.c q) F).f (n + 1) (y ∷ x) = ∑ p, so φ p y * ((o.K.a p) ((o.K.c q) F)).f n x
  · intro n y x
    --> n : ℕ;  y : Xs;  x : Fin n → Xs
    simp only [o.K.ac, Fk.sub, Fk.smul, cf, Cr_cons, mul_sub, sum_sub_distrib]; congr 1
    --> ⊢ so φ q y * F.f n x = ∑ x_1, so φ x_1 y * (↑(if x_1 = q then 1 else 0) * F.f n x)
    · simp [apply_ite Complex.ofReal]
    --> ⊢ Cr (so φ q) (sl y F.f) n x = ∑ x_1, so φ x_1 y * Cr (so φ q) ((o.K.a x_1) F).f n x
    · rcases n with _ | n; /-> x : Fin 0 → Xs  ⊢ Cr (so φ q) (sl y F.f) 0 x = ∑ x_1, so φ x_1 y * Cr (so φ q) ((o.K.a x_1) F).f 0 x -/ · simp [Cr]
      --> x : Fin (n + 1) → Xs
      --> ⊢ Cr (so φ q) (sl y F.f) (n + 1) x = ∑ x_1, so φ x_1 y * Cr (so φ q) ((o.K.a x_1) F).f (n + 1) x
      simp only [Cr, sl, h.2, mul_sum]; rw [sum_comm]; congr! 2; /-> a✝¹ : x✝¹ ∈ univ;  x✝ : Fin (n + 1);  a✝ : x✝ ∈ univ  ⊢ (-1) ^ ↑x✝ * (so φ q (x x✝) * (so φ x✝¹ y * ((o.K.a x✝¹) F).f n fun j => x (x✝.succAbove j))) = so φ x✝¹ y * ((-1) ^ ↑x✝ * (so φ q (x x✝) * ((o.K.a x✝¹) F).f n fun j => x (x✝.succAbove j))) -/ ring
lemma ON.ex {F} (h : F ∈ o.Spn) (n y σ x) : F.f (n+1) ((y, σ) ∷ x) = ∑ p, (o.K.a (p, σ) F).f n x * φ p y := by
  rw [h.2, Fintype.sum_prod_type]; /-> ⊢ ∑ x_1, ∑ y_1, so φ (x_1, y_1) (y, σ) * ((o.K.a (x_1, y_1)) F).f n x = ∑ p, ((o.K.a (p, σ)) F).f n x * φ p y -/ cases σ <;> simp [so, kd, mul_comm]
lemma ON.ex2 {F} (h : F ∈ o.Spn) (n x σ τ y) : s2 (F.f (n+2)) x σ τ y = ∑ p, ip2 φ (s2 (F.f (n+2)) x σ τ) p * (φ p.1 y.1 * φ p.2 y.2) := by
  simp only [← o.a2, Fintype.sum_prod_type]; rw [s2, o.ex h]; refine sum_congr rfl fun p _ => ?_
  --> p : I;  x✝ : p ∈ univ
  --> ⊢ ((o.K.a (p, σ)) F).f (n + 1) ((y.2, τ) ∷ x) * φ p y.1 = ∑ x_1, ((o.K.a (x_1, τ)) ((o.K.a (p, σ)) F)).f n x * (φ p y.1 * φ x_1 y.2)
  have : (o.K.a (p, σ) F).f (n+1) ((y.2, τ) ∷ x) = ∑ q, -φ q y.2 * (o.K.a (p, σ) (o.K.a (q, τ) F)).f n x :=
    (An_hi (o.d _) F _ _).eq (HI.usum fun q => (An_hi (o.d _) (o.K.a (q, τ) F) n x).cmul _) fun z => by
      --> z : Xs
      --> ⊢ (starRingEnd ℂ) (so φ (p, σ) z) * F.f (n + 1 + 1) (z ∷ (y.2, τ) ∷ x) = ∑ i, -φ i y.2 * ((starRingEnd ℂ) (so φ (p, σ) z) * ((o.K.a (i, τ)) F).f (n + 1) (z ∷ x))
      rw [← sw_01, (F.as _).sw (by simp), o.ex h, ← sum_neg_distrib, mul_sum]; congr! 1; /-> a✝ : x✝ ∈ univ  ⊢ (starRingEnd ℂ) (so φ (p, σ) z) * -(((o.K.a (x✝, τ)) F).f (n + 1) (z ∷ x) * φ x✝ y.2) = -φ x✝ y.2 * ((starRingEnd ℂ) (so φ (p, σ) z) * ((o.K.a (x✝, τ)) F).f (n + 1) (z ∷ x)) -/ ring
  rw [this, sum_mul]; congr! 1; rw [o.K.aa, ← zero_sub (o.K.a _ _), Fk.sub, Fk.zero]; /-> a✝ : x✝ ∈ univ  ⊢ -φ x✝ y.2 * (0 - ((o.K.a (x✝, τ)) ((o.K.a (p, σ)) F)).f n x) * φ p y.1 = ((o.K.a (x✝, τ)) ((o.K.a (p, σ)) F)).f n x * (φ p y.1 * φ x✝ y.2) -/ ring
lemma ON.upper {F : Fk} (d : F ∈ Deg 18) (h : F ∈ o.Spn) {V v} (a : Bd V) (c : Bd fun x : Space => v ‖x‖) {τ A B b}
    (h1 : ∀ c, e1 τ V (fun y => ∑ p, c p * φ p y) = qf univ A c) (h2 : ∀ c : I × I → ℂ, e2 v (fun y => ∑ p, c p * (φ p.1 y.1 * φ p.2 y.2)) = qf univ B c) (p : o.E A B b F < 0) : ∃ s, En τ (pot V v b) (cp (F.f 18) s) < 0 := by
  obtain ⟨x, y, X, Y, e⟩ := reduce (n := 16) d (h.1 _) a c τ b
  --> x y : ℝ;  X : HI volume (fun x => ∑ σ, e1 τ V (s1 (F.f (16 + 2)) x σ)) x
  --> Y : HI volume (fun x => ∑ σ, ∑ ρ, e2 v (s2 (F.f (16 + 2)) x σ ρ)) y
  --> e : ∑ s, En τ (pot V v b) (cp (F.f (16 + 2)) s) = (↑16 + 2) * x + (∑ i, ↑↑i) * y + b * (↑(16 + 2).factorial * ⟬F, F⟭)
  have k := (o.q1 d A).eq X fun x => sum_congr rfl fun σ _ => by simp only [← h1, ← o.a1, ← o.ex h]; /-> X : HI volume (fun x => ∑ σ, e1 τ V (s1 (F.f (16 + 2)) x σ)) x✝¹;  e : … = (↑16 + 2) * x✝¹ + (∑ i, ↑↑i) * y + b * (↑(16 + 2).factorial * ⟬F, F⟭);  x : Fin 17 → Xs;  σ : Bool;  x✝ : σ ∈ univ  ⊢ (e1 τ V fun y => F.f (17 + 1) ((y, σ) ∷ x)) = e1 τ V (s1 (F.f (16 + 2)) x σ) -/ rfl
  --> k : ↑(Nat.factorial 17) * ∑ p, ∑ q, A p q * o.K.γ F p q = x
  have l := (o.q2 d B).eq Y fun x => sum_congr rfl fun σ _ => sum_congr rfl fun τ _ => by simp only [← h2, ← o.ex2 h]
  --> l : ↑(Nat.factorial 16) * ∑ p, ∑ q, B p q * o.K.Γ F p.1 p.2 q.1 q.2 = y
  by_contra! n
  --> n : ∀ (s : Fin 18 → Bool), 0 ≤ En τ (pot V v b) (cp (F.f 18) s)  ⊢ False
  have := (Fintype.sum_nonneg n).trans_eq e
  --> this : 0 ≤ (↑16 + 2) * x + (∑ i, ↑↑i) * y + b * (↑(16 + 2).factorial * ⟬F, F⟭)
  rw [s153] at this; unfold ON.E at p; norm_num only at k l this; clear e; /-> p : ∑ p, ∑ q, A p q * o.K.γ F p q + (∑ p, ∑ q, B p q * o.K.Γ F p.1 p.2 q.1 q.2) / 2 + b * ⟬F, F⟭ < 0;  k : 355687428096000 * ∑ p, ∑ q, A p q * o.K.γ F p q = x;  l : 20922789888000 * ∑ p, ∑ q, B p q * o.K.Γ F p.1 p.2 q.1 q.2 = y;  this : 0 ≤ 18 * x + 153 * y + b * (6402373705728000 * ⟬F, F⟭) -/ linarith
lemma ON.spin {F} (h : F ∈ o.Spn) (σ τ n x) : (o.K.S σ τ F).f (n+1) x = ∑ i, (kd (x i).2 σ : ℝ) * F.f (n+1) (Function.update x i ((x i).1, τ)) := by
  have cf : ∀ q F, (o.K.c q F).f = Cr (so φ q) F.f := fun _ _ => rfl
  simp only [CAR.S, LinearMap.sum_apply, LinearMap.comp_apply, Fk.sum, cf, Cr]; rw [sum_comm]; refine sum_congr rfl fun i _ => ?_
  --> i : Fin (n + 1);  x✝ : i ∈ univ
  --> ⊢ ∑ x_1, (-1) ^ ↑i * (so φ (x_1, σ) (x i) * ((o.K.a (x_1, τ)) F).f n fun j => x (i.succAbove j)) = …
  have := F.as _ i.cycleRange (Function.update x i ((x i).1, τ) ∘ i.cycleRange.symm)
  --> this : F.f (n + 1) ((Function.update x i ((x i).1, τ) ∘ ⇑(Equiv.symm i.cycleRange)) ∘ ⇑i.cycleRange) = sgn i.cycleRange * F.f (n + 1) (Function.update x i ((x i).1, τ) ∘ ⇑(Equiv.symm i.cycleRange))
  rw [Function.comp_assoc, Equiv.symm_comp_self, Function.comp_id, cyc] at this
  --> this : F.f (n + 1) (Function.update x i ((x i).1, τ)) = sgn i.cycleRange * F.f (n + 1) (Function.update x i ((x i).1, τ) i ∷ fun j => Function.update x i ((x i).1, τ) (i.succAbove j))
  rw [this, Function.update_self, o.ex h]; simp only [mul_sum]; congr! 1; simp [sgn, so]; /-> x✝ : I;  a✝ : x✝ ∈ univ  ⊢ (-1) ^ ↑i * (↑(kd (x i).2 σ) * φ x✝ (x i).1 * ((o.K.a (x✝, τ)) F).f n fun j => x (i.succAbove j)) = ↑(kd (x i).2 σ) * ((-1) ^ ↑i * ((((o.K.a (x✝, τ)) F).f n fun j => x (i.succAbove j)) * φ x✝ (x i).1)) -/ ring
lemma ON.vac : ∃ F, (F ∈ Deg 0 ∧ F ∈ o.Spn) ∧ ⟬F, F⟭ = 1 ∧ ∀ p, o.K.a p F = 0 := by
  have d : ∀ {E : Type} [TopologicalSpace E] [MeasureSpace E] [WS E] [SigmaFinite (volume : Measure E)] (n), Dec fun _ : Fin n → E => (if n = 0 then 1 else 0 : ℂ) := fun n => by
    --> n : ℕ  ⊢ Dec fun x => if n = 0 then 1 else 0
    rcases n with _ | n; /-> ⊢ Dec fun x => if 0 = 0 then 1 else 0 -/ · exact ⟨continuous_const, fun k => ⟨1, by simp [wt_pi]⟩⟩
    --> ⊢ Dec fun x => if n + 1 = 0 then 1 else 0
    exact .zero
  --> d : ∀ {E : Type} [inst : TopologicalSpace E] [inst_1 : MeasureSpace E] [inst_2 : WS E] [inst_3 : SigmaFinite volume] (n : ℕ), Dec fun x => if n = 0 then 1 else 0
  obtain ⟨F, e⟩ : ∃ F : Fk, F.f = fun n _ => if n = 0 then 1 else 0 := ⟨⟨_, d, fun n => by rcases n with _ | n; exacts [.zero _, by simp [AS]], 1, fun n h => by ext; simp; omega⟩, rfl⟩
  --> F : Fk;  e : F.f = fun n x => if n = 0 then 1 else 0
  have z : ∀ p, o.K.a p F = 0 := fun p => Fk.ext fun n x => by simp [ON.K, AN_f, An, e]
  have g : F ∈ Deg 0 := fun k h x => by simp [e, h]
  refine ⟨F, ⟨g, fun n s => ?_, by simp [z, e]⟩, ?_, z⟩
  --> n : ℕ;  s : Fin n → Bool  ⊢ Nice (cp (F.f n) s)
  · rw [e]; /-> ⊢ Nice (cp ((fun n x => if n = 0 then 1 else 0) n) s) -/ exact ⟨contDiff_const, d n, fun v => by unfold cp; rw [D_const]; /-> v : Cf n  ⊢ Dec fun x => 0 -/ exact .zero⟩
  --> ⊢ ⟬F, F⟭ = 1
  · have := (deg_hi g F).e.symm; generalize ⟬F, F⟭ = r at *; /-> r : ℝ;  this : ↑(Nat.factorial 0) * r = ∫ (x : Fin 0 → Xs), ((starRingEnd ℂ) (F.f 0 x) * F.f 0 x).re  ⊢ r = 1 -/ simpa [e, Measure.real, volume_pi] using this
/-- Generated by creation operators from the vacuum. -/
inductive ON.Gen (v : Fk) : Fk → Prop
  | v : ON.Gen v v
  | c (p) {F} : ON.Gen v F → ON.Gen v (o.K.c p F)
  | l (r : ℝ) {F G} : ON.Gen v F → ON.Gen v G → ON.Gen v (r • F - G)
lemma ON.gen_a {v F} (z : ∀ p, o.K.a p v = 0) (h : o.Gen v F) (p) : o.Gen v (o.K.a p F) := by
  induction h with
  --> ⊢ o.Gen v ((o.K.a p) v)
  | v => simpa [z] using ON.Gen.l (o := o) (v := v) 1 .v .v
  --> q : I × Bool;  a : o.Gen v F✝;  b : o.Gen v ((o.K.a p) F✝)  ⊢ o.Gen v ((o.K.a p) ((o.K.c q) F✝))
  | c q a b => rw [o.K.ac]; /-> ⊢ o.Gen v ((if p = q then 1 else 0) • F✝ - (o.K.c q) ((o.K.a p) F✝)) -/ exact .l _ a (b.c q)
  --> r : ℝ;  a✝¹ : o.Gen v F✝;  a✝ : o.Gen v G✝;  a : o.Gen v ((o.K.a p) F✝);  b : o.Gen v ((o.K.a p) G✝)
  --> ⊢ o.Gen v ((o.K.a p) (r • F✝ - G✝))
  | l r _ _ a b => simpa using ON.Gen.l r a b
lemma ON.gen_s {v F} (z : v ∈ o.Spn) (h : o.Gen v F) : F ∈ o.Spn := by
  induction h with
  --> ⊢ v ∈ o.Spn
  | v => exact z
  --> q : I × Bool;  a✝ : o.Gen v F✝;  b : F✝ ∈ o.Spn  ⊢ (o.K.c q) F✝ ∈ o.Spn
  | c q _ b => exact o.spn_c b q
  --> r : ℝ;  a✝¹ : o.Gen v F✝;  a✝ : o.Gen v G✝;  a : F✝ ∈ o.Spn;  b : G✝ ∈ o.Spn  ⊢ r • F✝ - G✝ ∈ o.Spn
  | l r _ _ a b => exact sub_mem (Submodule.smul_mem _ _ a) b
end Z
end
end PartH
section PartI
open MeasureTheory Finset ComplexConjugate Filter Topology
set_option synthInstance.maxSize 2000
noncomputable section
namespace Z
open Numerics
variable {n : ℕ}
def NN (u : Cf n → ℝ) := ∃ v, 0 ≤ v ∧ HI volume u v
lemma NN.add {u w : Cf n → ℝ} : NN u → NN w → NN fun x => u x + w x := fun ⟨_, a, b⟩ ⟨_, c, d⟩ => ⟨_, add_nonneg a c, b.add d⟩
lemma NN.cmul {u : Cf n → ℝ} (h : NN u) (c : ℝ) (k : 0 ≤ c := by norm_num) : NN fun x => c * u x := let ⟨_, a, b⟩ := h; ⟨_, mul_nonneg k a, b.cmul c⟩
lemma NN.sum {ι : Type} (s : Finset ι) {u : ι → Cf n → ℝ} (h : ∀ i ∈ s, NN (u i)) : NN fun x => ∑ i ∈ s, u i x := by choose! v a b using h; /-> v : ι → ℝ;  a : ∀ i ∈ s, 0 ≤ v i;  b : ∀ i ∈ s, HI volume (u i) (v i) -/ exact ⟨_, sum_nonneg a, .sum s b⟩
lemma NN.of {u : Cf n → ℝ} (h : Integrable u) (k : ∀ᵐ x, 0 ≤ u x) : NN u := ⟨_, integral_nonneg_of_ae k, h, rfl⟩
structure Sg (f : Cf n → ℂ) (i : Fin n) (d : Cf n → Space) : Prop where
  c : Continuous d
  p : ∀ᵐ x, 0 < ‖d x‖
  i2 : Integrable fun x => ‖f x‖ ^ 2 / ‖d x‖ ^ 2
  l : ∫ x, ‖f x‖ ^ 2 / ‖d x‖ ^ 2 ≤ 4 * ∫ x, gi i f x
lemma sg_gen {f : Cf (n+1) → ℂ} (h : Nice f) (i : Fin (n+1)) (c : Cf n → Space) (cc : Continuous c) : Sg f i fun x => x i - c fun j => x (i.succAbove j) := by
  have m := (volume_preserving_piFinSuccAbove (fun _ => Space) i).symm
  --> m : MeasurePreserving (⇑(MeasurableEquiv.piFinSuccAbove (fun x => Space) i).symm) volume volume
  have em := (MeasurableEquiv.piFinSuccAbove (fun _ => Space) i).symm.measurableEmbedding
  --> em : MeasurableEmbedding ⇑(MeasurableEquiv.piFinSuccAbove (fun x => Space) i).symm
  let e : Space × Cf n → Cf (n+1) := fun p => i.insertNth p.1 p.2
  change MeasurePreserving e (volume.prod volume) _ at m; change MeasurableEmbedding e at em
  --> m : MeasurePreserving e (volume.prod volume) volume
  have e0 : ∀ p, e p i = p.1 := by simp [e]
  have es : ∀ p j, e p (i.succAbove j) = p.2 j := by simp [e]
  have se : Sm e := contDiff_pi.2 ((Fin.forall_iff_succAbove i).2 (by simp only [e0, es]; /-> ⊢ (ContDiff ℝ ↑⊤ fun x => x.1) ∧ ∀ (i : Fin n), ContDiff ℝ ↑⊤ fun x => x.2 i -/ exact ⟨by fun_prop, by fun_prop⟩))
  clear_value e
  have dd : ∀ {g : Cf (n+1) → ℂ}, Dec g → ∀ z, Dec fun y => g (e (y, z)) := fun k z => k.comp (se.continuous.comp (by fun_prop)) 1 fun y => by
    --> k : Dec g✝;  z : Cf n;  y : Space  ⊢ wt y ≤ 1 * wt (e (y, z))
    rw [one_mul, wt_pi, Fin.prod_univ_succAbove _ i]; simp only [e0, es]; /-> ⊢ wt y ≤ wt y * ∏ x, wt (z x) -/ exact le_mul_of_one_le_right (wt_pos _).le (WS.one_le z)
  have s : ∀ z, Sm fun y => f (e (y, z)) := fun z => h.s.comp (se.comp (by fun_prop))
  have de : ∀ z v, D v (fun y => f (e (y, z))) = fun y => D (Pi.single i v) f (e (y, z)) := fun z v => funext fun y => D_eq (s z) h.s fun t => congrArg f (funext ((Fin.forall_iff_succAbove i).2 (by simp [e0, es])))
  have N := fun z => Nice.shift ⟨s z, dd h.d z, fun v => de z v ▸ dd (h.dd _) z⟩ (c z)
  --> N : ∀ (z : Cf n), Nice fun x => f (e (x + c z, z))
  let u := fun p : Space × Cf n => ‖f (e p)‖ ^ 2 / ‖p.1 - c p.2‖ ^ 2
  have A : ∀ z, HI volume (fun y => u (y, z)) _ := fun z => HI.unshift ⟨sing_int (N z).d.sq (n := 2) (by simp), rfl⟩ (c z) (by simp [u])
  --> A : ∀ (z : Cf n), HI volume (fun y => u (y, z)) (∫ (x : Space), ‖f (e (x + c z, z))‖ ^ 2 / ‖x‖ ^ 2)
  have B : ∀ z, ∫ y, u (y, z) ≤ 4 * ∫ y, gi i f (e (y, z)) := fun z => by
    --> z : Cf n  ⊢ ∫ (y : Space), u (y, z) ≤ 4 * ∫ (y : Space), gi i f (e (y, z))
    rw [(A z).e, ← integral_add_right_eq_self (fun y => gi i f (e (y, z))) (c z)]; refine (hardy (N z)).trans_eq ?_
    --> ⊢ 4 * ∫ (x : Space), gr (fun x => f (e (x + c z, z))) x = 4 * ∫ (x : Space), gi i f (e (x + c z, z)) ∂volume
    simp only [gr, D_shift _ _ fun y => f (e (y, z)), de, gi]
  have G := m.integrable_comp_of_integrable (h.gi i).int
  --> G : Integrable (gi i f ∘ e) (volume.prod volume)
  have U : Integrable u (volume.prod volume) := by
    have ms : AEStronglyMeasurable u (volume.prod volume) := ((h.d.sq.c.comp se.continuous).measurable.div (Continuous.measurable (by fun_prop))).aestronglyMeasurable
    refine (integrable_prod_iff' ms).2 ⟨.of_forall fun z => (A z).i, (G.integral_prod_right.const_mul 4).mono' ms.prod_swap.norm.integral_prod_right' (.of_forall fun z => ?_)⟩
    --> z : Cf n  ⊢ ‖∫ (x : Space), ‖u (x, z)‖‖ ≤ 4 * ∫ (x : Space), (gi i f ∘ e) (x, z)
    rw [Real.norm_of_nonneg (by positivity)]; /-> ⊢ ∫ (x : Space), ‖u (x, z)‖ ≤ 4 * ∫ (x : Space), (gi i f ∘ e) (x, z) -/ simpa [u] using B z
  refine ⟨by fun_prop, ?_, (m.integrable_comp_emb em).1 (by simpa only [Function.comp_def, e0, es] using U), ?_⟩
  --> ⊢ ∀ᵐ (x : Cf (n + 1)), 0 < ‖x i - c fun j => x (i.succAbove j)‖
  · rw [← m.map_eq, em.ae_map_iff]; simp only [e0, es]
    --> ⊢ ∀ᵐ (x : Space × Cf n) ∂volume.prod volume, 0 < ‖x.1 - c fun j => x.2 j‖
    have ms : MeasurableSet {p : Space × Cf n | 0 < ‖p.1 - c p.2‖} := (isOpen_lt (by fun_prop) (by fun_prop)).measurableSet
    refine (Measure.ae_prod_iff_ae_ae ms).2 ((Measure.ae_ae_comm ms).2 (.of_forall fun z => (volume.ae_ne (c z)).mono (by simp [sub_eq_zero])))
  --> ⊢ ∫ (x : Cf (n + 1)), ‖f x‖ ^ 2 / ‖x i - c fun j => x (i.succAbove j)‖ ^ 2 ≤ 4 * ∫ (x : Cf (n + 1)), gi i f x
  · rw [← m.integral_comp em, ← m.integral_comp em]; simp only [e0, es]
    --> ⊢ ∫ (x : Space × Cf n), ‖f (e x)‖ ^ 2 / ‖x.1 - c fun j => x.2 j‖ ^ 2 ∂volume.prod volume ≤ 4 * ∫ (x : Space × Cf n), gi i f (e x) ∂volume.prod volume
    rw [integral_prod_symm _ U, integral_prod_symm (fun p => gi i f (e p)) G, ← integral_const_mul]
    --> ⊢ ∫ (y : Cf n) (x : Space), u (x, y) ≤ ∫ (a : Cf n), 4 * ∫ (x : Space), gi i f (e (x, a))
    exact integral_mono U.integral_prod_right (G.integral_prod_right.const_mul 4) B
lemma sg_nuc {f : Cf (n+1) → ℂ} (h : Nice f) (i c) : Sg f i fun x => x i - c := sg_gen h i (fun _ => c) continuous_const
lemma sg_el {f : Cf (n+1) → ℂ} (h : Nice f) {i j} (k : j ∈ Iio i) : Sg f i fun x => x i - x j := by
  obtain ⟨j, rfl⟩ := Fin.exists_succAbove_eq (mem_Iio.1 k).ne; /-> j : Fin n;  k : i.succAbove j ∈ Iio i  ⊢ Sg f i fun x => x i - x (i.succAbove j) -/ exact sg_gen h i (· j) (by fun_prop)
lemma GS_bd (F : Facts0) (z) (h : z < 5 := by omega) : Bd fun x : Space => GS z ‖x‖ :=
  ⟨by unfold GS; fun_prop, _, fun x => norm_sum_le_of_le _ fun i m => norm_mul_le_of_le le_rfl (ex_le ((F.2.1 z h).2 i (rg_ m)) _)⟩
lemma vv_bd (F : Facts0) : Bd fun x : Space => 1 / GS 4 ‖x‖ := by
  have p : ∀ x : Space, 0 < GS 4 ‖x‖ := fun x => by linarith [u_pos F (norm_nonneg x)]
  exact ⟨continuous_const.div (GS_bd F 4).1 fun x => (p x).ne', 1 / 0.0000001, fun x => by rw [Real.norm_of_nonneg (one_div_pos.2 (p x)).le]; gcongr; /-> x : Space  ⊢ 1e-7 ≤ GS 4 ‖x‖ -/ exact u_pos F (norm_nonneg x)⟩
lemma VV_bd (F : Facts0) : Bd VV := ⟨(VV_t F).c, _, fun x => norm_sum_le_of_le _ fun _ m => norm_mul_le_of_le le_rfl (ga_le (V_nn F (rg_ m)).1 (V_nn F (rg_ m)).2 x)⟩
def VU (x : Space) := -15 * GS 3 ‖x‖ + -4 * GS 3 ‖x - cB‖
lemma VU_bd (F : Facts0) : Bd VU := let ⟨_, b⟩ := (GS_bd F 3).2; ⟨by unfold VU GS; fun_prop, _, fun x => norm_add_le_of_le (norm_mul_le_of_le le_rfl (b x)) (norm_mul_le_of_le le_rfl (b (x - cB)))⟩
section
variable {f : Cf n → ℂ} {i : Fin n} {d : Cf n → Space} (s : Sg f i d) (h : Nice f) (F : Facts0)
include s h
lemma Sg.i1 : Integrable fun x => 1 / ‖d x‖ * ‖f x‖ ^ 2 := (s.i2.add h.d.sq.int).mono' ((measurable_const.div s.c.norm.measurable).mul h.d.sq.c.measurable).aestronglyMeasurable (.of_forall fun x => by
  --> ⊢ ‖1 / ‖d x‖ * ‖f x‖ ^ 2‖ ≤ ((fun x => ‖f x‖ ^ 2 / ‖d x‖ ^ 2) + fun x => ‖f x‖ ^ 2) x
  have a : 0 ≤ 1 / ‖d x‖ * ‖f x‖ ^ 2 := by positivity
  rw [Real.norm_of_nonneg a, Pi.add_apply]; /-> ⊢ 1 / ‖d x‖ * ‖f x‖ ^ 2 ≤ ‖f x‖ ^ 2 / ‖d x‖ ^ 2 + ‖f x‖ ^ 2 -/ linear_combination a + sq_nonneg (‖f x‖ / ‖d x‖ - ‖f x‖))
include F
lemma Sg.up (z) (hz : z < 3 := by omega) : NN fun x => eps z * gi i f x + (GS z ‖d x‖ - 1 / ‖d x‖) * ‖f x‖ ^ 2 := by
  have a := (h.d.sq.tmul ((GS_bd F z).tmp d s.c)).hi
  --> a : HI volume (fun x => GS z ‖d x‖ * ‖f x‖ ^ 2) (∫ (x : Cf n), GS z ‖d x‖ * ‖f x‖ ^ 2)
  have b := HI.mk (s.i1 h) rfl
  --> b : HI volume (fun x => 1 / ‖d x‖ * ‖f x‖ ^ 2) (∫ (x : Cf n), 1 / ‖d x‖ * ‖f x‖ ^ 2)
  have := b.lea (a.add ((HI.mk s.i2 rfl).cmul (eps z / 4))) (s.p.mono fun x p => by grw [fit_up F hz p]; apply le_of_eq; /-> x : Cf n;  p : 0 < ‖d x‖  ⊢ (GS z ‖d x‖ + eps z / 4 / ‖d x‖ ^ 2) * ‖f x‖ ^ 2 = GS z ‖d x‖ * ‖f x‖ ^ 2 + eps z / 4 * (‖f x‖ ^ 2 / ‖d x‖ ^ 2) -/ ring)
  --> this : ∫ (x : Cf n), 1 / ‖d x‖ * ‖f x‖ ^ 2 ≤ (∫ (x : Cf n), GS z ‖d x‖ * ‖f x‖ ^ 2) + eps z / 4 * ∫ (x : Cf n), ‖f x‖ ^ 2 / ‖d x‖ ^ 2
  exact ⟨_, by nlinarith [s.l, (F.2.1 z (by omega)).1], (((h.gi i).hi.cmul (eps z)).add (a.sub b)).cg fun x => by ring⟩
lemma Sg.dn : NN fun x => (1 / ‖d x‖ - GS 3 ‖d x‖) * ‖f x‖ ^ 2 :=
  .of (by simp only [sub_mul]; exact (s.i1 h).sub (h.d.sq.tmul ((GS_bd F 3).tmp d s.c)).int) (s.p.mono fun x p => mul_nonneg (sub_nonneg.2 (fit_lo F p)) (sq_nonneg _))
lemma Sg.u : NN fun x => (1 / ‖d x‖ - 1 / GS 4 ‖d x‖ - WW ‖d x‖) * ‖f x‖ ^ 2 := by
  have c := s.c
  --> c : Continuous d
  have : Tmp fun x => WW ‖d x‖ := tmp_sum _ _ (by fun_prop) fun k m x => ex_le (by
    --> k : ℕ;  m : k ∈ range 4;  x : Cf n  ⊢ 0 ≤ wa k
    rcases Nat.lt_succ_iff_lt_or_eq.1 (rg_ m) with a | rfl; exacts [(F.2.2.1.2 k a).1.le, F.2.2.1.1.ge]) _
  exact .of (by simp only [sub_mul]; exact ((s.i1 h).sub (h.d.sq.tmul ((vv_bd F).tmp d s.c)).int).sub (h.d.sq.tmul this).int) (s.p.mono fun x p => mul_nonneg (by linarith [(fit_u F p).2]) (sq_nonneg _))
end
lemma tri_fin (f : Fin n → Fin n → ℝ) (s : ∀ i j, f i j = f j i) : ∑ i, ∑ j, f i j = 2 * ∑ i, ∑ j ∈ Iio i, f i j + ∑ i, f i i := …  -- left out, as it's much like another proof
lemma pot_perm (V v b) (π : Equiv.Perm (Fin n)) (x : Cf n) : pot V v b (x ∘ π) = pot V v b x := by
  have t := fun x : Cf n => tri_fin (fun i j => v ‖x i - x j‖) fun i j => by rw [norm_sub_rev]
  --> t : ∀ (x : Cf n), ∑ i, ∑ j, v ‖x i - x j‖ = 2 * ∑ i, ∑ j < i, v ‖x i - x j‖ + ∑ i, v ‖x i - x i‖
  have a := t x; have c := t (x ∘ π)
  --> a : ∑ i, ∑ j, v ‖x i - x j‖ = 2 * ∑ i, ∑ j < i, v ‖x i - x j‖ + ∑ i, v ‖x i - x i‖
  --> c : ∑ i, ∑ j, v ‖(x ∘ ⇑π) i - (x ∘ ⇑π) j‖ = 2 * ∑ i, ∑ j < i, v ‖(x ∘ ⇑π) i - (x ∘ ⇑π) j‖ + ∑ i, v ‖(x ∘ ⇑π) i - (x ∘ ⇑π) i‖
  have : ∑ i, ∑ j, v ‖x (π i) - x (π j)‖ = ∑ i, ∑ j, v ‖x i - x j‖ := Fintype.sum_equiv π _ _ fun i => Fintype.sum_equiv π _ _ fun _ => rfl
  simp only [pot, Function.comp, sub_self, Equiv.sum_comp π fun i => V (x i)] at a c ⊢; /-> a : ∑ i, ∑ j, v ‖x i - x j‖ = 2 * ∑ i, ∑ j < i, v ‖x i - x j‖ + ∑ x, v ‖0‖;  c : ∑ x_1, ∑ x_2, v ‖x (π x_1) - x (π x_2)‖ = 2 * ∑ x_1, ∑ x_2 < x_1, v ‖x (π x_1) - x (π x_2)‖ + ∑ x, v ‖0‖  ⊢ ∑ i, V (x i) + ∑ x_1, ∑ x_2 < x_1, v ‖x (π x_1) - x (π x_2)‖ + b = ∑ i, V (x i) + ∑ i, ∑ j < i, v ‖x i - x j‖ + b -/ linarith
lemma ov_hi {p q : ℝ} (a : 0 < p) (b : 0 < q) (x y : Space) : HI volume (fun z => Real.exp (-p * ‖z - x‖ ^ 2) * Real.exp (-q * ‖z - y‖ ^ 2)) (ov p q ‖x - y‖) :=
  (((g3 (add_pos a b)).cmul (Real.exp (-(p * q / (p + q)) * ‖x - y‖ ^ 2))).cv (mul_comm _ _)).unshift ((p / (p + q)) • x + (q / (p + q)) • y) fun z => by
    --> ⊢ Real.exp (-(p * q / (p + q)) * ‖x - y‖ ^ 2) * Real.exp (-(p + q) * ‖z‖ ^ 2) = Real.exp (-p * ‖z + ((p / (p + q)) • x + (q / (p + q)) • y) - x‖ ^ 2) * Real.exp (-q * ‖z + ((p / (p + q)) • x + (q / (p + q)) • y) - y‖ ^ 2)
    simp only [← Real.exp_add, nrm]; congr 1; simp; field_simp; ring
lemma ov_pos {ι : Type} [Fintype ι] (c p : ι → ℝ) (x : ι → Space) (h : ∀ i, 0 < p i) : 0 ≤ ∑ i, ∑ j, c i * c j * ov (p i) (p j) ‖x i - x j‖ :=
  (HI.usum fun i => .usum fun j => (ov_hi (h i) (h j) (x i) (x j)).cmul _).nn fun z => (mul_self_nonneg (∑ i, c i * Real.exp (-p i * ‖z - x i‖ ^ 2))).trans_eq (by rw [sum_mul_sum]; congr! 2; /-> x✝¹ : ι;  a✝¹ : x✝¹ ∈ univ;  x✝ : ι;  a✝ : x✝ ∈ univ  ⊢ c x✝¹ * Real.exp (-p x✝¹ * ‖z - x x✝¹‖ ^ 2) * (c x✝ * Real.exp (-p x✝ * ‖z - x x✝‖ ^ 2)) = c x✝¹ * c x✝ * (Real.exp (-p x✝¹ * ‖z - x x✝¹‖ ^ 2) * Real.exp (-p x✝ * ‖z - x x✝‖ ^ 2)) -/ ring)
lemma cB_n : ‖cB‖ = RR := by simp [cB, norm_smul, ee]; /-> ⊢ 0 ≤ RR -/ norm_num [RR]
lemma onsager (F : Facts0) (x : Cf 18) : cst + ∑ i, VV (x i) + 15 * ∑ i, GS 0 ‖x i‖ + 4 * ∑ i, GS 1 ‖x i - cB‖ ≤ 60 / RR + ∑ i, ∑ j ∈ Iio i, WW ‖x i - x j‖ := by
  let P : ℕ → Space := fun c => if c = 0 then 0 else cB
  obtain ⟨U, hU⟩ : ∃ U : ℕ → Space → ℝ, ∀ k y, U k y = ∑ c ∈ range 2, ∑ l ∈ range 3, bq c k l * ov (2 * wa k) (bp c k l) ‖y - P c‖ := ⟨_, fun _ _ => rfl⟩
  have K : ∀ k ∈ range 3, wc k / n3 (2 * wa k + 2 * wa k) * ∑ i, U k (x i) - (9 * wc k + wc k / n3 (2 * wa k + 2 * wa k) / 2 * ∑ c ∈ range 2, ∑ l ∈ range 3, ∑ d ∈ range 2, ∑ j ∈ range 3, bq c k l * bq d k j * ov (bp c k l) (bp d k j) (if c = d then 0 else RR)) ≤ ∑ i, ∑ j ∈ Iio i, wc k * Real.exp (-wa k * ‖x i - x j‖ ^ 2) := fun k m => by
    --> k : ℕ;  m : k ∈ range 3
    --> ⊢ wc k / n3 (2 * wa k + 2 * wa k) * ∑ i, U k (x i) - (9 * wc k + wc k / n3 (2 * wa k + 2 * wa k) / 2 * ∑ c ∈ range 2, ∑ l ∈ range 3, ∑ d ∈ range 2, ∑ j ∈ range 3, bq c k l * bq d k j * ov (bp c k l) (bp d k j) (if c = d then 0 else RR)) ≤ ∑ i, ∑ j < i, wc k * Real.exp (-wa k * ‖x i - x j‖ ^ 2)
    obtain ⟨a, b⟩ := F.2.2.1.2 k (rg_ m)
    --> a : 0 < wa k;  b : 0 < wc k
    have N : 0 < n3 (2 * wa k + 2 * wa k) := by unfold n3; /-> ⊢ 0 < Real.pi / (2 * wa k + 2 * wa k) * √(Real.pi / (2 * wa k + 2 * wa k)) -/ positivity
    have H := ov_pos (ι := Fin 18 ⊕ Fin 2 × Fin 3) (Sum.elim (fun _ => -1) fun c => bq c.1 k c.2) (Sum.elim (fun _ => 2 * wa k) fun c => bp c.1 k c.2) (Sum.elim x fun c => P c.1) (by
      --> ⊢ ∀ (i : Fin 18 ⊕ Fin 2 × Fin 3), 0 < Sum.elim (fun x => 2 * wa k) (fun c => bp (↑c.1) k ↑c.2) i
      rintro (i | c); /-> i : Fin 18  ⊢ 0 < Sum.elim (fun x => 2 * wa k) (fun c => bp (↑c.1) k ↑c.2) (Sum.inl i) -/ exacts [mul_pos two_pos a, F.2.2.2.1 _ c.1.2 k (rg_ m) _ c.2.2])
    --> H : 0 ≤ ∑ i, ∑ j, Sum.elim (fun x => -1) (fun c => bq (↑c.1) k ↑c.2) i * Sum.elim (fun x => -1) (fun c => bq (↑c.1) k ↑c.2) j * ov (Sum.elim (fun x => 2 * wa k) (fun c => bp (↑c.1) k ↑c.2) i) (Sum.elim (fun x => 2 * wa k) (fun c => bp (↑c.1) k ↑c.2) j) ‖Sum.elim x (fun c => P ↑c.1) i - Sum.elim x (fun c => P ↑c.1) j‖
    have e1 : ∀ d, ov (2 * wa k) (2 * wa k) d = n3 (2 * wa k + 2 * wa k) * Real.exp (-wa k * d ^ 2) := fun d => by unfold ov; congr 4; field_simp; /-> d : ℝ  ⊢ 2 = 1 + 1 -/ ring
    have e2 : ∀ c d : Fin 2, ‖P c - P d‖ = if c.1 = d.1 then 0 else RR := by simp [Fin.forall_fin_two, P, cB_n]
    have e3 : ∀ c l i, ov (bp c k l) (2 * wa k) ‖P c - x i‖ = ov (2 * wa k) (bp c k l) ‖x i - P c‖ := by intros; /-> i✝ : Fin 18  ⊢ ov (bp c✝ k l✝) (2 * wa k) ‖P c✝ - x i✝‖ = ov (2 * wa k) (bp c✝ k l✝) ‖x i✝ - P c✝‖ -/ simp only [ov, add_comm, mul_comm, norm_sub_rev]
    simp only [Fintype.sum_sum_type, Sum.elim_inl, Sum.elim_inr, sum_add_distrib, e1, e2, e3] at H
    --> H : 0 ≤ ∑ x_1, ∑ a₁, -1 * -1 * (n3 (2 * wa k + 2 * wa k) * Real.exp (-wa k * ‖x x_1 - x a₁‖ ^ 2)) + ∑ x_1, ∑ a₁, bq (↑x_1.1) k ↑x_1.2 * -1 * ov (2 * wa k) (bp (↑x_1.1) k ↑x_1.2) ‖x a₁ - P ↑x_1.1‖ + (∑ a₁, ∑ a₂, -1 * bq (↑a₂.1) k ↑a₂.2 * ov (2 * wa k) (bp (↑a₂.1) k ↑a₂.2) ‖x a₁ - P ↑a₂.1‖ + ∑ x, ∑ a₂, bq (↑x.1) k ↑x.2 * bq (↑a₂.1) k ↑a₂.2 * ov (bp (↑x.1) k ↑x.2) (bp (↑a₂.1) k ↑a₂.2) (if ↑x.1 = ↑a₂.1 then 0 else RR))
    rw [sum_comm (γ := Fin 2 × Fin 3) (α := Fin 18)] at H
    --> H : 0 ≤ … + ∑ y, ∑ x_1, bq (↑x_1.1) k ↑x_1.2 * -1 * ov (2 * wa k) (bp (↑x_1.1) k ↑x_1.2) ‖x y - P ↑x_1.1‖ + …
    simp only [Fintype.sum_prod_type, neg_mul _ (_ : ℝ), mul_neg, one_mul, mul_one, sum_neg_distrib, neg_neg, ← mul_sum] at H
    --> H : 0 ≤ n3 (2 * wa k + 2 * wa k) * ∑ i, ∑ i_1, Real.exp (-(wa k * ‖x i - x i_1‖ ^ 2)) + -∑ x_1, ∑ x_2, ∑ x_3, bq (↑x_2) k ↑x_3 * ov (2 * wa k) (bp (↑x_2) k ↑x_3) ‖x x_1 - P ↑x_2‖ + (-∑ x_1, ∑ x_2, ∑ x_3, bq (↑x_2) k ↑x_3 * ov (2 * wa k) (bp (↑x_2) k ↑x_3) ‖x x_1 - P ↑x_2‖ + ∑ x, ∑ x_1, ∑ x_2, ∑ x_3, bq (↑x) k ↑x_1 * bq (↑x_2) k ↑x_3 * ov (bp (↑x) k ↑x_1) (bp (↑x_2) k ↑x_3) (if ↑x = ↑x_2 then 0 else RR))
    rw [tri_fin _ fun i j => by rw [norm_sub_rev]] at H
    --> H : 0 ≤ n3 (2 * wa k + 2 * wa k) * (2 * ∑ i, ∑ j < i, Real.exp (-(wa k * ‖x i - x j‖ ^ 2)) + ∑ i, Real.exp (-(wa k * ‖x i - x i‖ ^ 2))) + … + …
    rw [show ∑ i, Real.exp (-(wa k * ‖x i - x i‖ ^ 2)) = 18 by simp] at H
    --> H : 0 ≤ n3 (2 * wa k + 2 * wa k) * (… + 18) + … + …
    simp only [hU, sum_range, ← mul_sum, neg_mul]
    --> ⊢ wc k / n3 (2 * wa k + 2 * wa k) * ∑ x_1, ∑ i, ∑ i_1, bq (↑i) k ↑i_1 * ov (2 * wa k) (bp (↑i) k ↑i_1) ‖x x_1 - P ↑i‖ - (9 * wc k + wc k / n3 (2 * wa k + 2 * wa k) / 2 * ∑ i, ∑ i_1, ∑ i_2, ∑ i_3, bq (↑i) k ↑i_1 * bq (↑i_2) k ↑i_3 * ov (bp (↑i) k ↑i_1) (bp (↑i_2) k ↑i_3) (if ↑i = ↑i_2 then 0 else RR)) ≤ wc k * ∑ i, ∑ i_1 < i, Real.exp (-(wa k * ‖x i - x i_1‖ ^ 2))
    generalize n3 (2 * wa k + 2 * wa k) = r at *
    --> r : ℝ;  N : 0 < r;  e1 : ∀ (d : ℝ), ov (2 * wa k) (2 * wa k) d = r * Real.exp (-wa k * d ^ 2)
    --> H : 0 ≤ r * … + … + …  ⊢ wc k / r * … - (9 * wc k + wc k / r / 2 * …) ≤ …
    have := mul_nonneg (div_pos b N).le H
    --> this : 0 ≤ wc k / r * (r * (2 * ∑ i, ∑ j < i, Real.exp (-(wa k * ‖x i - x j‖ ^ 2)) + 18) + -∑ x_1, ∑ x_2, ∑ x_3, bq (↑x_2) k ↑x_3 * ov (2 * wa k) (bp (↑x_2) k ↑x_3) ‖x x_1 - P ↑x_2‖ + (-∑ x_1, ∑ x_2, ∑ x_3, bq (↑x_2) k ↑x_3 * ov (2 * wa k) (bp (↑x_2) k ↑x_3) ‖x x_1 - P ↑x_2‖ + ∑ x, ∑ x_1, ∑ x_2, ∑ x_3, bq (↑x) k ↑x_1 * bq (↑x_2) k ↑x_3 * ov (bp (↑x) k ↑x_1) (bp (↑x_2) k ↑x_3) (if ↑x = ↑x_2 then 0 else RR)))
    have e : wc k = wc k / r * r := by field_simp
    generalize wc k / r = s at *
    --> s : ℝ
    --> this : 0 ≤ s * (r * (2 * ∑ i, ∑ j < i, Real.exp (-(wa k * ‖x i - x j‖ ^ 2)) + 18) + -∑ x_1, ∑ x_2, ∑ x_3, bq (↑x_2) k ↑x_3 * ov (2 * wa k) (bp (↑x_2) k ↑x_3) ‖x x_1 - P ↑x_2‖ + (-∑ x_1, ∑ x_2, ∑ x_3, bq (↑x_2) k ↑x_3 * ov (2 * wa k) (bp (↑x_2) k ↑x_3) ‖x x_1 - P ↑x_2‖ + ∑ x, ∑ x_1, ∑ x_2, ∑ x_3, bq (↑x) k ↑x_1 * bq (↑x_2) k ↑x_3 * ov (bp (↑x) k ↑x_1) (bp (↑x_2) k ↑x_3) (if ↑x = ↑x_2 then 0 else RR)))
    --> e : wc k = s * r  ⊢ s * … - (9 * wc k + s / 2 * …) ≤ …
    rw [e]; /-> ⊢ … - (9 * (s * r) + …) ≤ s * r * … -/ linarith
  have A := sum_le_sum K
  --> A : ∑ i ∈ range 3, (wc i / n3 (2 * wa i + 2 * wa i) * ∑ i_1, U i (x i_1) - (9 * wc i + wc i / n3 (2 * wa i + 2 * wa i) / 2 * ∑ c ∈ range 2, ∑ l ∈ range 3, ∑ d ∈ range 2, ∑ j ∈ range 3, bq c i l * bq d i j * ov (bp c i l) (bp d i j) (if c = d then 0 else RR))) ≤ ∑ i ∈ range 3, ∑ i_1, ∑ j < i_1, wc i * Real.exp (-wa i * ‖x i_1 - x j‖ ^ 2)
  have B : ∀ y, VV y = ∑ k ∈ range 3, wc k / n3 (2 * wa k + 2 * wa k) * U k y - 15 * GS 0 ‖y‖ - 4 * GS 1 ‖y - cB‖ + (kap 0 + kap 1 + dl) := fun y => by
    --> y : Space
    --> ⊢ VV y = ∑ k ∈ range 3, wc k / n3 (2 * wa k + 2 * wa k) * U k y - 15 * GS 0 ‖y‖ - 4 * GS 1 ‖y - cB‖ + (kap 0 + kap 1 + dl)
    simp only [VV_eq, VR, sum_range_add _ 10, hU]
    simp [sum_range_succ, vc, va, ov, P, GS, show ∀ x, ¬ 10 + x < 9 by omega, show ∀ x, 10 + x ≠ 9 by omega, mul_assoc, ← mul_sum]; ring
  have C : ∑ i, ∑ j ∈ Iio i, WW ‖x i - x j‖ = ∑ k ∈ range 3, ∑ i, ∑ j ∈ Iio i, wc k * Real.exp (-wa k * ‖x i - x j‖ ^ 2) + 153 * wc 3 := by
    simp only [WW, sum_range_succ _ 3, sum_add_distrib, sum_comm (t := range 3)]; /-> ⊢ ∑ y ∈ range 3, ∑ x_1, ∑ x_2 < x_1, wc y * Real.exp (-wa y * ‖x x_1 - x x_2‖ ^ 2) + ∑ x_1, ∑ x_2 < x_1, wc 3 * Real.exp (-wa 3 * ‖x x_1 - x x_2‖ ^ 2) = ∑ y ∈ range 3, ∑ x_1, ∑ x_2 < x_1, wc y * Real.exp (-wa y * ‖x x_1 - x x_2‖ ^ 2) + 153 * wc 3 -/ simp [F.2.2.1.1, ← sum_mul, s153]
  rw [sum_sub_distrib] at A
  --> A : ∑ x_1 ∈ range 3, wc x_1 / n3 (2 * wa x_1 + 2 * wa x_1) * ∑ i, U x_1 (x i) - ∑ x ∈ range 3, (9 * wc x + wc x / n3 (2 * wa x + 2 * wa x) / 2 * ∑ c ∈ range 2, ∑ l ∈ range 3, ∑ d ∈ range 2, ∑ j ∈ range 3, bq c x l * bq d x j * ov (bp c x l) (bp d x j) (if c = d then 0 else RR)) ≤ …
  rw [C, cst]; simp only [B, sum_add_distrib (s := univ), sum_sub_distrib]; rw [sum_comm (s := univ) (t := range 3)]
  simp only [← mul_sum, sum_const, card_univ, Fintype.card_fin, nsmul_eq_mul] at A ⊢; push_cast; /-> A : … ≤ ∑ x_1 ∈ range 3, wc x_1 * ∑ i, ∑ i_1 < i, Real.exp (-wa x_1 * ‖x i - x i_1‖ ^ 2)  ⊢ (long) -/ linarith
def cA : Space := !₂[0, 0, -0.812]
def TV (x : Cf 18) := ∑ i, ∑ j ∈ Iio i, 1 / ‖x i - x j‖ - 15 * ∑ i, 1 / ‖x i‖ - 4 * ∑ i, 1 / ‖x i - cB‖ + 60 / RR
def TE (f : Cf 18 → ℂ) := ∫ x, (∑ i, gi i f x) / 2 + TV x * ‖f x‖ ^ 2
lemma TE_lo (F : Facts0) {f} (h : Nice f) (b) : En tau (pot VV (1 / GS 4 ·) (cst - b)) f + b * ∫ x, ‖f x‖ ^ 2 ≤ TE f := by
  obtain ⟨v, p, H⟩ := (((NN.sum univ fun i _ => (sg_nuc h i 0).up h F 0).cmul 15).add ((NN.sum univ fun i _ => (sg_nuc h i cB).up h F 1).cmul 4)).add (.sum univ fun i _ => .sum _ fun j m => (sg_el h (i := i) m).u h F)
  --> v : ℝ;  p : 0 ≤ v
  --> H : HI volume (fun x => 15 * ∑ i, (eps 0 * gi i f x + (GS 0 ‖x i - 0‖ - 1 / ‖x i - 0‖) * ‖f x‖ ^ 2) + 4 * ∑ i, (eps 1 * gi i f x + (GS 1 ‖x i - cB‖ - 1 / ‖x i - cB‖) * ‖f x‖ ^ 2) + ∑ i, ∑ i_1 < i, (1 / ‖x i - x i_1‖ - 1 / GS 4 ‖x i - x i_1‖ - WW ‖x i - x i_1‖) * ‖f x‖ ^ 2) v
  have I := fun {i d} (s : Sg f i d) => HI.mk (s.i1 h) rfl
  --> I : ∀ {i : Fin 18} {d : Cf 18 → Space}, Sg f i d → HI volume (fun x => 1 / ‖d x‖ * ‖f x‖ ^ 2) (∫ (x : Cf 18), 1 / ‖d x‖ * ‖f x‖ ^ 2)
  have T := ((((((HI.usum fun i => (h.gi i).hi).cmul (1/2)).add (.usum fun i => .sum _ fun j m => I (sg_el h (i := i) m))).sub ((HI.usum fun i => I (sg_nuc h i 0)).cmul 15)).sub ((HI.usum fun i => I (sg_nuc h i cB)).cmul 4)).add (h.d.sq.hi.cmul (60 / RR))).cg
    (g := fun x => (∑ i, gi i f x) / 2 + TV x * ‖f x‖ ^ 2) fun x => by simp only [TV, sub_zero, ← sum_mul]; /-> x : Cf 18  ⊢ 1 / 2 * ∑ i, gi i f x + (∑ i, ∑ i_1 < i, 1 / ‖x i - x i_1‖) * ‖f x‖ ^ 2 - 15 * ((∑ i, 1 / ‖x i‖) * ‖f x‖ ^ 2) - 4 * ((∑ i, 1 / ‖x i - cB‖) * ‖f x‖ ^ 2) + 60 / RR * ‖f x‖ ^ 2 = (∑ i, gi i f x) / 2 + (∑ i, ∑ j < i, 1 / ‖x i - x j‖ - 15 * ∑ i, 1 / ‖x i‖ - 4 * ∑ i, 1 / ‖x i - cB‖ + 60 / RR) * ‖f x‖ ^ 2 -/ ring
  --> T : HI volume (fun x => (∑ i, gi i f x) / 2 + TV x * ‖f x‖ ^ 2) (((((1 / 2 * ∑ i, ∫ (x : Cf 18), gi i f x) + ∑ i, ∑ i_1 < i, ∫ (x : Cf 18), 1 / ‖x i - x i_1‖ * ‖f x‖ ^ 2) - 15 * ∑ i, ∫ (x : Cf 18), 1 / ‖x i - 0‖ * ‖f x‖ ^ 2) - 4 * ∑ i, ∫ (x : Cf 18), 1 / ‖x i - cB‖ * ‖f x‖ ^ 2) + 60 / RR * ∫ (x : Cf 18), ‖f x‖ ^ 2)
  refine le_trans (le_add_of_nonneg_right p) ((((h.En tau (pot_m (VV_bd F) (vv_bd F) _)).add (h.d.sq.hi.cmul b)).add H).le ⟨T.i, rfl⟩ fun x => ?_)
  --> x : Cf 18
  --> ⊢ tau * ∑ i, gi i f x + pot VV (fun x => 1 / GS 4 x) (cst - b) x * ‖f x‖ ^ 2 + b * ‖f x‖ ^ 2 + (15 * ∑ i, (eps 0 * gi i f x + (GS 0 ‖x i - 0‖ - 1 / ‖x i - 0‖) * ‖f x‖ ^ 2) + 4 * ∑ i, (eps 1 * gi i f x + (GS 1 ‖x i - cB‖ - 1 / ‖x i - cB‖) * ‖f x‖ ^ 2) + ∑ i, ∑ i_1 < i, (1 / ‖x i - x i_1‖ - 1 / GS 4 ‖x i - x i_1‖ - WW ‖x i - x i_1‖) * ‖f x‖ ^ 2) ≤ (∑ i, gi i f x) / 2 + TV x * ‖f x‖ ^ 2
  have := mul_le_mul_of_nonneg_right (onsager F x) (sq_nonneg ‖f x‖)
  --> this : (cst + ∑ i, VV (x i) + 15 * ∑ i, GS 0 ‖x i‖ + 4 * ∑ i, GS 1 ‖x i - cB‖) * ‖f x‖ ^ 2 ≤ (60 / RR + ∑ i, ∑ j < i, WW ‖x i - x j‖) * ‖f x‖ ^ 2
  simp only [TV, pot, tau, sub_zero, sum_add_distrib, sum_sub_distrib, ← sum_mul, ← mul_sum]; linarith
lemma TE_up (F : Facts0) {f} (h : Nice f) (b) : TE f ≤ En (0.5 + 17 * eps 2) (pot VU (GS 2) (60 / RR - b)) f + b * ∫ x, ‖f x‖ ^ 2 := by
  obtain ⟨v, p, H⟩ := ((((NN.sum univ fun i _ => (sg_nuc h i 0).dn h F).cmul 15).add ((NN.sum univ fun i _ => (sg_nuc h i cB).dn h F).cmul 4)).add (.sum univ fun i _ => .sum _ fun j m => (sg_el h (i := i) m).up h F 2)).add
    ((NN.sum univ fun (i : Fin 18) _ => (NN.of (h.gi i).int (.of_forall fun x => by unfold gi; positivity)).cmul (17 - i) (by rw [sub_nonneg]; exact_mod_cast i.is_le)).cmul (eps 2) (F.2.1 2 (by simp)).1)
  --> v : ℝ;  p : 0 ≤ v
  --> H : HI volume (fun x => 15 * ∑ i, (1 / ‖x i - 0‖ - GS 3 ‖x i - 0‖) * ‖f x‖ ^ 2 + 4 * ∑ i, (1 / ‖x i - cB‖ - GS 3 ‖x i - cB‖) * ‖f x‖ ^ 2 + ∑ i, ∑ i_1 < i, (eps 2 * gi i f x + (GS 2 ‖x i - x i_1‖ - 1 / ‖x i - x i_1‖) * ‖f x‖ ^ 2) + eps 2 * ∑ i, (17 - ↑↑i) * gi i f x) v
  refine le_trans (le_of_eq (HI.e (.cg (((h.En _ (pot_m (VU_bd F) (GS_bd F 2) _)).add (h.d.sq.hi.cmul b)).sub H) fun x => ?_))) (sub_le_self _ p)
  --> x : Cf 18
  --> ⊢ (0.5 + 17 * eps 2) * ∑ i, gi i f x + pot VU (GS 2) (60 / RR - b) x * ‖f x‖ ^ 2 + b * ‖f x‖ ^ 2 - (15 * ∑ i, (1 / ‖x i - 0‖ - GS 3 ‖x i - 0‖) * ‖f x‖ ^ 2 + 4 * ∑ i, (1 / ‖x i - cB‖ - GS 3 ‖x i - cB‖) * ‖f x‖ ^ 2 + ∑ i, ∑ i_1 < i, (eps 2 * gi i f x + (GS 2 ‖x i - x i_1‖ - 1 / ‖x i - x i_1‖) * ‖f x‖ ^ 2) + eps 2 * ∑ i, (17 - ↑↑i) * gi i f x) = (∑ i, gi i f x) / 2 + TV x * ‖f x‖ ^ 2
  simp only [TV, pot, VU, sub_zero, sum_add_distrib, sum_sub_distrib, ← sum_mul, ← mul_sum, sub_mul (17:ℝ)]
  simp only [sum_const, Fin.card_Iio, nsmul_eq_mul, mul_left_comm _ (eps 2), mul_comm _ (eps 2), mul_assoc (eps 2), ← mul_sum]; ring
lemma cs_nice {ψ : Cf n → ℝ} (s : Sm ψ) (c : HasCompactSupport ψ) : Nice fun x => (ψ x : ℂ) := by
  have d : ∀ {g : Cf n → ℂ}, Sm g → HasCompactSupport g → Dec g := fun {g} a b => ⟨a.continuous, fun k => by
    --> g : Cf n → ℂ;  a : ContDiff ℝ (↑⊤) g;  b : HasCompactSupport g;  k : ℕ
    --> ⊢ ∃ C, ∀ (x : Cf n), wt x ^ k * ‖g x‖ ≤ C
    obtain ⟨C, h⟩ := (Continuous.mul (f := fun x : Cf n => wt x ^ k) (by simp only [wt_pi, wt_sp]; fun_prop) a.continuous.norm).bddAbove_range_of_hasCompactSupport b.norm.mul_left
    --> C : ℝ;  h : C ∈ upperBounds (Set.range ((fun x => wt x ^ k) * fun x => ‖g x‖))
    exact ⟨C, fun x => h ⟨x, rfl⟩⟩⟩
  have s := sm_cx.comp s; have c := c.comp_left Complex.ofReal_zero
  --> s : ContDiff ℝ (↑⊤) ((fun x => ↑x) ∘ ψ);  c : HasCompactSupport (Complex.ofReal ∘ ψ)
  exact ⟨s, d s c, fun v => d (sm_D s) (c.fderiv_apply ℝ v)⟩
lemma st_shift {ψ} (h : states.IsState ψ) (a : Space) : states.IsState fun x => ψ (x + fun _ => a) :=
  ⟨h.1.comp (by fun_prop), h.2.1.comp_homeomorph (Homeomorph.addRight _), ⟨fun i j b c x => Eq.trans (congrArg ψ (funext fun k => by simp only [Pi.add_apply, Function.comp_apply])) (h.2.2.1.1 i j b c (x + fun _ => a)), fun j b x => by exact h.2.2.1.2 j b (x + fun _ => a)⟩, (integral_add_right_eq_self (fun x => ψ x ^ 2) _).trans h.2.2.2⟩
lemma en_eq {ψ} (h : states.IsState ψ) : states.energy ψ = TE fun x => ψ (x + fun _ => cA) := by
  rw [Particles.energy, ← integral_add_right_eq_self _ fun _ => cA]; refine integral_congr_ae (.of_forall fun x => ?_)
  --> x : Fin 18 → Space
  --> ⊢ (fun x => kinetic states.mass ψ (x + fun x => cA) + states.potential (x + fun x => cA) * ψ (x + fun x => cA) ^ 2) x = (fun x => (∑ i, gi i (fun x => ↑(ψ (x + fun x => cA))) x) / 2 + TV x * ‖(fun x => ↑(ψ (x + fun x => cA))) x‖ ^ 2) x
  have e : (!₂[0, 0, 3.045] : Space) = cB + cA := by ext k; fin_cases k <;> simp [cA, cB, RR]; /-> ⊢ 3.045 = 3.857 + -0.812 -/ norm_num
  have : states.potential (x + fun _ => cA) = TV x := by
    simp only [states, Particles.restrict, molecule, nuclei, e]; rw [← cA]
    --> ⊢ coulomb [(15, cA), (4, cB + cA)] (x + fun x => cA) + nuclearRepulsion [(15, cA), (4, cB + cA)] = TV x
    simp [coulomb, nuclearRepulsion, TV, cB_n, sum_add_distrib, div_eq_mul_inv, ← mul_sum]; /-> ⊢ ∑ x_1, ∑ x_2 < x_1, ‖x x_1 - x x_2‖⁻¹ - (15 * ∑ i, ‖x i‖⁻¹ + 4 * ∑ i, ‖x i - cB‖⁻¹) + 15 * 4 * RR⁻¹ = ∑ x_1, ∑ x_2 < x_1, ‖x x_1 - x x_2‖⁻¹ - 15 * ∑ i, ‖x i‖⁻¹ - 4 * ∑ i, ‖x i - cB‖⁻¹ + 60 * RR⁻¹ -/ ring
  --> this : states.potential (x + fun x => cA) = TV x
  simp only [this, gi, D_cx (st_shift h cA).1, fderiv_comp_add_right]
  --> ⊢ … + TV x * ψ (x + fun x => cA) ^ 2 = (∑ i, ∑ x_1, ‖↑((fderiv ℝ ψ (x + fun x => cA)) (Pi.single i (ee x_1)))‖ ^ 2) / 2 + TV x * ‖↑(ψ (x + fun x => cA))‖ ^ 2
  simp [kinetic, states, Particles.restrict, molecule, sum_div, ee]
lemma sgn_mul (a b : Equiv.Perm (Fin n)) : sgn (a * b) = sgn a * sgn b := by simp [sgn]
lemma sgn_sq (a : Equiv.Perm (Fin n)) : sgn a * sgn a = 1 := by rcases Int.units_eq_one_or (Equiv.Perm.sign a) with e | e <;> simp [sgn, e]
lemma lift {f : Cf n → ℂ} (h : Nice f) (s0 : Fin n → Bool) (P : ∀ i j, i ≠ j → s0 i = s0 j → ∀ x, f (x ∘ Equiv.swap i j) = -f x) {τ V v b}
    (H : ∀ F ∈ Deg n, (∀ s, Nice (cp (F.f n) s)) → 0 ≤ ∑ s, En τ (pot V v b) (cp (F.f n) s)) : 0 ≤ En τ (pot V v b) f := by
  have Q : ∀ π : Equiv.Perm (Fin n), (∀ i, s0 (π i) = s0 i) → ∀ x : Cf n, f (x ∘ π) = sgn π * f x := fun π => by
    --> π : Equiv.Perm (Fin n)  ⊢ (∀ (i : Fin n), s0 (π i) = s0 i) → ∀ (x : Cf n), f (x ∘ ⇑π) = sgn π * f x
    induction' e : #π.support using Nat.strong_induction_on with k ih generalizing π
    --> k : ℕ
    --> ih : ∀ m < k, ∀ (π : Equiv.Perm (Fin n)), #π.support = m → (∀ (i : Fin n), s0 (π i) = s0 i) → ∀ (x : Cf n), f (x ∘ ⇑π) = sgn π * f x
    --> e : #π.support = k
    intro p x
    --> p : ∀ (i : Fin n), s0 (π i) = s0 i;  x : Cf n
    by_cases z : π = 1; /-> z : π = 1 -/ · simp [z, sgn]
    --> z : ¬π = 1
    obtain ⟨i, z⟩ : ∃ i, π i ≠ i := by by_contra! h; /-> h : ∀ (i : Fin n), π i = i  ⊢ False -/ exact z (Equiv.ext h)
    have := ih _ (e ▸ Equiv.Perm.card_support_swap_mul z) _ rfl (fun j => by have := p i; have := p j; simp only [Equiv.Perm.mul_apply, Equiv.swap_apply_def]; clear * - p; grind) (x ∘ Equiv.swap i (π i))
    --> this : f ((x ∘ ⇑(Equiv.swap i (π i))) ∘ ⇑(Equiv.swap i (π i) * π)) = sgn (Equiv.swap i (π i) * π) * f (x ∘ ⇑(Equiv.swap i (π i)))
    rw [P _ _ z.symm (p i).symm] at this; /-> this : f ((x ∘ ⇑(Equiv.swap i (π i))) ∘ ⇑(Equiv.swap i (π i) * π)) = sgn (Equiv.swap i (π i) * π) * -f x -/ simpa [Function.comp_def, sgn, z.symm] using this
  let Ψ := fun x : Fin n → Xs => ∑ π : Equiv.Perm (Fin n), if ∀ i, (x (π i)).2 = s0 i then sgn π * f (fun i => (x (π i)).1) else 0
  have as : AS Ψ := fun ρ x => by
    --> ρ : Equiv.Perm (Fin n);  x : Fin n → Xs  ⊢ Ψ (x ∘ ⇑ρ) = sgn ρ * Ψ x
    simp only [Ψ, mul_sum]; refine Fintype.sum_equiv (Equiv.mulLeft ρ) _ _ fun π => ?_
    --> π : Equiv.Perm (Fin n)
    --> ⊢ (if ∀ (i : Fin n), ((x ∘ ⇑ρ) (π i)).2 = s0 i then sgn π * f fun i => ((x ∘ ⇑ρ) (π i)).1 else 0) = sgn ρ * if ∀ (i : Fin n), (x (((Equiv.mulLeft ρ) π) i)).2 = s0 i then sgn ((Equiv.mulLeft ρ) π) * f fun i => (x (((Equiv.mulLeft ρ) π) i)).1 else 0
    simp [sgn_mul, ← mul_assoc, sgn_sq]
  have E : ∀ s, ∃ (c : ℂ) (π : Equiv.Perm (Fin n)), (s = s0 → c ≠ 0) ∧ cp Ψ s = fun x => c * f (x ∘ π) := fun s => by
    --> s : Fin n → Bool  ⊢ ∃ c π, (s = s0 → c ≠ 0) ∧ cp Ψ s = fun x => c * f (x ∘ ⇑π)
    by_cases e : ∃ π : Equiv.Perm (Fin n), ∀ i, s (π i) = s0 i
    --> e : ∃ π, ∀ (i : Fin n), s (π i) = s0 i
    · obtain ⟨ρ, e⟩ := e
      --> ρ : Equiv.Perm (Fin n);  e : ∀ (i : Fin n), s (ρ i) = s0 i
      refine ⟨#{π : Equiv.Perm (Fin n) | ∀ i, s (π i) = s0 i} * sgn ρ, ρ, fun _ => mul_ne_zero (Nat.cast_ne_zero.2 (card_ne_zero.2 ⟨ρ, by simpa using e⟩)) (by simp [sgn]), funext fun x => ?_⟩
      --> x : Cf n  ⊢ cp Ψ s x = ↑(#{π | ∀ (i : Fin n), s (π i) = s0 i}) * sgn ρ * f (x ∘ ⇑ρ)
      rw [mul_assoc, ← nsmul_eq_mul, ← sum_const, sum_filter]; refine sum_congr rfl fun π _ => ite_congr rfl (fun k => ?_) fun _ => rfl
      --> π : Equiv.Perm (Fin n);  x✝ : π ∈ univ;  k : ∀ (i : Fin n), s (π i) = s0 i
      --> ⊢ (sgn π * f fun i => ((fun i => (x i, s i)) (π i)).1) = sgn ρ * f (x ∘ ⇑ρ)
      have := Q (ρ⁻¹ * π) (fun i => by rw [← e, ← k i]; simp) (x ∘ ρ)
      --> this : f ((x ∘ ⇑ρ) ∘ ⇑(ρ⁻¹ * π)) = sgn (ρ⁻¹ * π) * f (x ∘ ⇑ρ)
      simp [Function.comp_def, sgn_mul, show sgn ρ⁻¹ = sgn ρ by simp [sgn]] at this
      --> this : (f fun x_1 => x (π x_1)) = sgn ρ * sgn π * f fun x_1 => x (ρ x_1)
      simp only [this, Function.comp_def]; /-> ⊢ sgn π * (sgn ρ * sgn π * f fun x_1 => x (ρ x_1)) = sgn ρ * f fun x_1 => x (ρ x_1) -/ linear_combination sgn ρ * f (fun i => x (ρ i)) * sgn_sq π
    --> e : ¬∃ π, ∀ (i : Fin n), s (π i) = s0 i
    · exact ⟨0, 1, fun k => (e ⟨1, by simp [k]⟩).elim, funext fun x => by rw [zero_mul]; /-> x : Cf n  ⊢ cp Ψ s x = 0 -/ exact sum_eq_zero fun π _ => if_neg fun k => e ⟨π, k⟩⟩
  choose c π nz E using E
  --> c : (Fin n → Bool) → ℂ;  π : (Fin n → Bool) → Equiv.Perm (Fin n)
  --> nz : ∀ (s : Fin n → Bool), s = s0 → c s ≠ 0
  --> E : ∀ (s : Fin n → Bool), cp Ψ s = fun x => c s * f (x ∘ ⇑(π s))
  have N : ∀ s, Nice (cp Ψ s) := fun s => E s ▸ Nice.cmul (by
    --> s : Fin n → Bool  ⊢ Nice fun x => f (x ∘ ⇑(π s))
    have d : ∀ {g : Cf n → ℂ}, Dec g → Dec fun x : Cf n => g (x ∘ π s) := fun k => k.comp (by fun_prop) 1 fun x => by simp [wt_pi, Equiv.prod_comp (π s) fun i => wt (x i)]
    have t : Sm fun x : Cf n => f (x ∘ π s) := h.s.comp (by unfold Function.comp; /-> ⊢ ContDiff ℝ ↑⊤ fun x x_1 => x ((π s) x_1) -/ fun_prop)
    exact ⟨t, d h.d, fun v => by refine (d (h.dd (v ∘ π s))).cg ?_; exact funext fun x => D_eq t h.s fun _ => rfl⟩) _
  obtain ⟨F, e⟩ : ∃ F : Fk, F.f = Pi.single n Ψ := ⟨⟨Pi.single n Ψ, fun k => by
    --> k : ℕ  ⊢ Dec (Pi.single n Ψ k)
    by_cases z : k = n; /-> z : k = n -/ · subst z; simpa using Dec.uncp fun s => (N s).d
    --> z : ¬k = n
    rw [Pi.single_eq_of_ne z]; exact .zero, fun k => by
    --> k : ℕ  ⊢ AS (Pi.single n Ψ k)
    by_cases z : k = n; · subst z; simpa using as
    --> z : ¬k = n
    simp [Pi.single_eq_of_ne z, AS], n + 1, fun k z => Pi.single_eq_of_ne (by omega) _⟩, rfl⟩
  have K := H F (fun k z x => by simp [e, Pi.single_eq_of_ne z])
  --> K : (∀ (s : Fin n → Bool), Nice (cp (F.f n) s)) → 0 ≤ ∑ s, En τ (pot V v b) (cp (F.f n) s)
  rw [e, Pi.single_eq_same] at K
  --> K : (∀ (s : Fin n → Bool), Nice (cp Ψ s)) → 0 ≤ ∑ s, En τ (pot V v b) (cp Ψ s)
  have S : ∀ s, En τ (pot V v b) (cp Ψ s) = ‖c s‖ ^ 2 * En τ (pot V v b) f := fun s => by
    --> s : Fin n → Bool  ⊢ En τ (pot V v b) (cp Ψ s) = ‖c s‖ ^ 2 * En τ (pot V v b) f
    have k : ∀ x : Cf n, cp Ψ s (x ∘ (π s).symm) = c s * f x := by simp [E, Function.comp_def]
    rw [En, ← int_perm _ (π s).symm, En, ← integral_const_mul]; congr 1; ext x
    --> x : Fin n → Space
    --> ⊢ τ * ∑ i, gi i (cp Ψ s) (x ∘ ⇑(Equiv.symm (π s))) + pot V v b (x ∘ ⇑(Equiv.symm (π s))) * ‖cp Ψ s (x ∘ ⇑(Equiv.symm (π s)))‖ ^ 2 = ‖c s‖ ^ 2 * (τ * ∑ i, gi i f x + pot V v b x * ‖f x‖ ^ 2)
    simp only [gi_perm (N s).s h.s _ _ k, k, pot_perm, ← mul_sum, Equiv.sum_comp _ fun i => gi i f x, norm_mul]; /-> ⊢ τ * (‖c s‖ ^ 2 * ∑ i, gi i f x) + pot V v b x * (‖c s‖ * ‖f x‖) ^ 2 = … -/ ring
  simp only [S, ← sum_mul] at K
  --> K : (∀ (s : Fin n → Bool), Nice (cp Ψ s)) → 0 ≤ (∑ i, ‖c i‖ ^ 2) * En τ (pot V v b) f
  exact nonneg_of_mul_nonneg_right (K N) (sum_pos' (fun _ _ => sq_nonneg _) ⟨s0, mem_univ _, by have := nz s0 rfl; /-> this : c s0 ≠ 0  ⊢ 0 < ‖c s0‖ ^ 2 -/ positivity⟩)
theorem lower_phys (F : Facts0) {b} (H : ∀ F ∈ Deg 18, (∀ s, Nice (cp (F.f 18) s)) → 0 ≤ ∑ s, En tau (pot VV (1 / GS 4 ·) (cst - b)) (cp (F.f 18) s)) {ψ} (h : states.IsState ψ) : b ≤ states.energy ψ := by
  obtain ⟨s, c, ⟨p, -⟩, e⟩ := st_shift h cA
  --> s : ContDiff ℝ ↑⊤ fun x => ψ (x + fun x => cA);  c : HasCompactSupport fun x => ψ (x + fun x => cA)
  --> e : ∫ (x : Fin 18 → Space), (fun x => ψ (x + fun x => cA)) x ^ 2 = 1
  --> p : (molecule 18 9 nuclei).Allowed fun x => ψ (x + fun x => cA)
  have A := lift (cs_nice s c) (fun i => decide (i.1 < 9)) (fun i j a b x => by rw [← Complex.ofReal_neg]; exact congrArg _ (p i j a (decide_eq_decide.1 b) x)) H
  --> A : 0 ≤ En tau (pot VV (fun x => 1 / GS 4 x) (cst - b)) fun x => ↑(ψ (x + fun x => cA))
  have B := TE_lo F (cs_nice s c) b
  --> B : (En tau (pot VV (fun x => 1 / GS 4 x) (cst - b)) fun x => ↑(ψ (x + fun x => cA))) + b * ∫ (x : Cf 18), ‖↑(ψ (x + fun x => cA))‖ ^ 2 ≤ TE fun x => ↑(ψ (x + fun x => cA))
  simp only [Complex.norm_real, Real.norm_eq_abs, sq_abs, e] at B
  --> B : … + b * 1 ≤ TE fun x => ↑(ψ (x + fun x => cA))
  rw [en_eq h]; clear H; /-> ⊢ b ≤ TE fun x => ↑(ψ (x + fun x => cA)) -/ linarith
lemma cutoff {f : Cf n → ℂ} (h : Nice f) {τ U} (m : Mul U) (l : En τ U f < 0) : ∃ (p : ℂ →L[ℝ] ℝ) (χ : Cf n → ℝ), Sm χ ∧ HasCompactSupport χ ∧ (∀ (π : Equiv.Perm (Fin n)) (x : Cf n), χ (x ∘ π) = χ x) ∧ En τ U (fun x => (χ x * p (f x) : ℝ)) < 0 := by
  have dp : ∀ (p : ℂ →L[ℝ] ℝ) v, D v (fun x => (p (f x) : ℂ)) = fun x => (p (D v f x) : ℂ) := fun p v => funext fun x => congrArg (· v) ((Complex.ofRealCLM.comp p).hasFDerivAt.comp x (dif h.s x).hasFDerivAt).fderiv
  have N : ∀ p : ℂ →L[ℝ] ℝ, Nice fun x => (p (f x) : ℂ) := fun p => by
    --> p : ℂ →L[ℝ] ℝ  ⊢ Nice fun x => ↑(p (f x))
    have d : ∀ {g : Cf n → ℂ}, Dec g → Dec fun x => (p (g x) : ℂ) := fun k => ((k.cmul ‖p‖).mono (p.continuous.comp k.c) fun x => by simpa using p.le_opNorm _).cx
    exact ⟨sm_cx.comp (p.contDiff.comp h.s), d h.d, fun v => dp p v ▸ d (h.dd v)⟩
  obtain ⟨p, l⟩ : ∃ p : ℂ →L[ℝ] ℝ, En τ U (fun x => p (f x)) < 0 := by
    by_contra! k
    --> k : ∀ (p : ℂ →L[ℝ] ℝ), 0 ≤ En τ U fun x => ↑(p (f x))  ⊢ False
    have := (h.En τ m).eq (((N Complex.reCLM).En τ m).add ((N Complex.imCLM).En τ m)) fun x => by simp only [gi, dp, nsq]; simp [sum_add_distrib]; /-> x : Cf n  ⊢ τ * (∑ x_1, ∑ x_2, (D (Pi.single x_1 (ee x_2)) f x).re ^ 2 + ∑ x_1, ∑ x_2, (D (Pi.single x_1 (ee x_2)) f x).im ^ 2) + U x * ((f x).re ^ 2 + (f x).im ^ 2) = τ * ∑ x_1, ∑ x_2, (D (Pi.single x_1 (ee x_2)) f x).re ^ 2 + U x * (f x).re ^ 2 + (τ * ∑ x_1, ∑ x_2, (D (Pi.single x_1 (ee x_2)) f x).im ^ 2 + U x * (f x).im ^ 2) -/ ring
    --> this : En τ U f = (En τ U fun x => ↑(Complex.reCLM (f x))) + En τ U fun x => ↑(Complex.imCLM (f x))
    linarith [k Complex.reCLM, k Complex.imCLM]
  use p; have N := N p; simp only [Complex.ofReal_mul]
  --> N : Nice fun x => ↑(p (f x))
  --> ⊢ ∃ χ, ContDiff ℝ (↑⊤) χ ∧ HasCompactSupport χ ∧ … ∧ (En τ U fun x => ↑(χ x) * ↑(p (f x))) < 0
  obtain ⟨g, e⟩ : ∃ g : Cf n → ℂ, ∀ x, (p (f x) : ℂ) = g x := ⟨_, fun _ => rfl⟩
  simp only [e] at N l ⊢
  --> N : Nice fun x => g x;  l : (En τ U fun x => g x) < 0
  --> ⊢ ∃ χ, ContDiff ℝ (↑⊤) χ ∧ HasCompactSupport χ ∧ … ∧ (En τ U fun x => ↑(χ x) * g x) < 0
  let β : ContDiffBump (0 : Space) := ⟨1, 2, one_pos, one_lt_two⟩
  let b := fun x : Cf n => ∏ i, β (x i)
  have sb : Sm b := contDiff_prod fun i _ => β.contDiff.comp (by fun_prop)
  have cb : HasCompactSupport b := .intro (isCompact_univ_pi fun _ => β.hasCompactSupport) fun x k => by
    --> x : Cf n;  k : x ∉ Set.univ.pi fun x => tsupport ↑β  ⊢ b x = 0
    obtain ⟨i, k⟩ := not_forall.1 (mt Set.mem_univ_pi.2 k); /-> i : Fin n;  k : x i ∉ tsupport ↑β -/ exact prod_eq_zero (mem_univ i) (image_eq_zero_of_notMem_tsupport k)
  have b0 : b 0 = 1 := prod_eq_one fun _ _ => β.one_of_mem_closedBall (by simp [β])
  have B := cs_nice sb cb
  --> B : Nice fun x => ↑(b x)
  set c := fun x => (b x : ℂ) with hc
  have de : ∀ (t : ℝ) v, D v (fun x => c (t • x) * g x) = fun x => t * D v c (t • x) * g x + c (t • x) * D v g x := fun t v => by
    --> t : ℝ;  v : Cf n
    --> ⊢ (D v fun x => c (t • x) * g x) = fun x => ↑t * D v c (t • x) * g x + c (t • x) * D v g x
    have s : Sm fun x => c (t • x) := B.s.comp (by fun_prop)
    rw [D_mul s N.s]; ext x; rw [D_eq s B.s (y := t • x) (w := t • v) fun r => by congr 1; module]; /-> x : Cf n  ⊢ D (t • v) c (t • x) * g x + c (t • x) * D v (fun x => g x) x = ↑t * D v c (t • x) * g x + c (t • x) * D v g x -/ simp [D]
  choose C hC using fun v => (B.dd v).b 0
  --> C : Cf n → ℝ;  hC : ∀ (v x : Cf n), wt x ^ 0 * ‖D v c x‖ ≤ C v
  obtain ⟨K, hK⟩ := B.d.b 0
  --> K : ℝ;  hK : ∀ (x : Cf n), wt x ^ 0 * ‖c x‖ ≤ K
  simp only [pow_zero, one_mul] at hC hK
  --> hC : ∀ (v x : Cf n), ‖D v c x‖ ≤ C v;  hK : ∀ (x : Cf n), ‖c x‖ ≤ K
  have nd : ∀ {𝕜 : Type} [RCLike 𝕜] {u : Cf n → 𝕜}, Dec u → Dec fun x => ‖u x‖ := fun k => k.mono k.c.norm (by simp)
  have c0 := B.d.c; have c1 := fun v => (B.dd v).c; have g0 : Continuous g := N.d.c; have g1 : ∀ v, Continuous (D v g) := fun v => (N.dd v).c
  --> c0 : Continuous c;  c1 : ∀ (v : Cf n), Continuous (D v c)
  have T : ContinuousAt (fun t : ℝ => En τ U fun x => c (t • x) * g x) 0 := by
    simp only [En, gi, de, norm_mul, mul_pow, mul_left_comm (U _)]
    --> ⊢ ContinuousAt (fun t => ∫ (x : Cf n), τ * ∑ i, ∑ x_1, ‖↑t * D (Pi.single i (ee x_1)) c (t • x) * g x + c (t • x) * D (Pi.single i (ee x_1)) g x‖ ^ 2 + ‖c (t • x)‖ ^ 2 * (U x * ‖g x‖ ^ 2)) 0
    refine continuousAt_of_dominated (.of_forall fun t => (Continuous.fun_add (by fun_prop) (.fun_mul (by fun_prop) (m _ N.d.sq).c)).aestronglyMeasurable) ?_
      (((Dec.sum univ fun i _ => .sum univ fun k _ => (((nd N.d).cmul (1 * C (Pi.single i (ee k)))).add ((nd (N.dd (Pi.single i (ee k)))).cmul K)).sq).cmul ‖τ‖).add ((nd (m _ N.d.sq)).cmul (K ^ 2))).int (.of_forall fun x => Continuous.continuousAt (by fun_prop))
    --> ⊢ ∀ᶠ (x : ℝ) in 𝓝 0, ∀ᵐ (a : Cf n), ‖τ * ∑ i, ∑ x_1, ‖↑x * D (Pi.single i (ee x_1)) c (x • a) * g a + c (x • a) * D (Pi.single i (ee x_1)) g a‖ ^ 2 + ‖c (x • a)‖ ^ 2 * (U a * ‖g a‖ ^ 2)‖ ≤ ‖τ‖ * ∑ i, ∑ i_1, ‖1 * C (Pi.single i (ee i_1)) * ‖g a‖ + K * ‖D (Pi.single i (ee i_1)) (fun x => g x) a‖‖ ^ 2 + K ^ 2 * ‖U a * ‖g a‖ ^ 2‖
    filter_upwards [Metric.closedBall_mem_nhds (0:ℝ) one_pos] with t k
    --> t : ℝ;  k : t ∈ Metric.closedBall 0 1
    --> ⊢ ∀ᵐ (a : Cf n), ‖τ * ∑ i, ∑ x, ‖↑t * D (Pi.single i (ee x)) c (t • a) * g a + c (t • a) * D (Pi.single i (ee x)) g a‖ ^ 2 + ‖c (t • a)‖ ^ 2 * (U a * ‖g a‖ ^ 2)‖ ≤ …
    refine .of_forall fun x => norm_add_le_of_le (norm_mul_le_of_le le_rfl (norm_sum_le_of_le _ fun i _ => norm_sum_le_of_le _ fun j _ => ?_)) (norm_mul_le_of_le ?_ le_rfl) <;> rw [norm_pow, norm_norm] <;> apply pow_le_pow_left₀ (norm_nonneg _)
    --> x : Cf n;  i : Fin n;  x✝¹ : i ∈ univ;  j : Fin 3;  x✝ : j ∈ univ
    --> ⊢ ‖↑t * D (Pi.single i (ee j)) c (t • x) * g x + c (t • x) * D (Pi.single i (ee j)) g x‖ ≤ ‖1 * C (Pi.single i (ee j)) * ‖g x‖ + K * ‖D (Pi.single i (ee j)) (fun x => g x) x‖‖
    · exact le_trans (norm_add_le_of_le (norm_mul_le_of_le (norm_mul_le_of_le (by simpa using k) (hC _ _)) le_rfl) (norm_mul_le_of_le (hK _) le_rfl)) (le_abs_self _)
    --> x : Cf n  ⊢ ‖c (t • x)‖ ≤ K
    · exact hK _
  obtain ⟨t, a, z⟩ := (((T.eventually_lt_const (u := 0) (by simpa [c, b0] using l)).filter_mono (nhdsWithin_le_nhds (s := {0}ᶜ))).and self_mem_nhdsWithin).exists
  --> t : ℝ;  a : (En τ U fun x => c (t • x) * g x) < 0;  z : t ∉ {0}
  exact ⟨fun x => b (t • x), sb.comp (by fun_prop), cb.comp_smul z, fun π x => Equiv.prod_comp π fun i => β (t • x i), a⟩
lemma upper_sp (F : Facts0) {f : Cf 18 → ℂ} {b} (h : Nice f) (l : En (0.5 + 17 * eps 2) (pot VU (GS 2) (60 / RR - b)) f < 0)
    (P : ∀ i j : Fin 18, i ≠ j → (i.1 < 9 ↔ j.1 < 9) → ∀ x, f (x ∘ Equiv.swap i j) = -f x) (S : ∀ j : Fin 18, 9 ≤ j.1 → ∀ x, f x = ∑ i : Fin 18 with i.1 < 9, f (x ∘ Equiv.swap i j)) :
    ∃ ψ, states.IsState ψ ∧ states.energy ψ < b := by
  obtain ⟨p, χ, s, c, y, l⟩ := cutoff h (pot_m (VU_bd F) (GS_bd F 2) _) l
  --> p : ℂ →L[ℝ] ℝ;  χ : Cf 18 → ℝ;  s : ContDiff ℝ (↑⊤) χ;  c : HasCompactSupport χ
  --> y : ∀ (π : Equiv.Perm (Fin 18)) (x : Cf 18), χ (x ∘ ⇑π) = χ x
  --> l : (En (0.5 + 17 * eps 2) (pot VU (GS 2) (60 / RR - b)) fun x => ↑(χ x * p (f x))) < 0
  obtain ⟨u, e⟩ : ∃ u : Cf 18 → ℝ, ∀ x, χ x * p (f x) = u x := ⟨_, fun _ => rfl⟩
  have su : Sm u := funext e ▸ s.mul (p.contDiff.comp h.s)
  have cu : HasCompactSupport u := funext e ▸ c.mul_right
  simp only [e] at l
  --> l : (En (0.5 + 17 * eps 2) (pot VU (GS 2) (60 / RR - b)) fun x => ↑(u x)) < 0
  have N := cs_nice su cu
  --> N : Nice fun x => ↑(u x)
  have pos : 0 < ∫ x, u x ^ 2 := by
    obtain ⟨x, k⟩ : ∃ x, u x ≠ 0 := by by_contra! k; /-> k : ∀ (x : Cf 18), u x = 0  ⊢ False -/ simp [k, En, gi, D] at l
    exact (su.continuous.fun_pow 2).integral_pos_of_hasCompactSupport_nonneg_nonzero (x := x) (cu.comp_left (g := (· ^ 2)) (by simp)) (fun _ => sq_nonneg _) (by simpa)
  obtain ⟨r, k⟩ : ∃ r : ℝ, r ^ 2 = (∫ x, u x ^ 2)⁻¹ := ⟨_, Real.sq_sqrt (by positivity)⟩
  have st : states.IsState fun x => r * u x := ⟨contDiff_const.mul su, cu.mul_left, ⟨fun i j a b x => by simp [← e, y, P i j a b], fun j a x => by simp only [← e, y, ← mul_sum, ← map_sum, ← S j a]⟩, by
    --> ⊢ ∫ (x : Fin 18 → Space), (fun x => r * u x) x ^ 2 = 1
    simp only [mul_pow, integral_const_mul, k]; /-> ⊢ (∫ (x : Cf 18), u x ^ 2)⁻¹ * ∫ (a : Fin 18 → Space), u a ^ 2 = 1 -/ field_simp⟩
  refine ⟨_, st_shift st (-cA), ?_⟩
  --> ⊢ (states.energy fun x => r * u (x + fun x => -cA)) < b
  rw [en_eq (st_shift st (-cA))]; simp only [show ∀ x : Cf 18, (x + fun _ => cA) + (fun _ => -cA) = x from fun x => add_neg_cancel_right x fun _ => cA]
  --> ⊢ (TE fun x => ↑(r * u x)) < b
  refine (TE_up F (cs_nice st.1 st.2.1) b).trans_lt ?_
  --> ⊢ (En (0.5 + 17 * eps 2) (pot VU (GS 2) (60 / RR - b)) fun x => ↑(r * u x)) + b * ∫ (x : Cf 18), ‖↑(r * u x)‖ ^ 2 < b
  simp only [Complex.norm_real, Real.norm_eq_abs, sq_abs, st.2.2.2, mul_one, add_lt_iff_neg_right]
  --> ⊢ (En (0.5 + 17 * eps 2) (pot VU (GS 2) (60 / RR - b)) fun x => ↑(r * u x)) < 0
  refine lt_of_eq_of_lt ?_ (mul_neg_of_pos_of_neg (k ▸ inv_pos.2 pos : 0 < r ^ 2) l)
  --> ⊢ … = r ^ 2 * En (0.5 + 17 * eps 2) (pot VU (GS 2) (60 / RR - b)) fun x => ↑(u x)
  rw [En, En, ← integral_const_mul]; refine integral_congr_ae (.of_forall fun x => ?_)
  --> x : Cf 18
  --> ⊢ (fun x => (0.5 + 17 * eps 2) * ∑ i, gi i (fun x => ↑(r * u x)) x + pot VU (GS 2) (60 / RR - b) x * ‖↑(r * u x)‖ ^ 2) x = (fun a => r ^ 2 * ((0.5 + 17 * eps 2) * ∑ i, gi i (fun x => ↑(u x)) a + pot VU (GS 2) (60 / RR - b) a * ‖↑(u a)‖ ^ 2)) x
  simp only [gi, Complex.ofReal_mul, D_cmul N.s, norm_mul, mul_pow, Complex.norm_real, Real.norm_eq_abs, sq_abs, ← mul_sum]; /-> ⊢ (0.5 + 17 * eps 2) * (r ^ 2 * ∑ i, ∑ i_1, ‖D (Pi.single i (ee i_1)) (fun x => ↑(u x)) x‖ ^ 2) + pot VU (GS 2) (60 / RR - b) x * (r ^ 2 * u x ^ 2) = r ^ 2 * ((0.5 + 17 * eps 2) * ∑ i, ∑ k, ‖D (Pi.single i (ee k)) (fun x => ↑(u x)) x‖ ^ 2 + pot VU (GS 2) (60 / RR - b) x * u x ^ 2) -/ ring
theorem upper_phys (F : Facts0) {f : (Fin 18 → Xs) → ℂ} {b s} (as : AS f) (h : ∀ s, Nice (cp f s)) (l : En (0.5 + 17 * eps 2) (pot VU (GS 2) (60 / RR - b)) (cp f s) < 0)
    (S : ∀ σ τ x, (9 * kd σ τ : ℝ) * f x = ∑ i, (kd (x i).2 σ : ℝ) * f (Function.update x i ((x i).1, τ))) : ∃ ψ, states.IsState ψ ∧ states.energy ψ < b := by
  let s0 : Fin 18 → Bool := fun i => decide (i.1 < 9)
  obtain ⟨x, k⟩ : ∃ x, cp f s x ≠ 0 := by by_contra! k; /-> k : ∀ (x : Cf 18), cp f s x = 0  ⊢ False -/ simp [funext k, En, gi, D] at l
  have c : #{i | s i = true} = 9 := by
    have := S true true fun i => (x i, s i)
    --> this : (↑(9 * kd true true) * f fun i => (x i, s i)) = ∑ i, ↑(kd (x i, s i).2 true) * f (Function.update (fun i => (x i, s i)) i ((x i, s i).1, true))
    rw [sum_congr rfl (g := fun i => if s i = true then cp f s x else 0) fun i _ => by
      --> i : Fin 18;  x✝ : i ∈ univ
      --> ⊢ ↑(kd (x i, s i).2 true) * f (Function.update (fun i => (x i, s i)) i ((x i, s i).1, true)) = if s i = true then cp f s x else 0
      by_cases z : s i = true <;> simp [kd, z]; rw [← z]; exact congrArg f (Function.update_eq_self i fun i => (x i, s i)), ← sum_filter, sum_const, nsmul_eq_mul] at this
    --> this : (↑(9 * kd true true) * f fun i => (x i, s i)) = ↑(#{a | s a = true}) * cp f s x
    have := mul_right_cancel₀ k this; simp only [kd, if_true, mul_one] at this; /-> this : ↑9 = ↑(#{a | s a = true}) -/ exact_mod_cast this.symm
  obtain ⟨π, e⟩ : ∃ π : Equiv.Perm (Fin 18), ∀ i, s (π i) = s0 i := by
    obtain ⟨e⟩ : Nonempty ({i // s0 i = true} ≃ {i // s i = true}) := Fintype.card_eq.1 (by rw [Fintype.card_subtype, Fintype.card_subtype, c]; /-> ⊢ #{x | s0 x = true} = 9 -/ rfl)
    exact ⟨e.extendSubtype, fun i => Bool.eq_iff_iff.2 ⟨not_imp_not.1 (e.extendSubtype_not_mem i), e.extendSubtype_mem i⟩⟩
  refine upper_sp F (h s0) (lt_of_eq_of_lt ?_ l) (fun i j a b x => ?_) fun j a x => ?_
  --> ⊢ En (0.5 + 17 * eps 2) (pot VU (GS 2) (60 / RR - b)) (cp f s0) = En (0.5 + 17 * eps 2) (pot VU (GS 2) (60 / RR - b)) (cp f s)
  · have k : ∀ x : Cf 18, cp f s0 (x ∘ π) = sgn π * cp f s x := fun x => by simp only [cp, ← e]; /-> k : cp f s x✝ ≠ 0  ⊢ (f fun i => ((x ∘ ⇑π) i, s (π i))) = sgn π * f fun i => (x i, s i) -/ exact as π fun i => (x i, s i)
    have : ‖sgn π‖ ^ 2 = 1 := by rw [sq, ← norm_mul, sgn_sq, norm_one]
    rw [En, ← int_perm _ π, En]; refine integral_congr_ae (.of_forall fun x => ?_)
    --> k✝ : cp f s x✝ ≠ 0;  x : Fin 18 → Space
    --> ⊢ (fun x => (0.5 + 17 * eps 2) * ∑ i, gi i (cp f s0) (x ∘ ⇑π) + pot VU (GS 2) (60 / RR - b) (x ∘ ⇑π) * ‖cp f s0 (x ∘ ⇑π)‖ ^ 2) x = (fun x => (0.5 + 17 * eps 2) * ∑ i, gi i (cp f s) x + pot VU (GS 2) (60 / RR - b) x * ‖cp f s x‖ ^ 2) x
    simp only [gi_perm (h s0).s (h s).s _ _ k, k, pot_perm, norm_mul, mul_pow, this, one_mul, Equiv.sum_comp _ fun i => gi i (cp f s) x]
  --> l : En (0.5 + 17 * eps 2) (pot VU (GS 2) (60 / RR - b✝)) (cp f s) < 0;  k : cp f s x✝ ≠ 0
  --> i j : Fin 18;  a : i ≠ j;  b : ↑i < 9 ↔ ↑j < 9;  x : Fin 18 → Space
  --> ⊢ cp f s0 (x ∘ ⇑(Equiv.swap i j)) = -cp f s0 x
  · refine Eq.trans (congrArg f (funext fun k => ?_)) (as.sw a fun i => (x i, s0 i))
    --> k : Fin 18  ⊢ ((x ∘ ⇑(Equiv.swap i j)) k, s0 k) = ((fun i => (x i, s0 i)) ∘ ⇑(Equiv.swap i j)) k
    simp [s0]; clear * - b; /-> ⊢ ↑k < 9 ↔ ↑((Equiv.swap i j) k) < 9 -/ grind
  --> k : cp f s x✝ ≠ 0;  j : Fin 18;  a : 9 ≤ ↑j
  --> ⊢ cp f s0 x = ∑ i with ↑i < 9, cp f s0 (x ∘ ⇑(Equiv.swap i j))
  · have := S true false fun i => (x i, s0 i || decide (i = j))
    --> this : (↑(9 * kd true false) * f fun i => (x i, s0 i || decide (i = j))) = ∑ i, ↑(kd (x i, s0 i || decide (i = j)).2 true) * f (Function.update (fun i => (x i, s0 i || decide (i = j))) i ((x i, s0 i || decide (i = j)).1, false))
    rw [sum_congr rfl (g := fun i => (if i = j then cp f s0 x else 0) - if i.1 < 9 then cp f s0 (x ∘ Equiv.swap i j) else 0), sum_sub_distrib, sum_ite_eq', ← sum_filter] at this
    --> this : … = (if j ∈ univ then cp f s0 x else 0) - ∑ a with ↑a < 9, cp f s0 (x ∘ ⇑(Equiv.swap a j))
    · simpa [kd, sub_eq_zero] using this.symm
    --> ⊢ ∀ x_1 ∈ univ, ↑(kd (x x_1, s0 x_1 || decide (x_1 = j)).2 true) * f (Function.update (fun i => (x i, s0 i || decide (i = j))) x_1 ((x x_1, s0 x_1 || decide (x_1 = j)).1, false)) = (if x_1 = j then cp f s0 x else 0) - if ↑x_1 < 9 then cp f s0 (x ∘ ⇑(Equiv.swap x_1 j)) else 0
    intro i _; clear * - a as
    --> i : Fin 18
    --> ⊢ ↑(kd (x i, s0 i || decide (i = j)).2 true) * f (Function.update … i ((x i, s0 i || decide (i = j)).1, false)) = (if i = j then cp f s0 x else 0) - if ↑i < 9 then cp f s0 (x ∘ ⇑(Equiv.swap i j)) else 0
    by_cases p : i = j
    --> p : i = j
    · subst p; simp [kd, a.not_gt]; refine congrArg f (funext fun k => ?_); /-> a : 9 ≤ ↑i;  k : Fin 18  ⊢ Function.update (fun i_1 => (x i_1, s0 i_1 || decide (i_1 = i))) i (x i, false) k = (x k, s0 k) -/ by_cases z : k = i <;> simp [z, s0, a]
    --> p : ¬i = j
    by_cases q : i.1 < 9 <;> simp [kd, p, q, s0]
    --> q : ↑i < 9
    --> ⊢ f (Function.update (fun i => (x i, decide (↑i < 9) || decide (i = j))) i (x i, false)) = -cp f (fun i => decide (↑i < 9)) (x ∘ ⇑(Equiv.swap i j))
    rw [cp, ← as.sw p]; refine congrArg f (funext fun k => ?_)
    --> k : Fin 18
    --> ⊢ Function.update … i (x i, false) k = ((fun i_1 => ((x ∘ ⇑(Equiv.swap i j)) i_1, decide (↑i_1 < 9))) ∘ ⇑(Equiv.swap i j)) k
    by_cases z : k = i; /-> z : k = i -/ · simp [z, a]
    --> z : ¬k = i
    by_cases w : k = j; /-> w : k = j -/ · simp [w, Ne.symm p, q]
    --> w : ¬k = j
    simp [z, w, Equiv.swap_apply_of_ne_of_ne z w]
end Z
end
end PartI
section PartJ
open MeasureTheory Finset ComplexConjugate Filter Topology
noncomputable section
namespace Z
open Numerics (nn nc na xy2 z2)
lemma ite_memo {α : Type} {c : Prop} [Decidable c] {a b r : α} (h : c → a = r) (k : b = r) : ite c a b = r := by split_ifs with x; /-> x : c  ⊢ a = r -/ exacts [h x, k]
def BB (z : ℕ) (f g : Space → ℂ) (v : ℝ) := HI volume (fun x : Space × Space => conj (f x.1) * g x.2 * GS z ‖x.1 - x.2‖) (v:ℂ)
lemma HI.swap {f : Space × Space → ℂ} {v} (h : HI volume f v) : HI volume (fun x : Space × Space => f x.swap) v := ⟨h.i.swap, (integral_prod_swap f).trans h.e⟩
lemma BB.symm {z f g v} (h : BB z f g v) : BB z g f v :=
  HI.cg (HI.swap (f := fun x => conj (conj (f x.1) * g x.2 * GS z ‖x.1 - x.2‖)) ⟨Complex.conjCLE.toContinuousLinearMap.integrable_comp h.i, by rw [integral_conj, h.e]; simp⟩) fun x => by simp [mul_comm, norm_sub_rev]
lemma BB.r {w f n} {g : ℕ → Space → ℂ} {v : ℕ → ℝ} (h : ∀ i < n, BB w f (g i) (v i)) (c : ℕ → ℝ) : BB w f (lr n c g) (∑ i ∈ range n, c i * v i) :=
  ((HI.sum (range n) fun i m => HI.cmul (h i (rg_ m)) (c i)).cg fun x => by simp only [lr, lc, mul_sum, sum_mul]; congr! 1; ring).cv (by simp)
def PP (al be : ℕ → ℕ → ℝ) (kk nz : ℕ → ℕ → ℕ) (m u : ℕ) := pr (al m u) (be m u) (kk m u + (m - 5)) (kk m u + (5 - m)) (nz m u)
def TwoI (z M : ℕ) (φ : ℕ → Space → ℂ) (V : ℕ → ℕ → ℕ → ℕ → ℝ) := ∀ p < M, ∀ q < M, ∀ r < M, ∀ s < M,
  HI volume (fun x : Space × Space => GS z ‖x.1 - x.2‖ * (conj (φ p x.1 * φ q x.2) * (φ r x.1 * φ s x.2))) (V p q r s : ℂ)
lemma TwoI.sym {z M φ V} (h : TwoI z M φ V) {p q r s} (a : p < M) (b : q < M) (c : r < M) (d : s < M) : V p q r s = V q p s r ∧ V p q r s = V r s p q := by
  constructor <;> apply Complex.ofReal_injective
  --> ⊢ ↑(V p q r s) = ↑(V q p s r)
  · exact (h p a q b r c s d).eq (h q b p a s d r c).swap fun x => by simp [norm_sub_rev, mul_comm]
  --> ⊢ ↑(V p q r s) = ↑(V r s p q)
  · rw [← Complex.conj_ofReal, ← (h p a q b r c s d).e, ← (h r c s d p a q b).e, ← integral_conj]; /-> ⊢ ∫ (x : Space × Space), (starRingEnd ℂ) (↑(GS z ‖x.1 - x.2‖) * ((starRingEnd ℂ) (φ p x.1 * φ q x.2) * (φ r x.1 * φ s x.2))) = ∫ (x : Space × Space), ↑(GS z ‖x.1 - x.2‖) * ((starRingEnd ℂ) (φ r x.1 * φ s x.2) * (φ p x.1 * φ q x.2)) -/ simp [mul_comm]
lemma na_nn (F : Facts0) {z t} (h : z < 5) (m : t ∈ range (nn z)) : 0 ≤ na z t := (F.2.1 z h).2 t (rg_ m)
lemma pipe (F : Facts0) {z M : ℕ} (hz : z < 5) {om nm nk zn : ℕ → ℕ} {kk nz xk ix iz f1 s1 o1 q2 s2 i2 : ℕ → ℕ → ℕ} {kid : ℕ → ℕ → ℕ → ℕ → ℕ} {za zb : ℕ → ℝ} {al be xp C : ℕ → ℕ → ℝ}
    {Zf K H1 H2 H3 H4 HS : ℕ → ℕ → ℕ → ℝ} {XY V : ℕ → ℕ → ℕ → ℕ → ℝ}
    (a1 : ∀ d < 11, ∀ i < nk d, 0 ≤ za (iz d i) ∧ 0 ≤ zb (iz d i) ∧ 0 < xp d (ix d i) ∧ xp d (ix d i) = za (iz d i) + zb (iz d i))
    (a2 : ∀ n < 11, ∀ m < n + 1, ∀ u < nm m, ∀ v < nm n, kid m u n v < nk (n - m) ∧ za (iz (n - m) (kid m u n v)) = al m u + al n v ∧ zb (iz (n - m) (kid m u n v)) = be m u + be n v ∧
      zn (iz (n - m) (kid m u n v)) = nz m u + nz n v ∧ xk (n - m) (ix (n - m) (kid m u n v)) = kk m u + (m - 5) + (kk n v + (5 - n)))
    (a3 : ∀ q < M, ∀ s < M, om s < 11 ∧ (om s < om q ∨ (q2 (om s - om q) (i2 q s) = q ∧ s2 (om s - om q) (i2 q s) = s ∧ ∀ u < nm (om q), f1 (om s - om q) (o1 (om s - om q) s + u) = u ∧ s1 (om s - om q) (o1 (om s - om q) s + u) = s)))
    (eX : ∀ d i j t, XY d i j t = nc z t * xy2 (na z t) (xp d i) (xk d i) (xk d i + d) (xp d j) (xk d j + d) (xk d j))
    (eZ : ∀ i j t, Zf i j t = z2 (na z t) (za i) (zb i) (zn i) (za j) (zb j) (zn j))
    (eK : ∀ d i j, K d i j = if iz d i ≤ iz d j then ∑ t ∈ range (nn z), XY d (ix d i) (ix d j) t * Zf (iz d i) (iz d j) t else ∑ t ∈ range (nn z), XY d (ix d j) (ix d i) t * Zf (iz d j) (iz d i) t)
    (e1 : ∀ d i j, H1 d i j = ∑ v ∈ range (nm (om (s1 d j))), C (s1 d j) v * K d i (kid (om (s1 d j) - d) (f1 d j) (om (s1 d j)) v))
    (e2 : ∀ d i j, H2 d i j = ∑ u ∈ range (nm (om (q2 d j))), C (q2 d j) u * H1 d i (o1 d (s2 d j) + u))
    (e3 : ∀ d i j, H3 d i j = ∑ v ∈ range (nm (om (s1 d j))), C (s1 d j) v * H2 d (kid (om (s1 d j) - d) (f1 d j) (om (s1 d j)) v) i)
    (e4 : ∀ d i j, H4 d i j = ∑ u ∈ range (nm (om (q2 d j))), C (q2 d j) u * H3 d i (o1 d (s2 d j) + u))
    (eV : ∀ p q r s, V p q r s = if om p + om q ≠ om r + om s then 0 else if om r ≤ om p then HS (om p - om r) (i2 r p) (i2 q s) else HS (om q - om s) (i2 s q) (i2 p r))
    (eS : ∀ d i j, HS d i j = if s2 d j ≤ s2 d i then H4 d i j else H4 d j i) :
    TwoI z M (fun p => lr (nm (om p)) (C p) (PP al be kk nz (om p))) V := by
  let key := fun d i => pr (za (iz d i)) (zb (iz d i)) (xk d (ix d i) + d) (xk d (ix d i)) (zn (iz d i))
  set φ := fun p => lr (nm (om p)) (C p) (PP al be kk nz (om p)) with hφ
  --> ⊢ TwoI z M φ V
  have ok : ∀ d < 11, ∀ i < nk d, Ok (za (iz d i)) (zb (iz d i)) := fun d a i b => let ⟨x, y, u, v⟩ := a1 d a i b; ⟨x, y, v ▸ u⟩
  have k0 : ∀ d < 11, ∀ i < nk d, ∀ j < nk d, BB z (key d i) (key d j) (∑ t ∈ range (nn z), XY d (ix d i) (ix d j) t * Zf (iz d i) (iz d j) t) := fun d a i b j c => by
    --> d : ℕ;  a : d < 11;  i : ℕ;  b : i < nk d;  j : ℕ;  c : j < nk d
    --> ⊢ BB z (key d i) (key d j) (∑ t ∈ range (nn z), XY d (ix d i) (ix d j) t * Zf (iz d i) (iz d j) t)
    simp only [BB, GS, Complex.ofReal_sum, mul_sum, eX, eZ, (a1 d a i b).2.2.2, (a1 d a j c).2.2.2, key, pr_cj, mul_assoc (nc z _), Complex.ofReal_mul (nc z _), mul_left_comm _ (nc z _ : ℂ)]
    exact .sum _ fun t m => ((ok d a i b).int2 (ok d a j c) (na_nn F hz m) ..).cmul _
  have k1 : ∀ d < 11, ∀ i < nk d, ∀ j < nk d, BB z (key d i) (key d j) (K d i j) := fun d a i b j c => by rw [eK]; split_ifs; /-> d : ℕ;  a : d < 11;  i : ℕ;  b : i < nk d;  j : ℕ;  c : j < nk d;  h✝ : iz d i ≤ iz d j  ⊢ BB z (key d i) (key d j) (∑ t ∈ range (nn z), XY d (ix d i) (ix d j) t * Zf (iz d i) (iz d j) t) -/ exacts [k0 d a i b j c, (k0 d a j c i b).symm]
  have de : ∀ q < M, ∀ s < M, om q ≤ om s → (fun x => conj (φ q x) * φ s x) = lr (nm (om q)) (C q) fun u => lr (nm (om s)) (C s) fun v => key (om s - om q) (kid (om q) u (om s) v) := fun q a s b l => by
    --> q : ℕ;  a : q < M;  s : ℕ;  b : s < M;  l : om q ≤ om s
    --> ⊢ (fun x => (starRingEnd ℂ) (φ q x) * φ s x) = lr (nm (om q)) (C q) fun u => lr (nm (om s)) (C s) fun v => key (om s - om q) (kid (om q) u (om s) v)
    ext x; simp only [hφ, lr, lc, map_sum, sum_mul_sum]; simp only [mul_sum]; refine sum_congr rfl fun u c => sum_congr rfl fun v d => ?_
    --> x : Space;  u : ℕ;  c : u ∈ range (nm (om q));  v : ℕ;  d : v ∈ range (nm (om s))
    --> ⊢ (starRingEnd ℂ) (↑(C q u) * PP al be kk nz (om q) u x) * (↑(C s v) * PP al be kk nz (om s) v x) = ↑(C q u) * (↑(C s v) * key (om s - om q) (kid (om q) u (om s) v) x)
    obtain ⟨-, h1, h2, h3, h4⟩ := a2 _ (a3 q a s b).1 (om q) (by omega) u (rg_ c) v (rg_ d)
    --> h1 : za (iz (om s - om q) (kid (om q) u (om s) v)) = al (om q) u + al (om s) v
    --> h2 : zb (iz (om s - om q) (kid (om q) u (om s) v)) = be (om q) u + be (om s) v
    --> h3 : zn (iz (om s - om q) (kid (om q) u (om s) v)) = nz (om q) u + nz (om s) v
    --> h4 : xk (om s - om q) (ix (om s - om q) (kid (om q) u (om s) v)) = kk (om q) u + (om q - 5) + (kk (om s) v + (5 - om s))
    rw [map_mul, mul_mul_mul_comm, Complex.conj_ofReal, mul_assoc]; simp only [key, h1, h2, h3, h4, PP, pr_cj, pr_mul]; congr 3; /-> ⊢ kk (om q) u + (5 - om q) + (kk (om s) v + (om s - 5)) = kk (om q) u + (om q - 5) + (kk (om s) v + (5 - om s)) + (om s - om q) -/ omega
  have half : ∀ q < M, ∀ s < M, ∀ d, om q + d = om s → ∀ f (A B : ℕ → ℝ), (∀ j < nk d, BB z f (key d j) (A j)) → (∀ j, B j = ∑ v ∈ range (nm (om (s1 d j))), C (s1 d j) v * A (kid (om (s1 d j) - d) (f1 d j) (om (s1 d j)) v)) →
      BB z f (fun x => conj (φ q x) * φ s x) (∑ u ∈ range (nm (om (q2 d (i2 q s)))), C (q2 d (i2 q s)) u * B (o1 d (s2 d (i2 q s)) + u)) := fun q a s b d e f A B h k => by
    --> q : ℕ;  a : q < M;  s : ℕ;  b : s < M;  d : ℕ;  e : om q + d = om s;  f : Space → ℂ;  A B : ℕ → ℝ
    --> h : ∀ j < nk d, BB z f (key d j) (A j)
    --> k : ∀ (j : ℕ), B j = ∑ v ∈ range (nm (om (s1 d j))), C (s1 d j) v * A (kid (om (s1 d j) - d) (f1 d j) (om (s1 d j)) v)
    --> ⊢ BB z f (fun x => (starRingEnd ℂ) (φ q x) * φ s x) (∑ u ∈ range (nm (om (q2 d (i2 q s)))), C (q2 d (i2 q s)) u * B (o1 d (s2 d (i2 q s)) + u))
    obtain rfl : d = om s - om q := by omega
    --> ⊢ BB z f … (∑ u ∈ range (nm (om (q2 (om s - om q) (i2 q s)))), C (q2 (om s - om q) (i2 q s)) u * B (o1 (om s - om q) (s2 (om s - om q) (i2 q s)) + u))
    obtain ⟨x, y, w⟩ := (a3 q a s b).2.resolve_left (by omega)
    --> x : q2 (om s - om q) (i2 q s) = q;  y : s2 (om s - om q) (i2 q s) = s
    --> w : ∀ u < nm (om q), f1 (om s - om q) (o1 (om s - om q) s + u) = u ∧ s1 (om s - om q) (o1 (om s - om q) s + u) = s
    rw [x, y, de q a s b (by omega)]; refine .r (fun u c => ?_) _
    --> u : ℕ;  c : u < nm (om q)
    --> ⊢ BB z f (lr (nm (om s)) (C s) fun v => key (om s - om q) (kid (om q) u (om s) v)) (B (o1 (om s - om q) s + u))
    rw [k, (w u c).1, (w u c).2, show om s - (om s - om q) = om q by omega]
    --> ⊢ BB z f … (∑ v ∈ range (nm (om s)), C s v * A (kid (om q) u (om s) v))
    exact .r (fun v l => h _ (a2 _ (a3 q a s b).1 (om q) (by omega) u c v l).1) _
  have main : ∀ p < M, ∀ q < M, ∀ r < M, ∀ s < M, om p + om q = om r + om s → om r ≤ om p → BB z (fun x => conj (φ r x) * φ p x) (fun x => conj (φ q x) * φ s x) (H4 (om p - om r) (i2 r p) (i2 q s)) := fun p a q b r c s d e l => by
    --> p : ℕ;  a : p < M;  q : ℕ;  b : q < M;  r : ℕ;  c : r < M;  s : ℕ;  d : s < M
    --> e : om p + om q = om r + om s;  l : om r ≤ om p
    --> ⊢ BB z (fun x => (starRingEnd ℂ) (φ r x) * φ p x) (fun x => (starRingEnd ℂ) (φ q x) * φ s x) (H4 (om p - om r) (i2 r p) (i2 q s))
    have := (a3 p a p a).1
    --> this : om p < 11
    rw [e4]; refine half q b s d _ (by omega) _ (fun j => H2 (om p - om r) j (i2 r p)) _ (fun j k => .symm ?_) (e3 _ _)
    --> j : ℕ;  k : j < nk (om p - om r)
    --> ⊢ BB z (key (om p - om r) j) (fun x => (starRingEnd ℂ) (φ r x) * φ p x) (H2 (om p - om r) j (i2 r p))
    rw [e2]; /-> ⊢ BB z (key (om p - om r) j) … (∑ u ∈ range (nm (om (q2 (om p - om r) (i2 r p)))), C (q2 (om p - om r) (i2 r p)) u * H1 (om p - om r) j (o1 (om p - om r) (s2 (om p - om r) (i2 r p)) + u)) -/ exact half r c p a _ (by omega) _ _ _ (k1 _ (by omega) j k) (e1 _ _)
  replace main : ∀ p < M, ∀ q < M, ∀ r < M, ∀ s < M, om p + om q = om r + om s → om r ≤ om p → BB z (fun x => conj (φ r x) * φ p x) (fun x => conj (φ q x) * φ s x) (HS (om p - om r) (i2 r p) (i2 q s)) := fun p a q b r c s d e l => by
    --> p : ℕ;  a : p < M;  q : ℕ;  b : q < M;  r : ℕ;  c : r < M;  s : ℕ;  d : s < M
    --> e : om p + om q = om r + om s;  l : om r ≤ om p
    --> ⊢ BB z (fun x => (starRingEnd ℂ) (φ r x) * φ p x) (fun x => (starRingEnd ℂ) (φ q x) * φ s x) (HS (om p - om r) (i2 r p) (i2 q s))
    rw [eS]; split_ifs; /-> h✝ : s2 (om p - om r) (i2 q s) ≤ s2 (om p - om r) (i2 r p)  ⊢ BB z … … (H4 (om p - om r) (i2 r p) (i2 q s)) -/ exact main p a q b r c s d e l
    --> h✝ : ¬s2 (om p - om r) (i2 q s) ≤ s2 (om p - om r) (i2 r p)
    --> ⊢ BB z … … (H4 (om p - om r) (i2 q s) (i2 r p))
    rw [show om p - om r = om s - om q by omega]; /-> ⊢ BB z … … (H4 (om s - om q) (i2 q s) (i2 r p)) -/ exact (main s d r c q b p a (by omega) (by omega)).symm
  intro p a q b r c s d
  --> p : ℕ;  a : p < M;  q : ℕ;  b : q < M;  r : ℕ;  c : r < M;  s : ℕ;  d : s < M
  --> ⊢ HI volume (fun x => ↑(GS z ‖x.1 - x.2‖) * ((starRingEnd ℂ) (φ p x.1 * φ q x.2) * (φ r x.1 * φ s x.2))) ↑(V p q r s)
  rw [eV]; split_ifs with e l
  --> e : om p + om q ≠ om r + om s
  --> ⊢ HI volume (fun x => ↑(GS z ‖x.1 - x.2‖) * ((starRingEnd ℂ) (φ p x.1 * φ q x.2) * (φ r x.1 * φ s x.2))) ↑0
  · have dd : ∀ q < M, ∀ s < M, om q ≤ om s → Dec fun x => conj (φ q x) * φ s x := fun q a s b l => by
      --> b✝ : q✝ < M;  d : s✝ < M;  e : om p + om q✝ ≠ om r + om s✝;  a : q < M;  b : s < M;  l : om q ≤ om s
      --> ⊢ Dec fun x => (starRingEnd ℂ) (φ q x) * φ s x
      have := (a3 q a s b).1
      --> this : om s < 11
      rw [de q a s b l]; /-> ⊢ Dec (lr (nm (om q)) (C q) fun u => lr (nm (om s)) (C s) fun v => key (om s - om q) (kid (om q) u (om s) v)) -/ exact (lc_nice fun u c => lc_nice fun v d => (ok _ (by omega) _ (a2 _ this (om q) (by omega) u c v d).1).pr ..).d
    replace dd : ∀ q < M, ∀ s < M, Dec fun x => conj (φ q x) * φ s x := fun q a s b => (le_total (om q) (om s)).elim (dd q a s b) fun l => by simpa [mul_comm] using (dd s b q a l).cj
    have m : ∀ p, HasM (om p - 5) (φ p) := fun p => lc_m fun _ _ => pr_m _ _ _ _ _ (by omega)
    exact HI.cg ⟨(((dd p a r c).ten (dd q b s d)).mult (tmp_sum (range (nn z)) (nc z) (f := fun t (x : Space × Space) => Real.exp (-na z t * ‖x.1 - x.2‖ ^ 2)) (by fun_prop) fun t m x => ex_le (na_nn F hz m) _).cx).int,
      ((m p).mul (m r)).zero2 ((m q).mul (m s)) (by omega) (GS z)⟩ fun x => by simp only [map_mul, GS]; /-> x : Space × Space  ⊢ (starRingEnd ℂ) (φ p x.1) * φ r x.1 * ((starRingEnd ℂ) (φ q x.2) * φ s x.2) * ↑(∑ i ∈ range (nn z), nc z i * Real.exp (-na z i * ‖x.1 - x.2‖ ^ 2)) = ↑(∑ i ∈ range (nn z), nc z i * Real.exp (-na z i * ‖x.1 - x.2‖ ^ 2)) * ((starRingEnd ℂ) (φ p x.1) * (starRingEnd ℂ) (φ q x.2) * (φ r x.1 * φ s x.2)) -/ ring
  --> e : ¬om p + om q ≠ om r + om s;  l : om r ≤ om p  ⊢ HI volume … ↑(HS (om p - om r) (i2 r p) (i2 q s))
  · exact HI.cg (main p a q b r c s d (by omega) l) fun x => by simp only [map_mul, Complex.conj_conj]; /-> x : Space × Space  ⊢ φ r x.1 * (starRingEnd ℂ) (φ p x.1) * ((starRingEnd ℂ) (φ q x.2) * φ s x.2) * ↑(GS z ‖x.1 - x.2‖) = ↑(GS z ‖x.1 - x.2‖) * ((starRingEnd ℂ) (φ p x.1) * (starRingEnd ℂ) (φ q x.2) * (φ r x.1 * φ s x.2)) -/ ring
  --> e : ¬om p + om q ≠ om r + om s;  l : ¬om r ≤ om p
  --> ⊢ HI volume … ↑(HS (om q - om s) (i2 s q) (i2 p r))
  · exact (HI.swap (main q b p a s d r c (by omega) (by omega))).cg fun x => by simp only [map_mul, Complex.conj_conj, Prod.swap, norm_sub_rev x.2]; /-> x : Space × Space  ⊢ φ s x.2 * (starRingEnd ℂ) (φ q x.2) * ((starRingEnd ℂ) (φ p x.1) * φ r x.1) * ↑(GS z ‖x.1 - x.2‖) = ↑(GS z ‖x.1 - x.2‖) * ((starRingEnd ℂ) (φ p x.1) * (starRingEnd ℂ) (φ q x.2) * (φ r x.1 * φ s x.2)) -/ ring
/-- Gram–Schmidt within each block. -/
lemma schmidt {M : ℕ} {om nm : ℕ → ℕ} {T : ℕ → ℕ → Space → ℂ} {S : ℕ → ℕ → ℕ → ℝ} {C0 G : ℕ → ℕ → ℝ} {N : ℕ → ℝ}
    (hT : ∀ p < M, ∀ u < nm (om p), Nice (T (om p) u)) (hm : ∀ m u : ℕ, HasM (m - 5) (T m u)) (hS : ∀ p < M, ∀ u < nm (om p), ∀ v < nm (om p), RW (fun _ => 1) (T (om p) u) (T (om p) v) (S (om p) u v))
    (eN : ∀ q, N q = ∑ u ∈ range (nm (om q)), G q u * ∑ v ∈ range (nm (om q)), G q v * S (om q) u v) (pN : ∀ q < M, 0 < N q)
    (eG : ∀ p w, G p w = C0 p w - ∑ q ∈ range p, if om q = om p then (∑ u ∈ range (nm (om q)), C0 p u * ∑ v ∈ range (nm (om q)), G q v * S (om q) u v) / N q * G q w else 0) {p q} (a : p < M) (b : q < M) :
    ip (lr (nm (om p)) (fun u => 1 / √(N p) * G p u) (T (om p))) (lr (nm (om q)) (fun u => 1 / √(N q) * G q u) (T (om q))) = (if p = q then 1 else 0 : ℝ) := by
  by_cases e : om p = om q; swap
  --> e : ¬om p = om q
  · rw [if_neg (by grind)]; /-> ⊢ ip (lr (nm (om p)) (fun u => 1 / √(N p) * G p u) (T (om p))) (lr (nm (om q)) (fun u => 1 / √(N q) * G q u) (T (om q))) = ↑0 -/ exact (orth (lc_m fun _ _ => hm _ _) (lc_m fun _ _ => hm _ _) (lc_nice (hT p a)).d (lc_nice (hT q b)).d e).e
  --> e : om p = om q
  let B := fun m (x y : ℕ → ℝ) => ∑ u ∈ range (nm m), x u * ∑ v ∈ range (nm m), y v * S m u v
  have R : ∀ x y, RW (fun _ => 1) (lr (nm (om q)) x (T (om q))) (lr (nm (om q)) y (T (om q))) (B (om q) x y) := fun x y => .l (fun u c => .r (hS q b u c) y) x
  --> R : ∀ (x y : ℕ → ℝ), RW (fun x => 1) (lr (nm (om q)) x (T (om q))) (lr (nm (om q)) y (T (om q))) (B (om q) x y)
  have sy : ∀ x y, B (om q) x y = B (om q) y x := fun x y => Complex.ofReal_injective ((R x y).e.symm.trans (R y x).symm.e)
  have O : ∀ r < M, ∀ s < r, om r = om q → om s = om q → B (om q) (G r) (G s) = 0 := fun r => by
    --> r : ℕ  ⊢ r < M → ∀ s < r, om r = om q → om s = om q → B (om q) (G r) (G s) = 0
    induction r using Nat.strong_induction_on with | _ r ih =>
    --> ih : ∀ m < r, m < M → ∀ s < m, om m = om q → om s = om q → B (om q) (G m) (G s) = 0
    intro c s d f g
    --> c : r < M;  s : ℕ;  d : s < r;  f : om r = om q;  g : om s = om q
    have : B (om q) (G r) (G s) = B (om q) (C0 r) (G s) - ∑ t ∈ range r, if om t = om r then B (om t) (C0 r) (G t) / N t * B (om q) (G t) (G s) else 0 := by
      simp only [B, eG r, sub_mul, sum_sub_distrib, sum_mul (range r)]; rw [sum_comm]; congr! 2; split_ifs <;> simp [mul_assoc, ← mul_sum]
    rw [this, sum_eq_single_of_mem s (mem_range.2 d), if_pos (by omega), ← g, show B (om s) (G s) (G s) = N s from (eN s).symm, div_mul_cancel₀ _ (pN s (by omega)).ne', sub_self]
    --> ⊢ ∀ b ∈ range r, b ≠ s → (if om b = om r then B (om b) (C0 r) (G b) / N b * B (om q) (G b) (G s) else 0) = 0
    intro t m n; have m := rg_ m; split_ifs with k; swap; /-> t : ℕ;  m✝ : t ∈ range r;  n : t ≠ s;  m : t < r;  k : ¬om t = om r  ⊢ 0 = 0 -/ rfl
    --> t : ℕ;  m✝ : t ∈ range r;  n : t ≠ s;  m : t < r;  k : om t = om r
    --> ⊢ B (om t) (C0 r) (G t) / N t * B (om q) (G t) (G s) = 0
    rcases n.lt_or_gt with n | n
    --> n : t < s
    · rw [sy, ih s d (by omega) t n g (by omega), mul_zero]
    --> n : s < t
    · rw [ih t m (by omega) s n (by omega) g, mul_zero]
  have := (R (fun u => 1 / √(N p) * G p u) fun u => 1 / √(N q) * G q u).e
  --> this : ∫ (x : Space), ↑((fun x => 1) x) * ((starRingEnd ℂ) (lr (nm (om q)) (fun u => 1 / √(N p) * G p u) (T (om q)) x) * lr (nm (om q)) (fun u => 1 / √(N q) * G q u) (T (om q)) x) = ↑(B (om q) (fun u => 1 / √(N p) * G p u) fun u => 1 / √(N q) * G q u)
  simp only [Complex.ofReal_one, one_mul] at this
  --> this : ∫ (x : Space), … * … = …
  rw [e, ip, this]; congr 1
  --> ⊢ (B (om q) (fun u => 1 / √(N p) * G p u) fun u => 1 / √(N q) * G q u) = if p = q then 1 else 0
  trans B (om q) (G p) (G q) / (√(N p) * √(N q))
  --> ⊢ … = B (om q) (G p) (G q) / (√(N p) * √(N q))
  · simp only [B, mul_sum, sum_div]; congr! 2; /-> a✝¹ : x✝¹ ∈ range (nm (om q));  a✝ : x✝ ∈ range (nm (om q))  ⊢ 1 / √(N p) * G p x✝¹ * (1 / √(N q) * G q x✝ * S (om q) x✝¹ x✝) = G p x✝¹ * (G q x✝ * S (om q) x✝¹ x✝) / (√(N p) * √(N q)) -/ ring
  --> ⊢ B (om q) (G p) (G q) / (√(N p) * √(N q)) = if p = q then 1 else 0
  rcases lt_trichotomy p q with n | rfl | n
  --> n : p < q
  · rw [sy, O q b p n rfl e]; /-> ⊢ 0 / (√(N p) * √(N q)) = if p = q then 1 else 0 -/ simp [n.ne]
  --> b : p < M;  e : om p = om p
  --> R : ∀ (x y : ℕ → ℝ), RW (fun x => 1) (lr (nm (om p)) x (T (om p))) (lr (nm (om p)) y (T (om p))) (B (om p) x y)
  --> sy : ∀ (x y : ℕ → ℝ), B (om p) x y = B (om p) y x
  --> O : ∀ r < M, ∀ s < r, om r = om p → om s = om p → B (om p) (G r) (G s) = 0
  --> this : ∫ (x : Space), (starRingEnd ℂ) (lr (nm (om p)) (fun u => 1 / √(N p) * G p u) (T (om p)) x) * lr (nm (om p)) (fun u => 1 / √(N p) * G p u) (T (om p)) x = ↑(B (om p) (fun u => 1 / √(N p) * G p u) fun u => 1 / √(N p) * G p u)
  --> ⊢ B (om p) (G p) (G p) / (√(N p) * √(N p)) = if p = p then 1 else 0
  · rw [Real.mul_self_sqrt (pN p a).le, if_pos rfl, div_eq_one_iff_eq (pN p a).ne', eN]
  --> n : q < p
  · rw [O p a q n e rfl]; simp [n.ne']
lemma schmidt2 {M : ℕ} {om nm cn : ℕ → ℕ} {T : ℕ → ℕ → Space → ℂ} {S S2 B : ℕ → ℕ → ℕ → ℝ} {C0 G : ℕ → ℕ → ℝ} {N : ℕ → ℝ}
    (eS : ∀ m u v, S2 m u v = ∑ k ∈ range (nm m), B m u k * ∑ l ∈ range (nm m), B m v l * S m k l)
    (hT : ∀ p < M, ∀ u < nm (om p), Nice (T (om p) u)) (hm : ∀ m u : ℕ, HasM (m - 5) (T m u)) (hS : ∀ p < M, ∀ u < nm (om p), ∀ v < nm (om p), RW (fun _ => 1) (T (om p) u) (T (om p) v) (S (om p) u v))
    (eN : ∀ q, N q = ∑ u ∈ range (cn (om q)), G q u * ∑ v ∈ range (cn (om q)), G q v * S2 (om q) u v) (pN : ∀ q < M, 0 < N q)
    (eG : ∀ p w, G p w = C0 p w - ∑ q ∈ range p, if om q = om p then (∑ u ∈ range (cn (om q)), C0 p u * ∑ v ∈ range (cn (om q)), G q v * S2 (om q) u v) / N q * G q w else 0) {p q} (a : p < M) (b : q < M) :
    ip (lr (nm (om p)) (fun u => ∑ k ∈ range (cn (om p)), 1 / √(N p) * G p k * B (om p) k u) (T (om p))) (lr (nm (om q)) (fun u => ∑ k ∈ range (cn (om q)), 1 / √(N q) * G q k * B (om q) k u) (T (om q))) = (if p = q then 1 else 0 : ℝ) := by
  rw [← lr_lr, ← lr_lr]
  --> ⊢ ip (lr (cn (om p)) (fun k => 1 / √(N p) * G p k) fun i => lr (nm (om p)) (B (om p) i) (T (om p))) (lr (cn (om q)) (fun k => 1 / √(N q) * G q k) fun i => lr (nm (om q)) (B (om q) i) (T (om q))) = ↑(if p = q then 1 else 0)
  exact schmidt (nm := cn) (S := S2) (T := fun m u => lr (nm m) (B m u) (T m)) (fun p a _ _ => lc_nice (hT p a)) (fun _ _ => lc_m fun _ _ => hm _ _) (fun p a u _ v _ => by rw [eS]; exact .l (fun k c => .r (hS p a k c) _) _) eN pN eG a b
end Z
end
end PartJ
section PartK
namespace Z
open Numerics
lemma LXY_eq (d i j t : ℕ) : LXY d i j t = LXYr d i j t := by
  unfold LXY; iterate 11 refine ite_memo (fun h => by subst h; rfl) ?_
  --> ⊢ LXYr d i j t = LXYr d i j t
  rfl
lemma LK_eq (d i j : ℕ) : LK d i j = LKr d i j := by
  unfold LK; iterate 11 refine ite_memo (fun h => by subst h; rfl) ?_
  --> ⊢ LKr d i j = LKr d i j
  rfl
lemma LH1_eq (d i j : ℕ) : LH1 d i j = LH1r d i j := by
  unfold LH1; iterate 11 refine ite_memo (fun h => by subst h; rfl) ?_
  --> ⊢ LH1r d i j = LH1r d i j
  rfl
lemma LH2_eq (d i j : ℕ) : LH2 d i j = LH2r d i j := by
  unfold LH2; iterate 11 refine ite_memo (fun h => by subst h; rfl) ?_
  rfl
lemma LH3_eq (d i j : ℕ) : LH3 d i j = LH3r d i j := by
  unfold LH3; refine ite_memo (fun g => ?_) rfl; iterate 11 refine ite_memo (fun h => by subst h; exact if_pos g) ?_
  --> g : Ls1 d j ≤ Ls2 d i  ⊢ LH3r d i j = LH3r d i j
  rfl
lemma LH4_eq (d i j : ℕ) : LH4 d i j = LH4r d i j := …  -- left out, as it's much like another proof
lemma LV_spec (F : Facts0) (G : Facts1) : TwoI 4 LM (fun p => lr (Lnm (Lom p)) (LC p) (PP Lal Lbe Lkk Lnz (Lom p))) LV :=
  pipe F (by simp) (XY := LXY) (Zf := LZ) (K := LK) (H1 := LH1) (H2 := LH2) (H3 := LH3) (H4 := LH4) (HS := LHS) G.1 G.2.1 G.2.2.1 LXY_eq (fun i j t => by unfold LZ; split_ifs with h; rw [LZT, h.1, h.2]; all_goals rfl) LK_eq LH1_eq LH2_eq LH3_eq LH4_eq (fun _ _ _ _ => rfl) fun _ _ _ => rfl
lemma GD_eq (d i j : ℕ) : GD d i j = GDr d i j := by
  unfold GD; iterate 10 refine ite_memo (fun h => by subst h; rfl) ?_
  --> ⊢ GDr d i j = GDr d i j
  rfl
lemma RU_eq (d i j : ℕ) : RU d i j = RUr d i j := by
  unfold RU; iterate 22 refine ite_memo (fun h => by subst h; rfl) ?_
  --> ⊢ RUr d i j = RUr d i j
  rfl
lemma RY_eq (d i j : ℕ) : RY d i j = RYr d i j := by
  unfold RY; iterate 22 refine ite_memo (fun h => by subst h; rfl) ?_
  --> ⊢ RYr d i j = RYr d i j
  rfl
lemma RP_eq (d i j : ℕ) : RP d i j = RPr d i j := by
  unfold RP; iterate 22 refine ite_memo (fun h => by subst h; rfl) ?_
  --> ⊢ RPr d i j = RPr d i j
  rfl
lemma UXY_eq (d i j t : ℕ) : UXY d i j t = UXYr d i j t := by
  unfold UXY; iterate 9 refine ite_memo (fun h => by subst h; rfl) ?_
  --> ⊢ UXYr d i j t = UXYr d i j t
  rfl
lemma UK_eq (d i j : ℕ) : UK d i j = UKr d i j := by
  unfold UK; iterate 9 refine ite_memo (fun h => by subst h; rfl) ?_
  --> ⊢ UKr d i j = UKr d i j
  rfl
lemma UH1_eq (d i j : ℕ) : UH1 d i j = UH1r d i j := by
  unfold UH1; iterate 9 refine ite_memo (fun h => by subst h; rfl) ?_
  rfl
lemma UH2_eq (d i j : ℕ) : UH2 d i j = UH2r d i j := by
  unfold UH2; iterate 9 refine ite_memo (fun h => by subst h; rfl) ?_
  rfl
lemma UH3_eq (d i j : ℕ) : UH3 d i j = UH3r d i j := by
  unfold UH3; refine ite_memo (fun g => ?_) rfl; iterate 9 refine ite_memo (fun h => by subst h; exact if_pos g) ?_
  --> g : Us1 d j ≤ Us2 d i  ⊢ UH3r d i j = UH3r d i j
  rfl
lemma UH4_eq (d i j : ℕ) : UH4 d i j = UH4r d i j := …  -- left out, as it's much like another proof
lemma UV_spec (F : Facts0) (G : Facts2) : TwoI 2 UM (fun p => lr (Unm (Uom p)) (UC p) (PP Ual Ube Ukk Unz (Uom p))) UV :=
  pipe F (by simp) (XY := UXY) (Zf := UZ) (K := UK) (H1 := UH1) (H2 := UH2) (H3 := UH3) (H4 := UH4) (HS := UHS) G.1 G.2.1 G.2.2.1 UXY_eq (fun i j t => by unfold UZ; split_ifs with h; rw [UZT, h.1, h.2]; all_goals rfl) UK_eq UH1_eq UH2_eq UH3_eq UH4_eq (fun _ _ _ _ => rfl) fun _ _ _ => rfl
end Z
end PartK
section PartM
open MeasureTheory Finset ComplexConjugate Filter Topology
set_option synthInstance.maxSize 2000
noncomputable section
namespace Z
open Numerics
def bf {κ : Type} [Fintype κ] (A : κ → κ → ℝ) (x y : κ → ℝ) := ∑ i, ∑ j, x i * A i j * y j
def Adm {κ : Type} [Fintype κ] (U A : κ → κ → ℝ) := ∀ c, ∃ z, bf A c c + bf U z z ≤ 2 * ∑ i, z i * c i
lemma bf_sum {κ τ : Type} [Fintype κ] [Fintype τ] (A : κ → κ → ℝ) (e : τ → κ → ℝ) (c : τ → ℝ) : bf A (fun x => ∑ i, c i * e i x) (fun x => ∑ i, c i * e i x) = bf (fun i j => bf A (e i) (e j)) c c := by
  simp only [bf, sum_mul]; simp only [mul_sum, sum_mul]; rw [sum_comm_cycle]; congr! 1; rw [sum_comm_cycle]; congr! 3; ring
lemma adm_frame {κ β : Type} [Fintype κ] [Fintype β] {n : β → ℕ} (U A : κ → κ → ℝ) (e : (Σ b, Fin (n b)) → κ → ℝ) (t : ∀ (c : κ → ℝ) x, ∑ i, (∑ y, e i y * c y) * e i x = c x)
    (o : ∀ i j, i.1 ≠ j.1 → bf U (e i) (e j) = 0 ∧ bf A (e i) (e j) = 0) (h : ∀ b, Adm (fun i j => bf U (e ⟨b, i⟩) (e ⟨b, j⟩)) fun i j => bf A (e ⟨b, i⟩) (e ⟨b, j⟩)) : Adm U A := fun c => by
  --> ⊢ ∃ z, bf A c c + bf U z z ≤ 2 * ∑ i, z i * c i
  choose z h using fun b => h b fun i => ∑ y, e ⟨b, i⟩ y * c y
  --> z : (b : β) → Fin (n b) → ℝ
  --> h : ∀ (b : β), (bf (fun i j => bf A (e ⟨b, i⟩) (e ⟨b, j⟩)) (fun i => ∑ y, e ⟨b, i⟩ y * c y) fun i => ∑ y, e ⟨b, i⟩ y * c y) + bf … (z b) (z b) ≤ 2 * ∑ i, z b i * ∑ y, e ⟨b, i⟩ y * c y
  have k : ∀ (B : (Σ b, Fin (n b)) → _ → ℝ) x, (∀ i j, i.1 ≠ j.1 → B i j = 0) → bf B x x = ∑ b, bf (fun i j => B ⟨b, i⟩ ⟨b, j⟩) (fun i => x ⟨b, i⟩) fun i => x ⟨b, i⟩ := fun B x o => by
    --> B : (b : β) × Fin (n b) → (b : β) × Fin (n b) → ℝ;  x : (b : β) × Fin (n b) → ℝ
    --> o : ∀ (i j : (b : β) × Fin (n b)), i.fst ≠ j.fst → B i j = 0
    --> ⊢ bf B x x = ∑ b, bf (fun i j => B ⟨b, i⟩ ⟨b, j⟩) (fun i => x ⟨b, i⟩) fun i => x ⟨b, i⟩
    simp only [bf, Fintype.sum_sigma]; /-> ⊢ ∑ x_1, ∑ y, ∑ x_2, ∑ y_1, x ⟨x_1, y⟩ * B ⟨x_1, y⟩ ⟨x_2, y_1⟩ * x ⟨x_2, y_1⟩ = ∑ b, ∑ x_1, ∑ x_2, x ⟨b, x_1⟩ * B ⟨b, x_1⟩ ⟨b, x_2⟩ * x ⟨b, x_2⟩ -/ refine sum_congr rfl fun b _ => sum_congr rfl fun i _ => Fintype.sum_eq_single b fun d l => sum_eq_zero fun j _ => by rw [o _ _ l.symm]; /-> b : β;  x✝² : b ∈ univ;  i : Fin (n b);  x✝¹ : i ∈ univ;  d : β;  l : d ≠ b;  j : Fin (n d);  x✝ : j ∈ univ  ⊢ x ⟨b, i⟩ * 0 * x ⟨d, j⟩ = 0 -/ simp
  --> k : ∀ (B : (b : β) × Fin (n b) → (b : β) × Fin (n b) → ℝ) (x : (b : β) × Fin (n b) → ℝ), (∀ (i j : (b : β) × Fin (n b)), i.fst ≠ j.fst → B i j = 0) → bf B x x = ∑ b, bf (fun i j => B ⟨b, i⟩ ⟨b, j⟩) (fun i => x ⟨b, i⟩) fun i => x ⟨b, i⟩
  refine ⟨fun x => ∑ i, z i.1 i.2 * e i x, ?_⟩
  --> ⊢ (bf A c c + bf U (fun x => ∑ i, z i.fst i.snd * e i x) fun x => ∑ i, z i.fst i.snd * e i x) ≤ 2 * ∑ i, (fun x => ∑ i, z i.fst i.snd * e i x) i * c i
  conv_lhs => rw [← funext (t c)]
  --> ⊢ ((bf A (fun x => ∑ i, (∑ y, e i y * c y) * e i x) fun x => ∑ i, (∑ y, e i y * c y) * e i x) + …) ≤ …
  rw [bf_sum, bf_sum, k _ _ fun i j l => (o i j l).2, k _ _ fun i j l => (o i j l).1, ← sum_add_distrib]
  --> ⊢ ∑ x, ((bf (fun i j => bf A (e ⟨x, i⟩) (e ⟨x, j⟩)) (fun i => ∑ y, e ⟨x, i⟩ y * c y) fun i => ∑ y, e ⟨x, i⟩ y * c y) + bf (fun i j => bf U (e ⟨x, i⟩) (e ⟨x, j⟩)) (fun i => z ⟨x, i⟩.fst ⟨x, i⟩.snd) fun i => z ⟨x, i⟩.fst ⟨x, i⟩.snd) ≤ …
  refine (sum_le_sum fun b _ => h b).trans_eq ?_
  --> ⊢ ∑ i, 2 * ∑ i_1, z i i_1 * ∑ y, e ⟨i, i_1⟩ y * c y = 2 * ∑ i, (fun x => ∑ i, z i.fst i.snd * e i x) i * c i
  rw [← mul_sum]; congr 1; simp only [sum_mul]; rw [sum_comm (γ := κ), Fintype.sum_sigma]; /-> ⊢ ∑ i, … = ∑ x, ∑ y, ∑ x_1, z ⟨x, y⟩.fst ⟨x, y⟩.snd * e ⟨x, y⟩ x_1 * c x_1 -/ simp only [mul_sum, mul_assoc]
lemma chunk (f : ℕ → ℕ) (n) : ∑ c ∈ range n, ((∑ k ∈ range 64, f (c * 64 + k) : ℕ) : ℝ) = ∑ k ∈ range (n * 64), (f k : ℝ) := by
  induction n with
  --> ⊢ ∑ c ∈ range 0, ↑(∑ k ∈ range 64, f (c * 64 + k)) = ∑ k ∈ range (0 * 64), ↑(f k)
  | zero => rw [Nat.zero_mul, sum_range_zero, sum_range_zero]
  --> h : ∑ c ∈ range n, ↑(∑ k ∈ range 64, f (c * 64 + k)) = ∑ k ∈ range (n * 64), ↑(f k)
  --> ⊢ ∑ c ∈ range (n + 1), ↑(∑ k ∈ range 64, f (c * 64 + k)) = ∑ k ∈ range ((n + 1) * 64), ↑(f k)
  | succ n h => rw [sum_range_succ, h, Nat.succ_mul, sum_range_add _ (n * 64), Nat.cast_sum]
lemma adm_block (G : Facts1) {m t} (hm : m < 21) (ht : t < 2) : Adm (κ := Fin (bn (2 * bm m + t))) (fun i j => BU m t i j) fun i j => BY m t i j := by
  obtain ⟨-, -, -, -, -, -, A, B, C, -⟩ := G
  --> A : ∀ d < 22, ∀ i < bn d, 0 < bs d i ∧ ∀ j < bn d, 0 < RP d i j ∧ RY d i j = RY d j i
  --> B : ∀ m < 21, ∀ t < 2, (psd (bn (2 * bm m + t)) fun i j => ↑(RU (2 * bm m + t) i j) - 268435456 - BU m t i j * bs (2 * bm m + t) i * bs (2 * bm m + t) j) ∧ psd (bn (2 * bm m + t)) fun i j => ↑(RY (2 * bm m + t) i j) - 268435456 - BY m t i j / (bs (2 * bm m + t) i * bs (2 * bm m + t) j) * 17592186044416
  --> C : ∀ d < 22, psd (bn d) fun i j => (↑(RU d i j) - 268435456) * 17592186044416 - ↑(if i = j then 1 else 0) - if j < i then 2 * UYU d i j else if j = i then UYU d i j else 0
  have hd : 2 * bm m + t < 22 := by unfold bm; /-> ⊢ 2 * (m - 10 + (10 - m)) + t < 22 -/ omega
  obtain ⟨B1, B2⟩ := B m hm t ht; clear B
  --> B1 : psd (bn (2 * bm m + t)) fun i j => ↑(RU (2 * bm m + t) i j) - 268435456 - BU m t i j * bs (2 * bm m + t) i * bs (2 * bm m + t) j
  --> B2 : psd (bn (2 * bm m + t)) fun i j => ↑(RY (2 * bm m + t) i j) - 268435456 - BY m t i j / (bs (2 * bm m + t) i * bs (2 * bm m + t) j) * 17592186044416
  generalize 2 * bm m + t = d at *
  --> d : ℕ;  hd : d < 22
  --> B1 : psd (bn d) fun i j => ↑(RU d i j) - 268435456 - BU m t i j * bs d i * bs d j
  --> B2 : psd (bn d) fun i j => ↑(RY d i j) - 268435456 - BY m t i j / (bs d i * bs d j) * 17592186044416
  specialize A d hd; specialize C d hd
  --> C : psd (bn d) fun i j => (↑(RU d i j) - 268435456) * 17592186044416 - ↑(if i = j then 1 else 0) - if j < i then 2 * UYU d i j else if j = i then UYU d i j else 0
  --> A : ∀ i < bn d, 0 < bs d i ∧ ∀ j < bn d, 0 < RP d i j ∧ RY d i j = RY d j i
  obtain ⟨u, hu⟩ : ∃ u : ℕ → ℕ → ℝ, ∀ i j, (RU d i j : ℝ) - 268435456 = u i j := ⟨_, fun _ _ => rfl⟩
  obtain ⟨y, hy⟩ : ∃ u : ℕ → ℕ → ℝ, ∀ i j, (RY d i j : ℝ) - 268435456 = u i j := ⟨_, fun _ _ => rfl⟩
  have P : ∀ i < bn d, ∀ j < bn d, (RP d i j : ℝ) - 144115188075855872 = ∑ k ∈ range (bn d), y j k * u i k := fun i a j b => by
    --> i : ℕ;  a : i < bn d;  j : ℕ;  b : j < bn d
    --> ⊢ ↑(RP d i j) - 144115188075855872 = ∑ k ∈ range (bn d), y j k * u i k
    have e : DotA d i j = ∑ k ∈ range (bn d), (RY d j k * RU d i k : ℕ) := by
      rw [Nat.cast_sum, bn, ← chunk]; unfold DotA; iterate 10 refine ite_memo (fun h => by subst h; rfl) ?_
      --> ⊢ ∑ c ∈ range (bc (d / 2)), ↑(∑ k ∈ range 64, RY d j (c * 64 + k) * RU d i (c * 64 + k)) = ∑ c ∈ range (bc (d / 2)), ↑(∑ k ∈ range 64, RY d j (c * 64 + k) * RU d i (c * 64 + k))
      rfl
    have w : ∀ x, 0 < whole x → (whole x : ℝ) = x := fun x => by simp only [whole]; split_ifs with h; /-> x : ℝ;  h : ↑(rnd 58 x 0 144115188075855872) = x  ⊢ 0 < rnd 58 x 0 144115188075855872 → ↑(rnd 58 x 0 144115188075855872) = x -/ exacts [fun _ => h, by simp]
    have p := ((A i a).2 j b).1
    --> p : 0 < RP d i j
    rw [RP_eq, RPr] at p ⊢; rw [w _ p, e, SV, SU, if_pos a, if_pos b]
    --> p : 0 < whole (DotA d i j - 268435456 * (SV d j + SU d i) + ↑(bn d) * 72057594037927936 + 144115188075855872)
    --> ⊢ ↑(∑ k ∈ range (bn d), RY d j k * RU d i k) - 268435456 * (↑(∑ k ∈ range (bn d), RY d j k) + ↑(∑ k ∈ range (bn d), RU d i k)) + ↑(bn d) * 72057594037927936 + 144115188075855872 - 144115188075855872 = ∑ k ∈ range (bn d), y j k * u i k
    simp [← hu, ← hy, mul_sub, sub_mul, ← mul_sum, ← sum_mul]; /-> ⊢ ∑ x ∈ range (bn d), ↑(RY d j x) * ↑(RU d i x) - 268435456 * (∑ x ∈ range (bn d), ↑(RY d j x) + ∑ x ∈ range (bn d), ↑(RU d i x)) + ↑(bn d) * 72057594037927936 = ∑ x ∈ range (bn d), ↑(RY d j x) * ↑(RU d i x) - 268435456 * ∑ i_1 ∈ range (bn d), ↑(RU d i i_1) - ((∑ i ∈ range (bn d), ↑(RY d j i)) * 268435456 - ↑(bn d) * (268435456 * 268435456)) -/ ring
  have Q : ∀ i j : Fin (bn d), UYU d i j = bf (κ := Fin (bn d)) (y · ·) (u i ·) (u j ·) := fun i j => by
    --> i j : Fin (bn d)  ⊢ UYU d ↑i ↑j = bf (fun x1 x2 => y ↑x1 ↑x2) (fun x => u ↑i ↑x) fun x => u ↑j ↑x
    have e : DotB d i j = (∑ k ∈ range (bn d), ((RU d i k * (RP d j k / 536870912) : ℕ) : ℝ)) * 536870912 + ∑ k ∈ range (bn d), ((RU d i k * (RP d j k % 536870912) : ℕ) : ℝ) := by
      generalize i.1 = i; generalize j.1 = j
      --> i j : ℕ
      --> ⊢ DotB d i j = (∑ k ∈ range (bn d), ↑(RU d i k * (RP d j k / 536870912))) * 536870912 + ∑ k ∈ range (bn d), ↑(RU d i k * (RP d j k % 536870912))
      rw [bn, ← chunk, ← chunk]; unfold DotB; iterate 10 refine ite_memo (fun h => by subst h; rfl) ?_
      rfl
    rw [UYU, e, SU, SP, if_pos i.2, if_pos j.2, Nat.cast_sum, sum_mul, mul_sum, mul_sum, ← sum_add_distrib, ← sum_sub_distrib, ← sum_sub_distrib, sum_range]
    --> ⊢ ∑ i_1, (↑(RU d ↑i ↑i_1 * (RP d ↑j ↑i_1 / 536870912)) * 536870912 + ↑(RU d ↑i ↑i_1 * (RP d ↑j ↑i_1 % 536870912)) - 144115188075855872 * ↑(RU d ↑i ↑i_1) - 268435456 * (↑(RP d ↑j ↑i_1) - 144115188075855872)) = …
    refine sum_congr rfl fun k _ => ?_
    --> k : Fin (bn d);  x✝ : k ∈ univ
    --> ⊢ ↑(RU d ↑i ↑k * (RP d ↑j ↑k / 536870912)) * 536870912 + ↑(RU d ↑i ↑k * (RP d ↑j ↑k % 536870912)) - 144115188075855872 * ↑(RU d ↑i ↑k) - 268435456 * (↑(RP d ↑j ↑k) - 144115188075855872) = ∑ j_1, (fun x => u ↑i ↑x) k * (fun x1 x2 => y ↑x1 ↑x2) k j_1 * (fun x => u ↑j ↑x) j_1
    have p := P j j.2 k k.2; rw [sum_range] at p
    --> p : ↑(RP d ↑j ↑k) - 144115188075855872 = ∑ i, y ↑k ↑i * u ↑j ↑i
    simp only [mul_assoc (u _ _), ← mul_sum, ← p]; rw [← hu]
    --> ⊢ … = (↑(RU d ↑i ↑k) - 268435456) * (↑(RP d ↑j ↑k) - 144115188075855872)
    have := congrArg (Nat.cast (R := ℝ)) (Nat.div_add_mod (RP d j k) 536870912)
    --> this : ↑(536870912 * (RP d ↑j ↑k / 536870912) + RP d ↑j ↑k % 536870912) = ↑(RP d ↑j ↑k)
    push_cast at this ⊢; rw [← this]; ring
  have S : ∀ i j : Fin (bn d), UYU d i j = UYU d j i := fun i j => by
    --> i j : Fin (bn d)  ⊢ UYU d ↑i ↑j = UYU d ↑j ↑i
    rw [Q, Q, bf, sum_comm]; refine sum_congr rfl fun k _ => sum_congr rfl fun l _ => ?_; simp only [← hy, ((A k k.2).2 l l.2).2]; /-> k : Fin (bn d);  x✝¹ : k ∈ univ;  l : Fin (bn d);  x✝ : l ∈ univ  ⊢ u ↑i ↑l * (↑(RY d ↑l ↑k) - 268435456) * u ↑j ↑k = u ↑j ↑k * (↑(RY d ↑l ↑k) - 268435456) * u ↑i ↑l -/ ring
  simp only [hu, hy] at B1 B2 C
  --> B1 : psd (bn d) fun i j => u i j - BU m t i j * bs d i * bs d j
  --> B2 : psd (bn d) fun i j => y i j - BY m t i j / (bs d i * bs d j) * 17592186044416
  --> C : psd (bn d) fun i j => u i j * 17592186044416 - ↑(if i = j then 1 else 0) - …
  have K : ∀ x : ℕ → ℝ, bf (κ := Fin (bn d)) (y · ·) (fun k => ∑ i : Fin (bn d), x i * u i k) (fun k => ∑ i : Fin (bn d), x i * u i k) + ∑ i : Fin (bn d), x i ^ 2 ≤ 17592186044416 * ∑ k : Fin (bn d), x k * ∑ i : Fin (bn d), x i * u i k := fun x => by
    --> x : ℕ → ℝ
    --> ⊢ (bf (fun x1 x2 => y ↑x1 ↑x2) (fun k => ∑ i, x ↑i * u ↑i ↑k) fun k => ∑ i, x ↑i * u ↑i ↑k) + ∑ i, x ↑i ^ 2 ≤ 17592186044416 * ∑ k, x ↑k * ∑ i, x ↑i * u ↑i ↑k
    have c := C x
    simp only [sum_range, mul_sub, sub_mul, sum_sub_distrib, Nat.cast_ite, Nat.cast_one, Nat.cast_zero] at c
    --> c : 0 ≤ ∑ i, ∑ i_1, x ↑i * (u ↑i ↑i_1 * 17592186044416) * x ↑i_1 - ∑ i, ∑ i_1, (x ↑i * if ↑i = ↑i_1 then 1 else 0) * x ↑i_1 - ∑ i, ∑ i_1, (x ↑i * if ↑i_1 < ↑i then 2 * UYU d ↑i ↑i_1 else if ↑i_1 = ↑i then UYU d ↑i ↑i_1 else 0) * x ↑i_1
    rw [bf_sum (e := fun i k : Fin (bn d) => u i k)]; simp only [← Q]
    --> ⊢ (bf (fun i j => UYU d ↑i ↑j) (fun i => x ↑i) fun i => x ↑i) + ∑ i, x ↑i ^ 2 ≤ …
    have a : ∑ i : Fin (bn d), ∑ j : Fin (bn d), x i * (u i j * 17592186044416) * x j = 17592186044416 * ∑ k : Fin (bn d), x k * ∑ i : Fin (bn d), x i * u i k := by rw [sum_comm]; simp only [mul_sum]; congr! 2; /-> x✝¹ : Fin (bn d);  a✝¹ : x✝¹ ∈ univ;  x✝ : Fin (bn d);  a✝ : x✝ ∈ univ  ⊢ x ↑x✝ * (u ↑x✝ ↑x✝¹ * 17592186044416) * x ↑x✝¹ = 17592186044416 * (x ↑x✝¹ * (x ↑x✝ * u ↑x✝ ↑x✝¹)) -/ ring
    have b : ∑ i : Fin (bn d), ∑ j : Fin (bn d), x i * (if i.1 = j.1 then 1 else 0) * x j = ∑ i : Fin (bn d), x i ^ 2 := by simp [Fin.val_inj, sq]
    have e : 2 * ∑ i : Fin (bn d), ∑ j : Fin (bn d), x i * (if j.1 < i.1 then 2 * UYU d i j else if j.1 = i.1 then UYU d i j else 0) * x j = 2 * bf (κ := Fin (bn d)) (UYU d · ·) (x ·) (x ·) := by
      rw [two_mul]; nth_rw 1 [sum_comm]; simp only [bf, mul_sum, ← sum_add_distrib]; refine sum_congr rfl fun i _ => sum_congr rfl fun j _ => ?_
      --> i : Fin (bn d);  x✝¹ : i ∈ univ;  j : Fin (bn d);  x✝ : j ∈ univ
      --> ⊢ (x ↑j * if ↑i < ↑j then 2 * UYU d ↑j ↑i else if ↑i = ↑j then UYU d ↑j ↑i else 0) * x ↑i + … = 2 * (x ↑i * UYU d ↑i ↑j * x ↑j)
      rw [S j i]; /-> ⊢ (x ↑j * if ↑i < ↑j then 2 * UYU d ↑i ↑j else if ↑i = ↑j then UYU d ↑i ↑j else 0) * x ↑i + … = 2 * (x ↑i * UYU d ↑i ↑j * x ↑j) -/ split_ifs <;> first | omega | ring
    linarith
  intro c
  --> c : Fin (bn d) → ℝ
  --> ⊢ ∃ z, bf (fun i j => BY m t ↑i ↑j) c c + bf (fun i j => BU m t ↑i ↑j) z z ≤ 2 * ∑ i, z i * c i
  obtain ⟨x, e⟩ := solve (n := bn d) (fun k i => u i k) (fun x z => by
    --> x : ℕ → ℝ;  z : ∀ i < bn d, ∑ j ∈ range (bn d), u j i * x j = 0  ⊢ ∑ i ∈ range (bn d), x i ^ 2 ≤ 0
    have z := fun k : Fin (bn d) => z k k.2
    --> z : ∀ (k : Fin (bn d)), ∑ j ∈ range (bn d), u j ↑k * x j = 0
    simp only [sum_range, mul_comm (u _ _)] at z ⊢; simpa [z, bf] using K x) fun k => if h : k < bn d then c ⟨k, h⟩ * bs d k else 0
  --> x : ℕ → ℝ
  --> e : ∀ i < bn d, ∑ j ∈ range (bn d), u j i * x j = if h : i < bn d then c ⟨i, h⟩ * bs d i else 0
  replace e : ∀ k : Fin (bn d), ∑ i : Fin (bn d), x i * u i k = c k * bs d k := fun k => by simpa [sum_range, mul_comm] using e k k.2
  have k := K x; simp only [e] at k
  --> k : (bf (fun x1 x2 => y ↑x1 ↑x2) (fun k => c k * bs d ↑k) fun k => c k * bs d ↑k) + ∑ i, x ↑i ^ 2 ≤ 17592186044416 * ∑ x_1, x ↑x_1 * (c x_1 * bs d ↑x_1)
  have b1 := B1 x; have b2 := B2 fun k => ∑ i : Fin (bn d), x i * u i k
  --> b2 : 0 ≤ ∑ i ∈ range (bn d), ∑ j ∈ range (bn d), (∑ i_1, x ↑i_1 * u (↑i_1) i) * (fun i j => y i j - BY m t i j / (bs d i * bs d j) * 17592186044416) i j * ∑ i, x ↑i * u (↑i) j
  simp only [sum_range, e, mul_sub, sub_mul, sum_sub_distrib] at b1 b2
  --> b1 : 0 ≤ ∑ i, ∑ i_1, x ↑i * u ↑i ↑i_1 * x ↑i_1 - ∑ i, ∑ i_1, x ↑i * (BU m t ↑i ↑i_1 * bs d ↑i * bs d ↑i_1) * x ↑i_1
  --> b2 : 0 ≤ ∑ x, ∑ x_1, c x * bs d ↑x * y ↑x ↑x_1 * (c x_1 * bs d ↑x_1) - ∑ x, ∑ x_1, c x * bs d ↑x * (BY m t ↑x ↑x_1 / (bs d ↑x * bs d ↑x_1) * 17592186044416) * (c x_1 * bs d ↑x_1)
  use fun i => x i * bs d i
  --> ⊢ (bf (fun i j => BY m t ↑i ↑j) c c + bf (fun i j => BU m t ↑i ↑j) (fun i => x ↑i * bs d ↑i) fun i => x ↑i * bs d ↑i) ≤ 2 * ∑ i, (fun i => x ↑i * bs d ↑i) i * c i
  have e0 : ∑ k : Fin (bn d), x k * bs d k * c k = ∑ k : Fin (bn d), x k * (c k * bs d k) := by congr! 1; /-> x✝ : Fin (bn d);  a✝ : x✝ ∈ univ  ⊢ x ↑x✝ * bs d ↑x✝ * c x✝ = x ↑x✝ * (c x✝ * bs d ↑x✝) -/ ring
  have e1 : ∑ i : Fin (bn d), ∑ j : Fin (bn d), x i * u i j * x j = ∑ k : Fin (bn d), x k * (c k * bs d k) := by rw [sum_comm]; simp only [← e, mul_sum]; congr! 2; /-> x✝¹ : Fin (bn d);  a✝¹ : x✝¹ ∈ univ;  x✝ : Fin (bn d);  a✝ : x✝ ∈ univ  ⊢ x ↑x✝ * u ↑x✝ ↑x✝¹ * x ↑x✝¹ = x ↑x✝¹ * (x ↑x✝ * u ↑x✝ ↑x✝¹) -/ ring
  have e2 : ∑ i : Fin (bn d), ∑ j : Fin (bn d), x i * (BU m t i j * bs d i * bs d j) * x j = bf (κ := Fin (bn d)) (BU m t · ·) (fun i => x i * bs d i) fun i => x i * bs d i := by unfold bf; congr! 2; /-> x✝¹ : Fin (bn d);  a✝¹ : x✝¹ ∈ univ;  x✝ : Fin (bn d);  a✝ : x✝ ∈ univ  ⊢ x ↑x✝¹ * (BU m t ↑x✝¹ ↑x✝ * bs d ↑x✝¹ * bs d ↑x✝) * x ↑x✝ = (fun i => x ↑i * bs d ↑i) x✝¹ * (fun x1 x2 => BU m t ↑x1 ↑x2) x✝¹ x✝ * (fun i => x ↑i * bs d ↑i) x✝ -/ ring
  have e3 : ∑ i : Fin (bn d), ∑ j : Fin (bn d), c i * bs d i * (BY m t i j / (bs d i * bs d j) * 17592186044416) * (c j * bs d j) = 17592186044416 * bf (κ := Fin (bn d)) (BY m t · ·) c c := by
    simp only [bf, mul_sum]; refine sum_congr rfl fun i _ => sum_congr rfl fun j _ => ?_; have := (A i i.2).1; have := (A j j.2).1; /-> i : Fin (bn d);  x✝¹ : i ∈ univ;  j : Fin (bn d);  x✝ : j ∈ univ;  this✝ : 0 < bs d ↑i;  this : 0 < bs d ↑j  ⊢ … = 17592186044416 * (c i * BY m t ↑i ↑j * c j) -/ field_simp
  rw [bf] at k; /-> k : ∑ i, ∑ j, c i * bs d ↑i * y ↑i ↑j * (c j * bs d ↑j) + ∑ i, x ↑i ^ 2 ≤ … -/ linarith [show 0 ≤ ∑ i : Fin (bn d), x i ^ 2 by positivity]
lemma ZL_ne {l m} (h : l ≠ m) (x y) : ZL l x m y = 0 := by simp [ZL, h]
lemma ZL_pair {κ : Type} [Fintype κ] (l x : κ → ℕ) {B} (b : PK B) : 0 ≤ ∑ i, ∑ j, ZL (l i) (x i) (l j) (x j) * B i j := by
  obtain ⟨v, hv⟩ : ∃ v : ℕ × ℕ → ℕ → κ → ℝ, ∀ c k i, v c k i = if (l i, gb (x i)) = c then gs (x i) * ((gF (gp (x i) + k) : ℝ) - 8388608) else 0 := ⟨_, fun _ _ _ => rfl⟩
  have e : ∀ i j, ZL (l i) (x i) (l j) (x j) = ∑ c ∈ univ.image fun i => (l i, gb (x i)), ∑ k ∈ range (gk c.2), v c k i * v c k j := fun i j => by
    --> i j : κ
    --> ⊢ ZL (l i) (x i) (l j) (x j) = ∑ c ∈ image (fun i => (l i, gb (x i))) univ, ∑ k ∈ range (gk c.2), v c k i * v c k j
    rw [sum_eq_single_of_mem (l i, gb (x i)) (mem_image_of_mem (fun i => (l i, gb (x i))) (mem_univ i)) fun c _ n => sum_eq_zero fun k _ => by rw [hv c k i, if_neg n.symm, zero_mul], ZL, ite_memo (a := GD _ _ _) (fun h => by rw [GD_eq, GDr, h.1, h.2]) rfl]
    --> ⊢ (if l i = l j ∧ gb (x i) = gb (x j) ∧ gk (gb (x i)) ≠ 0 then gs (x i) * gs (x j) * (↑(gdot (x i) (x j) + gk (gb (x i)) * 70368744177664) - ↑(8388608 * (gS (x i) + gS (x j)))) else 0) = ∑ x_1 ∈ range (gk (l i, gb (x i)).2), v (l i, gb (x i)) x_1 i * v (l i, gb (x i)) x_1 j
    by_cases a : l j = l i; swap; /-> a : ¬l j = l i -/ · rw [if_neg fun h => a h.1.symm]; /-> ⊢ 0 = ∑ x_1 ∈ range (gk (l i, gb (x i)).2), v (l i, gb (x i)) x_1 i * v (l i, gb (x i)) x_1 j -/ exact (sum_eq_zero fun k _ => by rw [hv _ k j, if_neg fun h => a (Prod.mk.inj h).1, mul_zero]).symm
    --> a : l j = l i
    by_cases b : gb (x j) = gb (x i); swap; /-> b : ¬gb (x j) = gb (x i) -/ · rw [if_neg fun h => b h.2.1.symm]; exact (sum_eq_zero fun k _ => by rw [hv _ k j, if_neg fun h => b (Prod.mk.inj h).2, mul_zero]).symm
    --> b : gb (x j) = gb (x i)
    by_cases c : gk (gb (x i)) = 0; /-> c : gk (gb (x i)) = 0 -/ · simp [c]
    --> c : ¬gk (gb (x i)) = 0
    rw [if_pos ⟨a.symm, b.symm, c⟩]; simp only [hv, a, b, if_true, mul_mul_mul_comm (gs _) _ (gs _), ← mul_sum]; congr 1
    --> ⊢ … - ↑(8388608 * (gS (x i) + gS (x j))) = ∑ i_1 ∈ range (gk (gb (x i))), (↑(gF (gp (x i) + i_1)) - 8388608) * (↑(gF (gp (x j) + i_1)) - 8388608)
    clear hv; unfold gdot gS; generalize gF = f; simp [b, mul_sub, sub_mul, ← mul_sum, ← sum_mul]; /-> f : ℕ → ℕ  ⊢ (long) -/ ring
  simp only [e, sum_mul]; rw [sum_comm_cycle]; refine sum_nonneg fun c _ => ?_
  --> c : ℕ × ℕ;  x✝ : c ∈ image (fun i => (l i, gb (x i))) univ
  --> ⊢ 0 ≤ ∑ x, ∑ y, ∑ i ∈ range (gk c.2), v c i x * v c i y * B x y
  rw [sum_comm_cycle]; /-> ⊢ 0 ≤ ∑ z ∈ range (gk c.2), ∑ x, ∑ y, v c z x * v c z y * B x y -/ exact sum_nonneg fun k _ => (b (v c k)).trans_eq (by congr! 2; /-> k : ℕ;  x✝² : k ∈ range (gk c.2);  x✝¹ : κ;  a✝¹ : x✝¹ ∈ univ;  x✝ : κ;  a✝ : x✝ ∈ univ  ⊢ v c k x✝¹ * B x✝¹ x✝ * v c k x✝ = v c k x✝¹ * v c k x✝ * B x✝¹ x✝ -/ ring)
lemma LV_two (F : Facts0) (G : Facts1) : TwoI 4 MM phi LV := fun p a q b r c s d => by
  --> ⊢ HI volume (fun x => ↑(GS 4 ‖x.1 - x.2‖) * ((starRingEnd ℂ) (phi p x.1 * phi q x.2) * (phi r x.1 * phi s x.2))) ↑(LV p q r s)
  rw [phi_eq F a, phi_eq F b, phi_eq F c, phi_eq F d]; /-> ⊢ HI volume (fun x => ↑(GS 4 ‖x.1 - x.2‖) * ((starRingEnd ℂ) (lr (tN 0 (om p)) (LC p) (TT (om p)) x.1 * lr (tN 0 (om q)) (LC q) (TT (om q)) x.2) * (lr (tN 0 (om r)) (LC r) (TT (om r)) x.1 * lr (tN 0 (om s)) (LC s) (TT (om s)) x.2))) ↑(LV p q r s) -/ exact LV_spec F G p a q b r c s d
abbrev P2 := Fin MM × Fin MM
def on2 (V : ℕ → ℕ → ℕ → ℕ → ℝ) (x y : P2) := V x.1 x.2 y.1 y.2
lemma adm (F : Facts0) (G : Facts1) : Adm (on2 LV) (on2 LY) := by
  have ⟨_, _, _, _, T, R, _⟩ := G
  --> left✝³ : ∀ d < 11, ∀ i < Lnk d, 0 ≤ Lza (Liz d i) ∧ 0 ≤ Lzb (Liz d i) ∧ 0 < Lxp d (Lix d i) ∧ Lxp d (Lix d i) = Lza (Liz d i) + Lzb (Liz d i)
  --> left✝² : ∀ n < 11, ∀ m < n + 1, ∀ u < Lnm m, ∀ v < Lnm n, Lkid m u n v < Lnk (n - m) ∧ Lza (Liz (n - m) (Lkid m u n v)) = Lal m u + Lal n v ∧ Lzb (Liz (n - m) (Lkid m u n v)) = Lbe m u + Lbe n v ∧ Lzn (Liz (n - m) (Lkid m u n v)) = Lnz m u + Lnz n v ∧ Lxk (n - m) (Lix (n - m) (Lkid m u n v)) = Lkk m u + (m - 5) + (Lkk n v + (5 - n))
  --> left✝¹ : ∀ q < LM, ∀ s < LM, Lom s < 11 ∧ (Lom s < Lom q ∨ Lq2 (Lom s - Lom q) (Li2 q s) = q ∧ Ls2 (Lom s - Lom q) (Li2 q s) = s ∧ ∀ u < Lnm (Lom q), Lf1 (Lom s - Lom q) (Lo1 (Lom s - Lom q) s + u) = u ∧ Ls1 (Lom s - Lom q) (Lo1 (Lom s - Lom q) s + u) = s)
  --> left✝ : 0 ≤ zN ∧ (psd MM fun p q => ZC p q) ∧ (psd MM fun p q => ZH p q) ∧ psd MM fun p q => oA p q - T1 p q
  --> T : ∀ p < MM, ∀ q < MM, ∑ m ∈ range 21, ∑ i ∈ range (bc (bm m) * 64), bo m i * ((if p = bP m i ∧ q = bQ m i then 1 else 0) + if p = bQ m i ∧ q = bP m i then 1 else 0) = 2
  --> R : ∀ m < 21, ∀ i < bc (bm m) * 64, bP m i < MM ∧ bQ m i < MM ∧ om (bP m i) + om (bQ m i) = m
  clear * - F G T R
  have N : ∀ m (t : Fin 2), bn (2 * bm m + t) = bc (bm m) * 64 := fun m t => by rw [bn]; congr 2; /-> m : ℕ;  t : Fin 2  ⊢ (2 * bm m + ↑t) / 2 = bm m -/ omega
  let I := Σ b : Fin 21 × Fin 2, Fin (bn (2 * bm b.1 + b.2))
  have r := fun i : I => R i.1.1 i.1.1.2 i.2 (N i.1.1 i.1.2 ▸ i.2.2)
  --> r : ∀ (i : I), bP ↑i.fst.1 ↑i.snd < MM ∧ bQ ↑i.fst.1 ↑i.snd < MM ∧ om (bP ↑i.fst.1 ↑i.snd) + om (bQ ↑i.fst.1 ↑i.snd) = ↑i.fst.1
  let P : I → P2 := fun i => (⟨_, (r i).1⟩, ⟨_, (r i).2.1⟩)
  let ε : I → ℝ := fun i => if i.1.2.1 = 0 then 1 else -1
  let e := fun (i : I) (x : P2) => bw i.1.1 i.2 * (kd x (P i) + ε i * kd x (P i).swap)
  have E : ∀ i (c : P2 → ℝ), ∑ y, e i y * c y = bw i.1.1 i.2 * (c (P i) + ε i * c (P i).swap) := fun i c => by
    --> i : I;  c : P2 → ℝ  ⊢ ∑ y, e i y * c y = bw ↑i.fst.1 ↑i.snd * (c (P i) + ε i * c (Prod.swap (P i)))
    simp only [e, mul_assoc, add_mul, ← mul_sum, sum_add_distrib, kd, boole_mul, sum_ite_eq', mem_univ, if_true]
  have B : ∀ V, (∀ x y, on2 V x.swap y = on2 V x y.swap) → ∀ i j, bf (on2 V) (e i) (e j) = (1 + ε i * ε j) * bw i.1.1 i.2 * bw j.1.1 j.2 * (on2 V (P i) (P j) + ε j * on2 V (P i) (P j).swap) := fun V s i j => by
    --> V : ℕ → ℕ → ℕ → ℕ → ℝ;  s : ∀ (x y : P2), on2 V (Prod.swap x) y = on2 V x (Prod.swap y);  i j : I
    --> ⊢ bf (on2 V) (e i) (e j) = (1 + ε i * ε j) * bw ↑i.fst.1 ↑i.snd * bw ↑j.fst.1 ↑j.snd * (on2 V (P i) (P j) + ε j * on2 V (P i) (Prod.swap (P j)))
    simp only [bf, mul_assoc (e _ _), ← mul_sum, mul_comm (on2 _ _ _), E, s, Prod.swap_swap, ε]; split_ifs <;> ring
  have B1 := B LV fun x y => ((LV_two F G).sym x.2.2 x.1.2 y.1.2 y.2.2).1
  --> B1 : ∀ (i j : I), bf (on2 LV) (e i) (e j) = (1 + ε i * ε j) * bw ↑i.fst.1 ↑i.snd * bw ↑j.fst.1 ↑j.snd * (on2 LV (P i) (P j) + ε j * on2 LV (P i) (Prod.swap (P j)))
  have B2 := B LY fun x y => add_comm _ _
  --> B2 : ∀ (i j : I), bf (on2 LY) (e i) (e j) = (1 + ε i * ε j) * bw ↑i.fst.1 ↑i.snd * bw ↑j.fst.1 ↑j.snd * (on2 LY (P i) (P j) + ε j * on2 LY (P i) (Prod.swap (P j)))
  refine adm_frame _ _ e (fun c x => ?_) (fun i j n => ?_) fun b => ?_
  --> c : P2 → ℝ;  x : P2  ⊢ ∑ i, (∑ y, e i y * c y) * e i x = c x
  · have t := congrArg (fun k : ℕ => (k:ℝ) * (c x / 2)) (T x.1 x.1.2 x.2 x.2.2)
    --> t : ↑(∑ m ∈ range 21, ∑ i ∈ range (bc (bm m) * 64), bo m i * ((if ↑x.1 = bP m i ∧ ↑x.2 = bQ m i then 1 else 0) + if ↑x.1 = bQ m i ∧ ↑x.2 = bP m i then 1 else 0)) * (c x / 2) = ↑2 * (c x / 2)
    refine Eq.trans ?_ (t.trans (by push_cast; /-> ⊢ 2 * (c x / 2) = c x -/ ring))
    --> ⊢ ∑ i, (∑ y, e i y * c y) * e i x = ↑(∑ m ∈ range 21, ∑ i ∈ range (bc (bm m) * 64), bo m i * ((if ↑x.1 = bP m i ∧ ↑x.2 = bQ m i then 1 else 0) + if ↑x.1 = bQ m i ∧ ↑x.2 = bP m i then 1 else 0)) * (c x / 2)
    let a := fun m i => if x.1.1 = bP m i ∧ x.2.1 = bQ m i then (1:ℝ) else 0
    let b := fun m i => if x.1.1 = bQ m i ∧ x.2.1 = bP m i then (1:ℝ) else 0
    let f := fun m t i : ℕ => (bo m i : ℝ) / 4 * (a m i + b m i) * (c x + (if t = 0 then 1 else -1) * c x.swap)
    have k : ∀ i : I, (∑ y, e i y * c y) * e i x = f i.1.1 i.1.2 i.2 := fun i => by
      --> i : I  ⊢ (∑ y, e i y * c y) * e i x = f ↑i.fst.1 ↑i.fst.2 ↑i.snd
      have w : (bo i.1.1 i.2 : ℝ) / 4 = bw i.1.1 i.2 ^ 2 := by simp [bw, div_pow]; /-> ⊢ ↑(bo ↑i.fst.1 ↑i.snd) / 4 = ↑(bo ↑i.fst.1 ↑i.snd) / 2 ^ 2 -/ norm_num
      have ha : a i.1.1 i.2 = kd x (P i) := by simp only [a, kd, P, Prod.ext_iff, Fin.ext_iff]
      have hb : b i.1.1 i.2 = kd x (P i).swap := by simp only [b, kd, P, Prod.ext_iff, Fin.ext_iff, Prod.swap]
      have u : ∀ y (g : P2 → ℝ), kd x y * g y = kd x y * g x := fun y g => by by_cases h : x = y <;> simp [kd, h]
      have s : ε i ^ 2 = 1 := by simp [ε]
      have u1 := u (P i) (c ·.swap); have u2 := u (P i).swap (c ·.swap); simp only [Prod.swap_swap] at u2
      --> u1 : kd x (P i) * c (Prod.swap (P i)) = kd x (P i) * c (Prod.swap x)
      --> u2 : kd x (Prod.swap (P i)) * c (P i) = kd x (Prod.swap (P i)) * c (Prod.swap x)
      rw [E]; simp only [f, e, w, ha, hb]; change _ = _ * (_ + ε i * _)
      --> ⊢ bw ↑i.fst.1 ↑i.snd * (c (P i) + ε i * c (Prod.swap (P i))) * (bw ↑i.fst.1 ↑i.snd * (kd x (P i) + ε i * kd x (Prod.swap (P i)))) = bw ↑i.fst.1 ↑i.snd ^ 2 * (kd x (P i) + kd x (Prod.swap (P i))) * (c x + ε i * c (Prod.swap x))
      linear_combination bw i.1.1 i.2 ^ 2 * (u (P i) c + u (P i).swap c + ε i * (u1 + u2) + kd x (P i).swap * c (P i).swap * s)
    rw [sum_congr rfl fun i _ => k i, Fintype.sum_sigma, Fintype.sum_prod_type, Nat.cast_sum, sum_mul, sum_range]; refine sum_congr rfl fun m _ => ?_
    --> m : Fin 21;  x✝ : m ∈ univ
    --> ⊢ ∑ y, ∑ y_1, f ↑⟨(m, y), y_1⟩.fst.1 ↑⟨(m, y), y_1⟩.fst.2 ↑⟨(m, y), y_1⟩.snd = ↑(∑ i ∈ range (bc (bm ↑m) * 64), bo (↑m) i * ((if ↑x.1 = bP (↑m) i ∧ ↑x.2 = bQ (↑m) i then 1 else 0) + if ↑x.1 = bQ (↑m) i ∧ ↑x.2 = bP (↑m) i then 1 else 0)) * (c x / 2)
    simp only [← sum_range (f _ _)]; simp only [N]; rw [Fin.sum_univ_two, ← sum_add_distrib, Nat.cast_sum, sum_mul]; congr! 1
    --> x✝ : ℕ;  a✝ : x✝ ∈ range (bc (bm ↑m) * 64)
    --> ⊢ f (↑m) (↑0) x✝ + f (↑m) (↑1) x✝ = ↑(bo (↑m) x✝ * ((if ↑x.1 = bP (↑m) x✝ ∧ ↑x.2 = bQ (↑m) x✝ then 1 else 0) + if ↑x.1 = bQ (↑m) x✝ ∧ ↑x.2 = bP (↑m) x✝ then 1 else 0)) * (c x / 2)
    simp only [f, a, b, Fin.val_zero, Fin.val_one, one_ne_zero, if_true, if_false]; push_cast; /-> ⊢ ↑(bo (↑m) x✝) / 4 * … * (c x + 1 * c (Prod.swap x)) + ↑(bo (↑m) x✝) / 4 * ((if ↑x.1 = bP (↑m) x✝ ∧ ↑x.2 = bQ (↑m) x✝ then 1 else 0) + if ↑x.1 = bQ (↑m) x✝ ∧ ↑x.2 = bP (↑m) x✝ then 1 else 0) * (c x + -1 * c (Prod.swap x)) = ↑(bo (↑m) x✝) * ((if ↑x.1 = bP (↑m) x✝ ∧ ↑x.2 = bQ (↑m) x✝ then 1 else 0) + if ↑x.1 = bQ (↑m) x✝ ∧ ↑x.2 = bP (↑m) x✝ then 1 else 0) * (c x / 2) -/ ring
  --> i j : (b : Fin 21 × Fin 2) × Fin (bn (2 * bm ↑b.1 + ↑b.2));  n : i.fst ≠ j.fst
  --> ⊢ bf (on2 LV) (e i) (e j) = 0 ∧ bf (on2 LY) (e i) (e j) = 0
  · rw [B1, B2]
    --> ⊢ (1 + ε i * ε j) * bw ↑i.fst.1 ↑i.snd * bw ↑j.fst.1 ↑j.snd * (on2 LV (P i) (P j) + ε j * on2 LV (P i) (Prod.swap (P j))) = 0 ∧ (1 + ε i * ε j) * bw ↑i.fst.1 ↑i.snd * bw ↑j.fst.1 ↑j.snd * (on2 LY (P i) (P j) + ε j * on2 LY (P i) (Prod.swap (P j))) = 0
    by_cases z : i.1.1.1 = j.1.1.1
    --> z : ↑i.fst.1 = ↑j.fst.1
    · have : i.1.2.1 ≠ j.1.2.1 := fun h => n (Prod.ext (Fin.ext z) (Fin.ext h))
      have : 1 + ε i * ε j = 0 := by simp only [ε]; /-> ⊢ (1 + (if ↑i.fst.2 = 0 then 1 else -1) * if ↑j.fst.2 = 0 then 1 else -1) = 0 -/ split_ifs <;> first | omega | norm_num
      simp [this]
    --> z : ¬↑i.fst.1 = ↑j.fst.1
    · have a := (r i).2.2; have b := (r j).2.2
      --> a : om (bP ↑i.fst.1 ↑i.snd) + om (bQ ↑i.fst.1 ↑i.snd) = ↑i.fst.1
      --> b : om (bP ↑j.fst.1 ↑j.snd) + om (bQ ↑j.fst.1 ↑j.snd) = ↑j.fst.1
      have k : ∀ p q r s : Fin MM, om p + om q ≠ om r + om s → LV p q r s = 0 ∧ LY p q r s = 0 := fun p q r s h => ⟨if_pos h, by
        --> p q r s : Fin MM;  h : om ↑p + om ↑q ≠ om ↑r + om ↑s  ⊢ LY ↑p ↑q ↑r ↑s = 0
        clear * - h F; have := om_lt F p.2; have := om_lt F q.2; have := om_lt F r.2; have := om_lt F s.2; simp (disch := omega) only [LY, T2, ZG, ZQ, ZL_ne]
        --> this✝² : om ↑p < 11;  this✝¹ : om ↑q < 11;  this✝ : om ↑r < 11;  this : om ↑s < 11
        --> ⊢ (0 - 2 * 0 - 0 + 0 + if ↑q = ↑s then (if ↑p = ↑r then zN else 0) - ZC ↑p ↑r else 0) + (0 - 2 * 0 - 0 + 0 + if ↑p = ↑r then (if ↑q = ↑s then zN else 0) - ZC ↑q ↑s else 0) = 0
        unfold ZC; /-> ⊢ (0 - 2 * 0 - 0 + 0 + if ↑q = ↑s then (if ↑p = ↑r then zN else 0) - if om ↑p = om ↑r then zC ↑p ↑r + zC ↑r ↑p else 0 else 0) + (0 - 2 * 0 - 0 + 0 + if ↑p = ↑r then (if ↑q = ↑s then zN else 0) - if om ↑q = om ↑s then zC ↑q ↑s + zC ↑s ↑q else 0 else 0) = 0 -/ grind⟩
      have k1 := k (P i).1 (P i).2 (P j).1 (P j).2 (by simp only [P]; omega); have k2 := k (P i).1 (P i).2 (P j).2 (P j).1 (by simp only [P]; /-> k1 : LV ↑(P i).1 ↑(P i).2 ↑(P j).1 ↑(P j).2 = 0 ∧ LY ↑(P i).1 ↑(P i).2 ↑(P j).1 ↑(P j).2 = 0  ⊢ om (bP ↑i.fst.1 ↑i.snd) + om (bQ ↑i.fst.1 ↑i.snd) ≠ om (bQ ↑j.fst.1 ↑j.snd) + om (bP ↑j.fst.1 ↑j.snd) -/ omega)
      --> k1 : LV ↑(P i).1 ↑(P i).2 ↑(P j).1 ↑(P j).2 = 0 ∧ LY ↑(P i).1 ↑(P i).2 ↑(P j).1 ↑(P j).2 = 0
      --> k2 : LV ↑(P i).1 ↑(P i).2 ↑(P j).2 ↑(P j).1 = 0 ∧ LY ↑(P i).1 ↑(P i).2 ↑(P j).2 ↑(P j).1 = 0
      simp [on2, k1, k2]
  --> b : Fin 21 × Fin 2
  --> ⊢ Adm (fun i j => bf (on2 LV) (e ⟨b, i⟩) (e ⟨b, j⟩)) fun i j => bf (on2 LY) (e ⟨b, i⟩) (e ⟨b, j⟩)
  · have s : ∀ i j, 1 + ε ⟨b, i⟩ * ε ⟨b, j⟩ = 2 := fun _ _ => by simp only [ε]; /-> x✝¹ x✝ : Fin (bn (2 * bm ↑b.1 + ↑b.2))  ⊢ (1 + (if ↑b.2 = 0 then 1 else -1) * if ↑b.2 = 0 then 1 else -1) = 2 -/ split_ifs <;> norm_num
    simp only [B1, B2, s]; /-> ⊢ Adm (fun i j => 2 * bw ↑b.1 ↑i * bw ↑b.1 ↑j * (on2 LV (P ⟨b, i⟩) (P ⟨b, j⟩) + ε ⟨b, j⟩ * on2 LV (P ⟨b, i⟩) (Prod.swap (P ⟨b, j⟩)))) fun i j => 2 * bw ↑b.1 ↑i * bw ↑b.1 ↑j * (on2 LY (P ⟨b, i⟩) (P ⟨b, j⟩) + ε ⟨b, j⟩ * on2 LY (P ⟨b, i⟩) (Prod.swap (P ⟨b, j⟩))) -/ exact adm_block G b.1.2 b.2.2
lemma twobody (F : Facts0) (G : Facts1) {g} (d : Dec g) : qf univ (on2 LY) (ip2 (fun p : Fin MM => phi p) g) ≤ e2 (1 / GS 4 ·) g := by
  have I : ∀ p : P2, HI volume (fun y => conj (phi p.1 y.1 * phi p.2 y.2) * g y) (ip2 (fun p : Fin MM => phi p) g p) := fun p => (((phi_n F p.1.2).d.ten (phi_n F p.2.2).d).cj.mul d).hi
  generalize ip2 (fun p : Fin MM => phi p) g = c at *
  --> c : Fin MM × Fin MM → ℂ
  --> I : ∀ (p : P2), HI volume (fun y => (starRingEnd ℂ) (phi (↑p.1) y.1 * phi (↑p.2) y.2) * g y) (c p)
  --> ⊢ qf univ (on2 LY) c ≤ e2 (fun x => 1 / GS 4 x) g
  obtain ⟨x, a⟩ := adm F G fun p => (c p).re; obtain ⟨y, b⟩ := adm F G fun p => (c p).im
  --> x : P2 → ℝ
  --> a : (bf (on2 LY) (fun p => (c p).re) fun p => (c p).re) + bf (on2 LV) x x ≤ 2 * ∑ i, x i * (c i).re
  --> y : P2 → ℝ
  --> b : (bf (on2 LY) (fun p => (c p).im) fun p => (c p).im) + bf (on2 LV) y y ≤ 2 * ∑ i, y i * (c i).im
  let z : P2 → ℂ := fun p => ⟨x p, y p⟩
  have U := qf_hi' (M := on2 LV) (f := fun (p : P2) (y : Space × Space) => phi p.1 y.1 * phi p.2 y.2) (fun p q => LV_two F G _ p.1.2 _ p.2.2 _ q.1.2 _ q.2.2) z
  --> U : HI volume (fun x => GS 4 ‖x.1 - x.2‖ * ‖∑ i, z i * (phi (↑i.1) x.1 * phi (↑i.2) x.2)‖ ^ 2) (qf univ (on2 LV) z)
  have p : ∀ x : Space, 0 < GS 4 ‖x‖ := fun x => by linarith [u_pos F (norm_nonneg x)]
  have t : Tmp fun y : Space × Space => 1 / GS 4 ‖y.1 - y.2‖ := .bdd (continuous_const.div (by unfold GS; fun_prop) fun x => (p _).ne') (1 / 0.0000001) fun x => by rw [Real.norm_of_nonneg (one_div_pos.2 (p _)).le]; gcongr; /-> a : (bf (on2 LY) (fun p => (c p).re) fun p => (c p).re) + bf (on2 LV) x✝ x✝ ≤ 2 * ∑ i, x✝ i * (c i).re;  x : Space × Space  ⊢ 1e-7 ≤ GS 4 ‖x.1 - x.2‖ -/ exact u_pos F (norm_nonneg _)
  have := ((HI.usum fun p => (I p).cmul (conj (z p))).re.cmul 2).le (U.add (d.sq.tmul t).hi) fun y => by
    --> b : (bf (on2 LY) (fun p => (c p).im) fun p => (c p).im) + bf (on2 LV) y✝ y✝ ≤ 2 * ∑ i, y✝ i * (c i).im
    --> y : Space × Space
    --> ⊢ 2 * (∑ i, (starRingEnd ℂ) (z i) * ((starRingEnd ℂ) (phi (↑i.1) y.1 * phi (↑i.2) y.2) * g y)).re ≤ GS 4 ‖y.1 - y.2‖ * ‖∑ i, z i * (phi (↑i.1) y.1 * phi (↑i.2) y.2)‖ ^ 2 + 1 / GS 4 ‖y.1 - y.2‖ * ‖g y‖ ^ 2
    simp only [← mul_assoc (conj _), ← sum_mul, ← map_mul, ← map_sum]; generalize ∑ p : P2, z p * (phi p.1 y.1 * phi p.2 y.2) = w
    --> w : ℂ
    --> ⊢ 2 * ((starRingEnd ℂ) w * g y).re ≤ GS 4 ‖y.1 - y.2‖ * ‖w‖ ^ 2 + 1 / GS 4 ‖y.1 - y.2‖ * ‖g y‖ ^ 2
    have := p (y.1 - y.2); generalize GS 4 ‖y.1 - y.2‖ = u at this
    --> u : ℝ;  this : 0 < u  ⊢ 2 * ((starRingEnd ℂ) w * g y).re ≤ u * ‖w‖ ^ 2 + 1 / u * ‖g y‖ ^ 2
    simp [nsq]; field_simp; /-> ⊢ 2 * (w.re * (g y).re + w.im * (g y).im) * u ≤ u ^ 2 * (w.re ^ 2 + w.im ^ 2) + ((g y).re ^ 2 + (g y).im ^ 2) -/ linarith [sq_nonneg (u * w.re - (g y).re), sq_nonneg (u * w.im - (g y).im)]
  --> this : 2 * (∑ i, (starRingEnd ℂ) (z i) * c i).re ≤ qf univ (on2 LV) z + ∫ (x : Space × Space), 1 / GS 4 ‖x.1 - x.2‖ * ‖g x‖ ^ 2
  rw [show (∑ p, conj (z p) * c p).re = ∑ p, x p * (c p).re + ∑ p, y p * (c p).im by simp [z, sum_add_distrib]] at this
  --> this : 2 * (∑ p, x p * (c p).re + ∑ p, y p * (c p).im) ≤ …
  simp only [qf_eq, z, bf, e2] at this a b ⊢; linarith
lemma psd_pk {n M} (h : psd n M) : PK fun i j : Fin n => M i j := fun x => by simpa [sum_range] using h fun i => if h : i < n then x ⟨i, h⟩ else 0
lemma cert_alg {ι : Type} [Fintype ι] [DecidableEq ι] (n z : ℝ) (γ C H u v : ι → ι → ℝ) (Γ A B Q : ι → ι → ι → ι → ℝ) :
    ∑ p, ∑ q, (u p q + v p q + ∑ r, (A r p r q + 3 * B r p r q - 2 * Q r p r q - 2 * Q p r q r + Q r p q r + Q p r r q) - H p q + 17 * C p q - if p = q then 34 * z else 0) * γ p q
    + ∑ p, ∑ q, ∑ r, ∑ s, (A r p q s - 2 * B s p q r - B r p q s + Q p q r s + if q = s then (if p = r then z else 0) - C p r else 0) * Γ p q r s
    + (∑ p, ∑ q, (4 * Q p q p q - 2 * Q p q q p) + 2 * ∑ p, H p p + 306 * z) * n =
    ∑ p, ∑ q, u p q * γ p q + ∑ p, ∑ q, v p q * γ p q + ∑ p, ∑ q, ∑ r, ∑ s, A p q r s * (kd p r * γ q s + Γ q r p s)
    + ∑ p, ∑ q, ∑ r, ∑ s, B p q r s * (3 * (kd p r * γ q s) - 2 * Γ q r s p - Γ q r p s)
    + ∑ p, ∑ q, ∑ r, ∑ s, Q p q r s * ((4 * (kd p r * kd q s) - 2 * (kd p s * kd q r)) * n - 2 * (kd p r * γ q s) - 2 * (kd q s * γ p r) + kd p s * γ q r + kd q r * γ p s + Γ p q r s)
    + ∑ p, ∑ q, C p q * (17 * γ p q - ∑ r, Γ p r q r) + ∑ p, ∑ q, H p q * (2 * kd p q * n - γ p q) + z * (306 * n - 34 * ∑ p, γ p p + ∑ p, ∑ q, Γ p q p q) := by
  have a : ∀ X : ι → ι → ι → ℝ, ∑ r, ∑ p, ∑ q, X r p q * γ p q = ∑ p, ∑ q, ∑ r, X r p q * γ p q := fun _ => sum_comm_cycle.symm
  have b : ∀ X : ι → ι → ι → ℝ, ∑ p, ∑ r, ∑ q, X r p q * γ p q = ∑ p, ∑ q, ∑ r, X r p q * γ p q := fun _ => sum_congr rfl fun _ _ => sum_comm
  have c : ∀ X : ι → ι → ι → ι → ℝ, ∑ r, ∑ p, ∑ q, ∑ s, X r p q s * Γ p q r s = ∑ p, ∑ q, ∑ r, ∑ s, X r p q s * Γ p q r s := fun _ => sum_comm_cycle.symm
  have d : ∑ s, ∑ p, ∑ q, ∑ r, B s p q r * Γ p q r s = ∑ p, ∑ q, ∑ r, ∑ s, B s p q r * Γ p q r s := by rw [sum_comm]; /-> ⊢ ∑ y, ∑ x, ∑ q, ∑ r, B x y q r * Γ y q r x = ∑ p, ∑ q, ∑ r, ∑ s, B s p q r * Γ p q r s -/ exact sum_congr rfl fun _ _ => sum_comm_cycle.symm
  have l : ∀ (k : ℕ) [k.AtLeastTwo] (x y : ℝ), x * (ofNat(k) * y) = ofNat(k) * (x * y) := fun _ _ _ _ => mul_left_comm ..
  have m : ∀ (k : ℕ) [k.AtLeastTwo] (f : ι → ℝ), ∑ i, ofNat(k) * f i = ofNat(k) * ∑ i, f i := fun _ _ _ => (mul_sum ..).symm
  simp only [mul_sub, mul_sum _ _ (C _ _)]
  --> ⊢ … = … + ∑ x, ∑ x_1, ∑ x_2, ∑ x_3, (B x x_1 x_2 x_3 * (3 * (kd x x_2 * γ x_1 x_3)) - B x x_1 x_2 x_3 * (2 * Γ x_1 x_2 x_3 x) - B x x_1 x_2 x_3 * Γ x_1 x_2 x x_3) + … + ∑ x, ∑ x_1, (C x x_1 * (17 * γ x x_1) - ∑ i, C x x_1 * Γ x i x_1 i) + ∑ x, ∑ x_1, (H x x_1 * (2 * kd x x_1 * n) - H x x_1 * γ x x_1) + …
  simp only [kd, mul_add, add_mul, mul_sub, sub_mul, sum_mul, mul_assoc, ite_mul, mul_ite, zero_mul, mul_zero, one_mul, sum_add_distrib, sum_sub_distrib, sum_ite_irrel, sum_const_zero, sum_ite_eq, mem_univ, if_true]
  simp only [l, m, ← mul_sum _ _ z]
  linarith [a fun r p q => A r p r q, a fun r p q => B r p r q, a fun r p q => Q r p r q, a fun r p q => Q r p q r, b fun r p q => Q p r q r, b fun r p q => Q p r r q, c A, c B,
    show ∑ p, ∑ q, ∑ r, C p q * Γ p r q r = ∑ p, ∑ r, ∑ q, C p q * Γ p r q r from sum_congr rfl fun _ _ => sum_comm]
lemma cert (G : Facts1) {n γ Γ} (R : RDM (ι := Fin MM) n γ Γ) : 0 ≤ ∑ p : Fin MM, ∑ q : Fin MM, oA p q * γ p q + (∑ p, ∑ q, on2 LY p q * Γ p.1 p.2 q.1 q.2) / 2 + T0 * n := by
  obtain ⟨z, C, H, A⟩ := G.2.2.2.1
  --> z : 0 ≤ zN;  C : psd MM fun p q => ZC p q;  H : psd MM fun p q => ZH p q
  --> A : psd MM fun p q => oA p q - T1 p q
  have h0 := ZL_pair (fun x : Option P2 => x.elim 10 fun x => om x.1 + 10 - om x.2) (fun x => x.elim row0 fun x => row 0 x.1 x.2) R.g0
  --> h0 : 0 ≤ ∑ i, ∑ j, ZL (i.elim 10 fun x => om ↑x.1 + 10 - om ↑x.2) (i.elim row0 fun x => row 0 ↑x.1 ↑x.2) (j.elim 10 fun x => om ↑x.1 + 10 - om ↑x.2) (j.elim row0 fun x => row 0 ↑x.1 ↑x.2) * i.elim (j.elim n fun y => γ y.1 y.2) fun x => j.elim (γ x.1 x.2) fun y => kd x.1 y.1 * γ x.2 y.2 + Γ x.2 y.1 x.1 y.2
  have h1 := ZL_pair (fun x : P2 => om x.1 + 10 - om x.2) (fun x => row 1 x.1 x.2) R.g1
  --> h1 : 0 ≤ ∑ i, ∑ j, ZL (om ↑i.1 + 10 - om ↑i.2) (row 1 ↑i.1 ↑i.2) (om ↑j.1 + 10 - om ↑j.2) (row 1 ↑j.1 ↑j.2) * (3 * (kd i.1 j.1 * γ i.2 j.2) - 2 * Γ i.2 j.1 j.2 i.1 - Γ i.2 j.1 i.1 j.2)
  have h2 := ZL_pair (fun x : P2 => om x.1 + om x.2) (fun x => row 2 x.1 x.2) R.q
  --> h2 : 0 ≤ ∑ i, ∑ j, ZL (om ↑i.1 + om ↑i.2) (row 2 ↑i.1 ↑i.2) (om ↑j.1 + om ↑j.2) (row 2 ↑j.1 ↑j.2) * ((4 * (kd i.1 j.1 * kd i.2 j.2) - 2 * (kd i.1 j.2 * kd i.2 j.1)) * n - 2 * (kd i.1 j.1 * γ i.2 j.2) - 2 * (kd i.2 j.2 * γ i.1 j.1) + kd i.1 j.2 * γ i.2 j.1 + kd i.2 j.1 * γ i.1 j.2 + Γ i.1 i.2 j.1 j.2)
  have h3 := (psd_pk C).pair (fun p q => by simp only [ZC, add_comm, eq_comm]) R.c
  --> h3 : 0 ≤ ∑ i, ∑ j, ZC ↑i ↑j * (17 * γ i j - ∑ r, Γ i r j r)
  have h4 := (psd_pk H).pair (fun p q => add_comm _ _) R.h1
  --> h4 : 0 ≤ ∑ i, ∑ j, ZH ↑i ↑j * (2 * kd i j * n - γ i j)
  have h5 := mul_nonneg z R.nn
  --> h5 : 0 ≤ zN * (306 * n - 34 * ∑ p, γ p p + ∑ p, ∑ q, Γ p q p q)
  have h6 := R.p1.pair R.s1 (psd_pk A)
  --> h6 : 0 ≤ ∑ i, ∑ j, γ i j * (oA ↑i ↑j - T1 ↑i ↑j)
  simp only [Fintype.sum_option, Option.elim, Fintype.sum_prod_type, sum_add_distrib, ← ZG.eq_1, ← ZQ.eq_1] at h0 h1 h2
  --> h0 : 0 ≤ ZL 10 row0 10 row0 * n + ∑ x, ∑ x_1, ZL (om ↑x + 10 - om ↑x_1) (row 0 ↑x ↑x_1) 10 row0 * γ x x_1 + (∑ x, ∑ x_1, ZL 10 row0 (om ↑x + 10 - om ↑x_1) (row 0 ↑x ↑x_1) * γ x x_1 + ∑ x, ∑ x_1, ∑ x_2, ∑ x_3, ZG 0 ↑x ↑x_1 ↑x_2 ↑x_3 * (kd x x_2 * γ x_1 x_3 + Γ x_1 x_2 x x_3))
  --> h1 : 0 ≤ ∑ x, ∑ x_1, ∑ x_2, ∑ x_3, ZG 1 ↑x ↑x_1 ↑x_2 ↑x_3 * (3 * (kd x x_2 * γ x_1 x_3) - 2 * Γ x_1 x_2 x_3 x - Γ x_1 x_2 x x_3)
  --> h2 : 0 ≤ ∑ x, ∑ x_1, ∑ x_2, ∑ x_3, ZQ ↑x ↑x_1 ↑x_2 ↑x_3 * ((4 * (kd x x_2 * kd x_1 x_3) - 2 * (kd x x_3 * kd x_1 x_2)) * n - 2 * (kd x x_2 * γ x_1 x_3) - 2 * (kd x_1 x_3 * γ x x_2) + kd x x_3 * γ x_1 x_2 + kd x_1 x_2 * γ x x_3 + Γ x x_1 x_2 x_3)
  simp only [mul_comm (γ _ _), sub_mul, sum_sub_distrib] at h6
  --> h6 : 0 ≤ ∑ x, ∑ x_1, oA ↑x ↑x_1 * γ x x_1 - ∑ x, ∑ x_1, T1 ↑x ↑x_1 * γ x x_1
  simp only [T1, sum_range, Fin.val_inj] at h6
  --> h6 : 0 ≤ ∑ x, ∑ x_1, oA ↑x ↑x_1 * γ x x_1 - ∑ x, ∑ x_1, (ZL 10 row0 (om ↑x + 10 - om ↑x_1) (row 0 ↑x ↑x_1) + ZL (om ↑x + 10 - om ↑x_1) (row 0 ↑x ↑x_1) 10 row0 + ∑ i, (ZG 0 ↑i ↑x ↑i ↑x_1 + 3 * ZG 1 ↑i ↑x ↑i ↑x_1 - 2 * ZQ ↑i ↑x ↑i ↑x_1 - 2 * ZQ ↑x ↑i ↑x_1 ↑i + ZQ ↑i ↑x ↑x_1 ↑i + ZQ ↑x ↑i ↑i ↑x_1) - ZH ↑x ↑x_1 + 17 * ZC ↑x ↑x_1 - if x = x_1 then 34 * zN else 0) * γ x x_1
  have e : ∑ p, ∑ q, on2 LY p q * Γ p.1 p.2 q.1 q.2 = 2 * ∑ p, ∑ q, on2 T2 p q * Γ p.1 p.2 q.1 q.2 := by
    simp only [on2, LY, add_mul, sum_add_distrib, two_mul]; congr 1
    --> ⊢ ∑ x, ∑ x_1, T2 ↑x.2 ↑x.1 ↑x_1.2 ↑x_1.1 * Γ x.1 x.2 x_1.1 x_1.2 = ∑ x, ∑ x_1, T2 ↑x.1 ↑x.2 ↑x_1.1 ↑x_1.2 * Γ x.1 x.2 x_1.1 x_1.2
    exact Fintype.sum_equiv (.prodComm _ _) _ _ fun p => Fintype.sum_equiv (.prodComm _ _) _ _ fun q => by rw [R.s2]; /-> p q : Fin MM × Fin MM  ⊢ T2 ↑p.2 ↑p.1 ↑q.2 ↑q.1 * Γ p.2 p.1 q.2 q.1 = T2 ↑((Equiv.prodComm (Fin MM) (Fin MM)) p).1 ↑((Equiv.prodComm (Fin MM) (Fin MM)) p).2 ↑((Equiv.prodComm (Fin MM) (Fin MM)) q).1 ↑((Equiv.prodComm (Fin MM) (Fin MM)) q).2 * Γ ((Equiv.prodComm (Fin MM) (Fin MM)) p).1 ((Equiv.prodComm (Fin MM) (Fin MM)) p).2 ((Equiv.prodComm (Fin MM) (Fin MM)) q).1 ((Equiv.prodComm (Fin MM) (Fin MM)) q).2 -/ rfl
  rw [e]; simp only [Fintype.sum_prod_type, on2, T2, T0, sum_range, Fin.val_inj]
  --> ⊢ 0 ≤ ∑ p, ∑ q, oA ↑p ↑q * γ p q + (2 * ∑ x, ∑ x_1, ∑ x_2, ∑ x_3, (ZG 0 ↑x_2 ↑x ↑x_1 ↑x_3 - 2 * ZG 1 ↑x_3 ↑x ↑x_1 ↑x_2 - ZG 1 ↑x_2 ↑x ↑x_1 ↑x_3 + ZQ ↑x ↑x_1 ↑x_2 ↑x_3 + if x_1 = x_3 then (if x = x_2 then zN else 0) - ZC ↑x ↑x_2 else 0) * Γ x x_1 x_2 x_3) / 2 + (ZL 10 row0 10 row0 + ∑ i, ∑ i_1, (4 * ZQ ↑i ↑i_1 ↑i ↑i_1 - 2 * ZQ ↑i ↑i_1 ↑i_1 ↑i) + 2 * ∑ i, ZH ↑i ↑i + 306 * zN) * n
  linarith [cert_alg n zN γ (ZC · ·) (ZH · ·) (fun p q => ZL 10 row0 (om p + 10 - om q) (row 0 p q)) (fun p q => ZL (om p + 10 - om q) (row 0 p q) 10 row0) Γ (ZG 0 · · · ·) (ZG 1 · · · ·) (ZQ · · · ·)]
lemma phi_on (F : Facts0) : ON fun p : Fin MM => phi p := ⟨fun p => phi_n F p.2, fun p q => by
  --> ⊢ ip (phi ↑p) (phi ↑q) = ↑(kd p q)
  refine (schmidt2 (cn := ocn) (S2 := oS2) (B := oB) (om := om) (nm := aN) (T := chi) (S := oS) (C0 := oI) (G := oG) (N := oN) (fun _ _ _ => rfl) (fun p a u _ => chi_n F (om_lt F a) u) (fun _ _ => lc_m fun _ _ => TT_m _ _) (fun p a k _ l _ => ?_) (fun _ => rfl)
    F.2.2.2.2.2.2.2.2.2.2.2.2.1 (fun p w => by rw [oG]; rfl) p.2 q.2).trans (by simp only [Fin.val_inj])
  --> p : ℕ;  a : p < MM;  k : ℕ;  x✝¹ : k < aN (om p);  l : ℕ;  x✝ : l < aN (om p)
  --> ⊢ RW (fun x => 1) (chi (om p) k) (chi (om p) l) (oS (om p) k l)
  refine RW.l (fun v b => ?_) _
  --> v : ℕ;  b : v < tN 2 (om p)  ⊢ RW (fun x => 1) (TT (om p) v) (chi (om p) l) (Wx (om p) l v)
  refine ((RW.r (fun u c => tM_rw F (w := 0) (by simp) (om_lt F a) b c) (cx (om p) l)).cg fun x => by simp [chi]).cv (congrArg _ ?_)
  --> ⊢ ∑ i ∈ range (tN 2 (om p)), cx (om p) l i * tM 0 (om p) v i = Wx (om p) l v
  rw [Wx]
  --> ⊢ … = ∑ u ∈ range (tN 2 (om p)), if cx (om p) l u = 0 then 0 else cx (om p) l u * tM 0 (om p) v u
  exact sum_congr rfl fun _ _ => by split_ifs with h <;> simp [h]⟩
end Z
end
end PartM
section PartU
open MeasureTheory Finset ComplexConjugate Filter Topology
set_option synthInstance.maxSize 2000
noncomputable section
namespace Z
open Numerics
def uph (p : ℕ) := lr (Unm (Uom p)) (UC p) (PP Ual Ube Ukk Unz (Uom p))
lemma Uom_lt (G : Facts2) {p} (h : p < UM) : Uom p < 11 := (G.2.2.1 p h p h).1
lemma U_ok (G : Facts2) {p u} (h : p < UM) (k : u < Unm (Uom p)) : Ok (Ual (Uom p) u) (Ube (Uom p) u) := G.2.2.2.1.2.2 _ (Uom_lt G h) u k
lemma UJ_hi (G : Facts2) {p v α β} (h : p < UM) (k : v < Unm (Uom p)) (o : Ok α β) (a b n) : HI volume (fun x => conj (pr α β a b n x) * PP Ual Ube Ukk Unz (Uom p) v x) (UJ (Uom p) v α β a b n : ℂ) := by
  simp only [PP, pr_cj, pr_mul]; /-> ⊢ HI volume (fun x => pr (α + Ual (Uom p) v) (β + Ube (Uom p) v) (b + (Ukk (Uom p) v + (Uom p - 5))) (a + (Ukk (Uom p) v + (5 - Uom p))) (n + Unz (Uom p) v) x) ↑(UJ (Uom p) v α β a b n) -/ exact (o.add (U_ok G h k).1 (U_ok G h k).2.1).int ..
lemma uph_n (G : Facts2) {p} (h : p < UM) : Nice (uph p) := lc_nice fun _ k => (U_ok G h k).pr ..
lemma uph_o (G : Facts2) {p q} (a : p < UM) (b : q < UM) : ip (uph p) (uph q) = (if p = q then 1 else 0 : ℝ) :=
  schmidt2 (cn := Ucn) (S2 := US2) (B := UB) (om := Uom) (nm := Unm) (T := PP Ual Ube Ukk Unz) (S := US) (C0 := Numerics.UI) (G := UG) (N := UN) (fun _ _ _ => rfl) (fun _ h _ k => (U_ok G h k).pr ..) (fun _ _ => pr_m _ _ _ _ _ (by omega))
    (fun p h u k v l => (UJ_hi G h l (U_ok G h k) ..).cg (by simp [PP])) (fun _ => rfl) G.2.2.2.1.2.1 (fun p w => by rw [UG]; rfl) a b
lemma uph_h (F : Facts0) (G : Facts2) {p} (a : p < UM) : ∃ y, Op (uph p) y ∧ ∀ q < UM, HI volume (fun x => conj ((0.5 + 17 * eps 2 : ℝ) * y x + VU x * uph p x) * uph q x) (Uh p q : ℂ) := by
  let m := Uom p
  let y := fun u x => ∑ e ∈ range 7, (lapc e (Ual m u + Ube m u) (Ube m u * RR) (Ukk m u + (m - 5)) (Ukk m u + (5 - m)) (Unz m u) : ℂ) * pr (Ual m u) (Ube m u) (lapk e (Ukk m u + (m - 5))) (lapk e (Ukk m u + (5 - m))) (lapn e (Unz m u)) x
  have O : Op (uph p) (lr (Unm m) (UC p) y) := Op.sum (fun u k => (U_ok G a (rg_ k)).op ..) _
  have V : ∀ x, VU x = -∑ t ∈ range (nn 3), nc 3 t * (15 * ga (na 3 t) 0 x + 4 * ga 0 (na 3 t) x) := fun x => by
    --> x : Space  ⊢ VU x = -∑ t ∈ range (nn 3), nc 3 t * (15 * ga (na 3 t) 0 x + 4 * ga 0 (na 3 t) x)
    simp only [VU, GS, mul_sum, ← sum_add_distrib, ← sum_neg_distrib]; congr! 1; simp [ga]; /-> a✝ : x✝ ∈ range (nn 3)  ⊢ -(15 * (nc 3 x✝ * Real.exp (-(na 3 x✝ * ‖x‖ ^ 2)))) + -(4 * (nc 3 x✝ * Real.exp (-(na 3 x✝ * ‖x - cB‖ ^ 2)))) = -(nc 3 x✝ * (15 * Real.exp (-(na 3 x✝ * ‖x‖ ^ 2)) + 4 * Real.exp (-(na 3 x✝ * ‖x - cB‖ ^ 2)))) -/ ring
  refine ⟨_, O, fun q b => ?_⟩
  --> q : ℕ;  b : q < UM
  --> ⊢ HI volume (fun x => (starRingEnd ℂ) (↑(0.5 + 17 * eps 2) * lr (Unm m) (UC p) y x + ↑(VU x) * uph p x) * uph q x) ↑(Uh p q)
  rw [Uh]; split_ifs with e
  --> e : Uom p = Uom q
  --> ⊢ HI volume … ↑(∑ u ∈ range (Unm (Uom q)), UC p u * ∑ v ∈ range (Unm (Uom q)), UC q v * Uhm (Uom q) u v)
  · have K : ∀ u < Unm m, ∀ v < Unm m, RW (fun _ => 1) (fun x => (0.5 + 17 * eps 2 : ℝ) * y u x + VU x * PP Ual Ube Ukk Unz m u x) (PP Ual Ube Ukk Unz m v) (Uhm m u v) := fun u k v l => by
      --> u : ℕ;  k : u < Unm m;  v : ℕ;  l : v < Unm m
      --> ⊢ RW (fun x => 1) (fun x => ↑(0.5 + 17 * eps 2) * y u x + ↑(VU x) * PP Ual Ube Ukk Unz m u x) (PP Ual Ube Ukk Unz m v) (Uhm m u v)
      have o := U_ok G a k
      --> o : Ok (Ual (Uom p) u) (Ube (Uom p) u)
      unfold RW Uhm; generalize 0.5 + 17 * eps 2 = τ; push_cast
      --> τ : ℝ  ⊢ (long)
      refine (((HI.sum _ fun e _ => (UJ_hi G a l o ..).cmul _).cmul _).sub (HI.sum _ fun t c => (((UJ_hi G a l (o.add (na_nn F (by simp) c) le_rfl) ..).cmul _).add ((UJ_hi G a l (o.add le_rfl (na_nn F (by simp) c)) ..).cmul _)).cmul _)).cg fun x => ?_
      --> x : Space  ⊢ (long)
      simp only [one_mul, map_add, map_mul, Complex.conj_ofReal, y, map_sum, add_mul, pr_ga, sub_eq_add_neg]; congr 1
      · simp only [mul_assoc, sum_mul]; rfl
      · rw [V]; push_cast; simp only [← sum_neg_distrib, sum_mul]; congr! 1; simp only [PP, m]; /-> a✝ : x✝ ∈ range (nn 3)  ⊢ (long) -/ ring
    --> K : ∀ u < Unm m, ∀ v < Unm m, RW (fun x => 1) (fun x => ↑(0.5 + 17 * eps 2) * y u x + ↑(VU x) * PP Ual Ube Ukk Unz m u x) (PP Ual Ube Ukk Unz m v) (Uhm m u v)
    rw [← e]; refine HI.cg (RW.l (fun u k => .r (K u k) (UC q)) (UC p)) fun x => ?_
    --> x : Space
    --> ⊢ ↑((fun x => 1) x) * ((starRingEnd ℂ) (lr (Unm m) (UC p) (fun u x => ↑(0.5 + 17 * eps 2) * y u x + ↑(VU x) * PP Ual Ube Ukk Unz m u x) x) * lr (Unm m) (UC q) (PP Ual Ube Ukk Unz m) x) = …
    simp only [Complex.ofReal_one, one_mul, uph, ← e]; congr 2
    --> ⊢ lr (Unm m) (UC p) … x = … + ↑(VU x) * lr (Unm (Uom p)) (UC p) (PP Ual Ube Ukk Unz (Uom p)) x
    simp only [lr, lc, mul_sum, m, ← sum_add_distrib]; congr! 1; /-> a✝ : x✝ ∈ range (Unm (Uom p))  ⊢ ↑(UC p x✝) * (↑(0.5 + 17 * eps 2) * y x✝ x + ↑(VU x) * PP Ual Ube Ukk Unz (Uom p) x✝ x) = ↑(0.5 + 17 * eps 2) * (↑(UC p x✝) * y x✝ x) + ↑(VU x) * (↑(UC p x✝) * PP Ual Ube Ukk Unz (Uom p) x✝ x) -/ ring
  --> e : ¬Uom p = Uom q  ⊢ HI volume … ↑0
  · have M : ∀ p, HasM (Uom p - 5) (uph p) := fun p => lc_m fun _ _ => pr_m _ _ _ _ _ (by omega)
    have Y : HasM (m - 5) (lr (Unm m) (UC p) y) := lc_m fun u _ x => by
      --> u : ℕ;  x✝ : u < Unm m;  x : Space  ⊢ y u (rot 0 1 1 x) = Complex.exp (↑(↑m - 5) * Complex.I) * y u x
      simp only [y, mul_sum]; refine sum_congr rfl fun e _ => ?_
      --> e : ℕ;  x✝ : e ∈ range 7  ⊢ (long)
      by_cases z : e = 0 ∧ Ukk m u = 0
      --> z : e = 0 ∧ Ukk m u = 0  ⊢ (long)
      · rcases show m - 5 = 0 ∨ 5 - m = 0 by omega with q | q <;> simp [lapc, z, q]
      --> z : ¬(e = 0 ∧ Ukk m u = 0)  ⊢ (long)
      · rw [pr_m (m := m - 5) _ _ _ _ _ (by unfold lapk; split_ifs <;> omega) x]; ring
    exact orth (fun x => by simp only [Y x, M p x, V, ga_rot, m]; ring) (M q) ((O.d.cmul _).add (O.n.d.tmul ((VU_bd F).tmp fun x : Space => x).cx)) (uph_n G b).d e
abbrev UIx := Fin 9 ⊕ Fin Unv
def ux : UIx → ℕ := Sum.elim (↑) (9 + ·)
lemma ux_lt (G : Facts2) (p) : ux p < UM := by rw [G.2.2.2.1.1]; cases p <;> simp [ux]; /-> val✝ : Fin 9  ⊢ ↑val✝ < 9 + Unv -/ omega
lemma U_on (G : Facts2) : ON fun p => uph (ux p) := ⟨fun p => uph_n G (ux_lt G p), fun p q => by
  --> ⊢ ip (uph (ux p)) (uph (ux q)) = ↑(kd p q)
  rw [uph_o G (ux_lt G p) (ux_lt G q)]; congr 1; refine if_congr ?_ rfl rfl; /-> ⊢ ux p = ux q ↔ p = q -/ cases p <;> cases q <;> simp [ux] <;> omega⟩
lemma U_e1 (F : Facts0) (G : Facts2) (c : UIx → ℂ) : e1 (0.5 + 17 * eps 2) VU (fun y => ∑ p, c p * uph (ux p) y) = qf univ (fun p q => Uh (ux p) (ux q)) c := by
  choose y O H using fun p => uph_h F G (ux_lt G p)
  --> y : UIx → Space → ℂ;  O : ∀ (p : UIx), Op (uph (ux p)) (y p)
  --> H : ∀ (p : UIx), ∀ q < UM, HI volume (fun x => (starRingEnd ℂ) (↑(0.5 + 17 * eps 2) * y p x + ↑(VU x) * uph (ux p) x) * uph q x) ↑(Uh (ux p) q)
  generalize 0.5 + 17 * eps 2 = τ at *
  --> τ : ℝ
  --> H : ∀ (p : UIx), ∀ q < UM, HI volume (fun x => (starRingEnd ℂ) (↑τ * y p x + ↑(VU x) * uph (ux p) x) * uph q x) ↑(Uh (ux p) q)
  --> ⊢ (e1 τ VU fun y => ∑ p, c p * uph (ux p) y) = qf univ (fun p q => Uh (ux p) (ux q)) c
  have := (HI.usum fun p => .usum fun q => ((H p _ (ux_lt G q)).add (((O p).e _ (O q).n).cmul τ)).cmul (conj (c p) * c q)).cg
    (g := fun x => τ * ∑ k, conj (∑ p, c p * D (ee k) (uph (ux p)) x) * ∑ p, c p * D (ee k) (uph (ux p)) x + VU x * (conj (∑ p, c p * uph (ux p) x) * ∑ p, c p * uph (ux p) x)) fun x => by
      --> x : Space  ⊢ (long)
      simp only [Fin.sum_univ_three, map_sum, sum_mul_sum]; simp only [mul_sum, ← sum_add_distrib, map_mul, map_add, Complex.conj_ofReal]; congr! 2; /-> x✝¹ : UIx;  a✝¹ : x✝¹ ∈ univ;  x✝ : UIx;  a✝ : x✝ ∈ univ  ⊢ (long) -/ ring
  --> this : HI volume (fun x => ↑τ * ∑ k, (starRingEnd ℂ) (∑ p, c p * D (ee k) (uph (ux p)) x) * ∑ p, c p * D (ee k) (uph (ux p)) x + ↑(VU x) * ((starRingEnd ℂ) (∑ p, c p * uph (ux p) x) * ∑ p, c p * uph (ux p) x)) (∑ i, ∑ i_1, (starRingEnd ℂ) (c i) * c i_1 * (↑(Uh (ux i) (ux i_1)) + ↑τ * 0))
  refine ((this.re.cg fun x => ?_).cv (by simp only [mul_zero, add_zero, Complex.re_sum, Complex.re_mul_ofReal, qf, mul_comm (Uh _ _)])).e
  --> x : Space
  --> ⊢ (↑τ * ∑ k, (starRingEnd ℂ) (∑ p, c p * D (ee k) (uph (ux p)) x) * ∑ p, c p * D (ee k) (uph (ux p)) x + ↑(VU x) * ((starRingEnd ℂ) (∑ p, c p * uph (ux p) x) * ∑ p, c p * uph (ux p) x)).re = τ * gr (fun y => ∑ p, c p * uph (ux p) y) x + VU x * ‖(fun y => ∑ p, c p * uph (ux p) y) x‖ ^ 2
  simp only [gr, D_sum univ fun p _ => ((O p).n.cmul (c p)).s, D_cmul (O _).n.s, Complex.conj_mul']; /-> ⊢ (↑τ * ∑ x_1, ↑‖∑ p, c p * D (ee x_1) (uph (ux p)) x‖ ^ 2 + ↑(VU x) * ↑‖∑ p, c p * uph (ux p) x‖ ^ 2).re = τ * ∑ x_1, ‖∑ x_2, c x_2 * D (ee x_1) (uph (ux x_2)) x‖ ^ 2 + VU x * ‖∑ p, c p * uph (ux p) x‖ ^ 2 -/ norm_cast
def sx {n} (p : Fin n × Bool) : ℕ := 2 * p.1.1 + p.2.toNat
lemma sum_sx (n) (f : ℕ → ℝ) : ∑ i ∈ range (2 * n), f i = ∑ p : Fin n × Bool, f (sx p) := by
  simp only [Fintype.sum_prod_type, sx]; rw [← sum_range fun i => ∑ b : Bool, f (2 * i + b.toNat)]
  --> ⊢ ∑ i ∈ range (2 * n), f i = ∑ i ∈ range n, ∑ b, f (2 * i + b.toNat)
  induction n with
  --> ⊢ ∑ i ∈ range (2 * 0), f i = ∑ i ∈ range 0, ∑ b, f (2 * i + b.toNat)
  | zero => simp
  --> h : ∑ i ∈ range (2 * n), f i = ∑ i ∈ range n, ∑ b, f (2 * i + b.toNat)
  --> ⊢ ∑ i ∈ range (2 * (n + 1)), f i = ∑ i ∈ range (n + 1), ∑ b, f (2 * i + b.toNat)
  | succ n h => rw [Nat.mul_succ, sum_range_add, h]; simp [sum_range_succ]; /-> ⊢ f (2 * n) + f (2 * n + 1) = f (2 * n + 1) + f (2 * n) -/ ring
lemma tri_rg (f : ℕ → ℕ → ℝ) (n) (s : ∀ a < n, ∀ b < n, f a b = f b a) (z : ∀ a, f a a = 0) : ∑ a ∈ range n, ∑ b ∈ range n, f a b = 2 * ∑ a ∈ range n, ∑ b ∈ range a, f a b := by
  induction n with
  --> s : ∀ a < 0, ∀ b < 0, f a b = f b a
  --> ⊢ ∑ a ∈ range 0, ∑ b ∈ range 0, f a b = 2 * ∑ a ∈ range 0, ∑ b ∈ range a, f a b
  | zero => simp
  | succ n h =>
    --> h : (∀ a < n, ∀ b < n, f a b = f b a) → ∑ a ∈ range n, ∑ b ∈ range n, f a b = 2 * ∑ a ∈ range n, ∑ b ∈ range a, f a b
    --> s : ∀ a < n + 1, ∀ b < n + 1, f a b = f b a
    --> ⊢ ∑ a ∈ range (n + 1), ∑ b ∈ range (n + 1), f a b = 2 * ∑ a ∈ range (n + 1), ∑ b ∈ range a, f a b
    simp only [sum_range_succ, sum_add_distrib, z]
    --> ⊢ ∑ x ∈ range n, ∑ b ∈ range n, f x b + ∑ b ∈ range n, f n b + (∑ x ∈ range n, f x n + 0) = 2 * (∑ a ∈ range n, ∑ b ∈ range a, f a b + ∑ b ∈ range n, f n b)
    rw [h fun a _ b _ => s a (by omega) b (by omega), sum_congr (s₁ := range n) rfl fun a m => s a ((rg_ m).trans n.lt_succ_self) n (by omega)]; /-> ⊢ 2 * ∑ a ∈ range n, ∑ b ∈ range a, f a b + ∑ b ∈ range n, f n b + ((range n).sum (f n) + 0) = … -/ ring
lemma Ws_sym (F : Facts0) (G : Facts2) {p q r s} (a : p < 18 + nv) (b : q < 18 + nv) (c : r < 18 + nv) (d : s < 18 + nv) : Ws p q r s = -Ws q p r s ∧ Ws p q r s = Ws r s p q := by
  have l : ∀ {p}, p < 18 + nv → p / 2 < UM := by rw [G.2.2.2.1.1, nv]; /-> ⊢ ∀ {p : ℕ}, p < 18 + 2 * Unv → p / 2 < 9 + Unv -/ omega
  have k : ∀ {p q r s}, p < 18 + nv → q < 18 + nv → r < 18 + nv → s < 18 + nv → Vs p q r s = Vs q p s r ∧ Vs p q r s = Vs r s p q := fun a b c d =>
    ((UV_spec F G).sym (l a) (l b) (l c) (l d)).imp (if_congr (by omega) · rfl) (if_congr (by omega) · rfl)
  unfold Ws; /-> ⊢ Vs p q r s - Vs p q s r = -(Vs q p r s - Vs q p s r) ∧ Vs p q r s - Vs p q s r = Vs r s p q - Vs r s q p -/ constructor <;> linarith [k a b c d, k a b d c, k c d b a, k b a c d]
lemma skip0 (x y : ℝ) : (if x = 0 then 0 else x * y) = x * y := by split_ifs with h <;> simp [h]
lemma lad_eq (F : Facts0) (G : Facts2) : lad / 2 = (∑ a ∈ range nv, ∑ b ∈ range nv, ∑ c ∈ range nv, ∑ d ∈ range nv, Ws (18 + a) (18 + b) (18 + c) (18 + d) * ((∑ j ∈ range no, ∑ i ∈ range no, t2 i j a b * t2 i j c d) / 2)) / 4 := by
  have t : ∀ i j a b, t2 i j a b = -t2 i j b a := by intros; unfold t2; /-> i✝ j✝ a✝ b✝ : ℕ  ⊢ t0 i✝ j✝ a✝ b✝ - t0 j✝ i✝ a✝ b✝ - t0 i✝ j✝ b✝ a✝ + t0 j✝ i✝ b✝ a✝ = -(t0 i✝ j✝ b✝ a✝ - t0 j✝ i✝ b✝ a✝ - t0 i✝ j✝ a✝ b✝ + t0 j✝ i✝ a✝ b✝) -/ ring
  have z : ∀ i j a, t2 i j a a = 0 := by intros; unfold t2; /-> i✝ j✝ a✝ : ℕ  ⊢ t0 i✝ j✝ a✝ a✝ - t0 j✝ i✝ a✝ a✝ - t0 i✝ j✝ a✝ a✝ + t0 j✝ i✝ a✝ a✝ = 0 -/ ring
  trans ∑ j ∈ range no, ∑ i ∈ range no, (∑ a ∈ range nv, ∑ b ∈ range nv, t2 i j a b * ∑ c ∈ range nv, ∑ d ∈ range nv, Ws (18 + a) (18 + b) (18 + c) (18 + d) * t2 i j c d) / 8
  --> ⊢ lad / 2 = ∑ j ∈ range no, ∑ i ∈ range no, (∑ a ∈ range nv, ∑ b ∈ range nv, t2 i j a b * ∑ c ∈ range nv, ∑ d ∈ range nv, … * t2 i j c d) / 8
  · have k : ∀ x y : ℝ, (if x = 0 then 0 else y * x) = y * x := fun x y => by split_ifs with h <;> simp [h]
    simp only [lad, skip0, k, sum_div (range no)]; refine sum_congr rfl fun j _ => sum_congr rfl fun i _ => ?_
    --> j : ℕ;  x✝¹ : j ∈ range no;  i : ℕ;  x✝ : i ∈ range no
    --> ⊢ (∑ x ∈ range nv, ∑ x_1 ∈ range x, t2 i j x x_1 * ∑ x_2 ∈ range nv, ∑ x_3 ∈ range x_2, Ws (18 + x) (18 + x_1) (18 + x_2) (18 + x_3) * t2 i j x_2 x_3) / 2 = …
    rw [tri_rg _ nv (fun a _ b _ => by
      --> a : ℕ;  x✝¹ : a < nv;  b : ℕ;  x✝ : b < nv
      --> ⊢ … = t2 i j b a * ∑ c ∈ range nv, ∑ d ∈ range nv, Ws (18 + b) (18 + a) (18 + c) (18 + d) * t2 i j c d
      simp only [mul_sum]; refine sum_congr rfl fun c k => sum_congr rfl fun d l => ?_
      --> c : ℕ;  k : c ∈ range nv;  d : ℕ;  l : d ∈ range nv
      --> ⊢ t2 i j a b * (… * t2 i j c d) = t2 i j b a * (… * t2 i j c d)
      rw [mem_range] at k l; rw [t i j a b, (Ws_sym F G (by omega) (by omega) (by omega) (by omega)).1]; ring) (by simp [z])]
    --> ⊢ … = (2 * ∑ a ∈ range nv, ∑ b ∈ range a, …) / 8
    simp only [fun a b => tri_rg (fun c d => Ws a b (18 + c) (18 + d) * t2 i j c d) nv (fun c _ d _ => by rw [t i j c d]; unfold Ws; ring) (by simp [z]), mul_left_comm _ (2:ℝ), ← mul_sum]; /-> ⊢ … = 2 * (2 * ∑ i_1 ∈ range nv, ∑ i_2 ∈ range i_1, t2 i j i_1 i_2 * ∑ a ∈ range nv, ∑ b ∈ range a, Ws (18 + i_1) (18 + i_2) (18 + a) (18 + b) * t2 i j a b) / 8 -/ ring
  --> ⊢ ∑ j ∈ range no, ∑ i ∈ range no, (∑ a ∈ range nv, ∑ b ∈ range nv, t2 i j a b * ∑ c ∈ range nv, ∑ d ∈ range nv, … * t2 i j c d) / 8 = (∑ a ∈ range nv, ∑ b ∈ range nv, ∑ c ∈ range nv, ∑ d ∈ range nv, Ws (18 + a) (18 + b) (18 + c) (18 + d) * …) / 4
  · simp only [mul_sum, sum_div]; iterate 4 (rw [sum_comm_cycle]; refine sum_congr rfl fun _ _ => ?_)
    --> x✝⁷ : ℕ;  x✝⁶ : x✝⁷ ∈ range nv;  x✝⁵ : ℕ;  x✝⁴ : x✝⁵ ∈ range nv;  x✝³ : ℕ;  x✝² : x✝³ ∈ range nv
    --> x✝¹ : ℕ;  x✝ : x✝¹ ∈ range nv
    --> ⊢ ∑ x ∈ range no, ∑ y ∈ range no, t2 y x x✝⁷ x✝⁵ * (Ws (18 + x✝⁷) (18 + x✝⁵) (18 + x✝³) (18 + x✝¹) * t2 y x x✝³ x✝¹) / 8 = ∑ x ∈ range no, ∑ i ∈ range no, Ws (18 + x✝⁷) (18 + x✝⁵) (18 + x✝³) (18 + x✝¹) * (t2 i x x✝⁷ x✝⁵ * t2 i x x✝³ x✝¹ / 2) / 4
    congr! 2; /-> x✝⁸ : x✝⁹ ∈ range nv;  a✝¹ : x✝¹ ∈ range no;  a✝ : x✝ ∈ range no  ⊢ t2 x✝ x✝¹ x✝⁹ x✝⁷ * (Ws (18 + x✝⁹) (18 + x✝⁷) (18 + x✝⁵) (18 + x✝³) * t2 x✝ x✝¹ x✝⁵ x✝³) / 8 = Ws (18 + x✝⁹) (18 + x✝⁷) (18 + x✝⁵) (18 + x✝³) * (t2 x✝ x✝¹ x✝⁹ x✝⁷ * t2 x✝ x✝¹ x✝⁵ x✝³ / 2) / 4 -/ ring
set_option maxHeartbeats 1000000 in
theorem upper (F : Facts0) (G : Facts2) {b} (l : cE + (60 / RR - b) * cN < 0) : ∃ ψ, states.IsState ψ ∧ states.energy ψ < b := by
  have o := U_on G
  --> o : ON fun p => uph (ux p)
  obtain ⟨v, ⟨vd, vs⟩, v1, vz⟩ := o.vac
  --> v : Fk;  vd : v ∈ Deg 0;  vs : v ∈ o.Spn;  v1 : ⟬v, v⟭ = 1;  vz : ∀ (p : UIx × Bool), (o.K.a p) v = 0
  obtain ⟨Φ, ⟨d, g⟩, n1, sp, zA, zB⟩ := o.K.slater v (fun n u => u ∈ Deg n ∧ o.Gen v u) ⟨vd, .v⟩ (fun n u p h => ⟨deg_cr (o.d p) h.1, h.2.c p⟩) v1 vz (univ.map .inl)
  --> Φ : Fk;  d : Φ ∈ Deg (2 * #(Finset.map Function.Embedding.inl univ));  g : o.Gen v Φ;  n1 : ⟬Φ, Φ⟭ = 1
  --> sp : Φ ∈ o.K.Sing ↑(#(Finset.map Function.Embedding.inl univ))
  --> zA : ∀ p ∉ Finset.map Function.Embedding.inl univ, ∀ (σ : Bool), (o.K.a (p, σ)) Φ = 0
  --> zB : ∀ p ∈ Finset.map Function.Embedding.inl univ, ∀ (σ : Bool), (o.K.c (p, σ)) Φ = 0
  simp only [card_map, card_univ, Fintype.card_fin] at d sp
  --> d : Φ ∈ Deg (2 * 9);  sp : Φ ∈ o.K.Sing ↑9
  let e : (Fin 9 × Bool) ⊕ (Fin Unv × Bool) ≃ UIx × Bool := (Equiv.sumProdDistrib _ _ _).symm
  let K : CAR _ Fk := ⟨fun p => o.K.a (e p), fun p => o.K.c (e p), fun _ => o.K.adj _, fun p q v => by simp only [o.K.ac, e.injective.eq_iff], fun _ _ => o.K.aa _ _, fun _ _ => o.K.cc _ _⟩
  let ix : (Fin 9 × Bool) ⊕ (Fin Unv × Bool) → ℕ := Sum.elim sx (18 + sx ·)
  have ie : ∀ p, ix p = 2 * ux (e p).1 + (e p).2.toNat := by rintro (p | p) <;> simp [ix, e, sx, ux]; /-> p : Fin Unv × Bool  ⊢ 18 + (2 * ↑p.1 + p.2.toNat) = 2 * (9 + ↑p.1) + p.2.toNat -/ ring
  have il : ∀ p, ix p < 18 + nv := fun p => by have := ux_lt G (e p).1; have := (e p).2.toNat_le; have := G.2.2.2.1.1; rw [ie, nv]; /-> p : Fin 9 × Bool ⊕ Fin Unv × Bool;  this✝¹ : ux (e p).1 < UM;  this✝ : (e p).2.toNat ≤ 1;  this : UM = 9 + Unv  ⊢ 2 * ux (e p).1 + (e p).2.toNat < 18 + 2 * Unv -/ omega
  have dv : ∀ n (σ : Bool), (2 * n + σ.toNat) / 2 = n := fun n σ => by have := σ.toNat_le; /-> n : ℕ;  σ : Bool;  this : σ.toNat ≤ 1  ⊢ (2 * n + σ.toNat) / 2 = n -/ omega
  have md : ∀ n m (σ τ : Bool), (2 * n + σ.toNat) % 2 = (2 * m + τ.toNat) % 2 ↔ σ = τ := by simp
  obtain ⟨Ψ, hΨ⟩ : ∃ Ψ, Ψ = Φ + ∑ i, ∑ j, ∑ a, ∑ b, t0 (sx i) (sx j) (sx a) (sx b) • K.c (.inr a) (K.a (.inl i) (K.c (.inr b) (K.a (.inl j) Φ))) := ⟨_, rfl⟩
  obtain ⟨N, E⟩ := K.cid Φ n1 (fun a => zA (.inr a.1) (by simp) a.2) (fun a => zB (.inl a.1) (by simp) a.2) (fun i j a b => t0 (sx i) (sx j) (sx a) (sx b)) (fun i j a b => t2 (sx i) (sx j) (sx a) (sx b)) (fun _ _ _ _ => rfl) Ψ hΨ
    (fun p q => hs (ix p) (ix q)) (fun p q r s => Ws (ix p) (ix q) (ix r) (ix s)) (fun p q r s => (Ws_sym F G (il p) (il q) (il r) (il s)).1) fun p q r s => (Ws_sym F G (il p) (il q) (il r) (il s)).2
  --> N : ⟬Ψ, Ψ⟭ = 1 + (∑ a, ∑ b, ∑ j, ∑ i, t2 (sx i) (sx j) (sx a) (sx b) * t2 (sx i) (sx j) (sx a) (sx b)) / 4
  replace N : ⟬Ψ, Ψ⟭ = cN := N.trans (by simp only [cN, no, nv, sum_sx 9, sum_sx Unv])
  replace E := E.trans (c := cE) (by rw [N, cE, lad_eq F G]; simp only [Numerics.ring, skip0, no, nv, sum_sx 9, sum_sx Unv, ix, Sum.elim_inl, Sum.elim_inr])
  --> E : ∑ p, ∑ q, hs (ix p) (ix q) * K.g Ψ p q + (∑ p, ∑ q, ∑ r, ∑ s, Ws (ix p) (ix q) (ix r) (ix s) * K.G Ψ p q r s) / 4 = cE
  have D : Ψ ∈ Deg 18 ⊓ o.Spn := hΨ ▸ add_mem ⟨d, o.gen_s vs g⟩ (sum_mem fun i _ => sum_mem fun j _ => sum_mem fun a _ => sum_mem fun b _ => Submodule.smul_mem _ _
    ⟨deg_cr (o.d _) (deg_an (o.d _) (deg_cr (o.d _) (deg_an (o.d _) d))), o.gen_s vs ((o.gen_a vz ((o.gen_a vz g _).c _) _).c _)⟩)
  have S : Ψ ∈ o.K.Sing (9:ℕ) := by
    rw [hΨ]; refine add_mem sp ?_
    --> ⊢ ∑ i, ∑ j, ∑ a, ∑ b, t0 (sx i) (sx j) (sx a) (sx b) • (K.c (Sum.inr a)) ((K.a (Sum.inl i)) ((K.c (Sum.inr b)) ((K.a (Sum.inl j)) Φ))) ∈ o.K.Sing ↑9
    convert sum_mem (t := univ) fun (i : Fin 9) _ => sum_mem (t := univ) fun (j : Fin 9) _ => sum_mem (t := univ) fun (a : Fin Unv) _ => sum_mem (t := univ) fun (b : Fin Unv) _ => Submodule.smul_mem _ (td i j a b) (o.K.Sing_E _ (o.K.Sing_E _ sp (.inr b) (.inl j)) (.inr a) (.inl i)) using 1
    --> ⊢ … = ∑ c, ∑ c_1, ∑ c_2, ∑ c_3, td ↑c ↑c_1 ↑c_2 ↑c_3 • ∑ σ, (o.K.c (Sum.inr c_2, σ)) ((o.K.a (Sum.inl c, σ)) (∑ σ, (o.K.c (Sum.inr c_3, σ)) ((o.K.a (Sum.inl c_1, σ)) Φ)))
    simp only [Fintype.sum_prod_type, t0, sx, dv, md]; simp only [Fintype.sum_bool, ← sum_add_distrib]
    iterate 4 refine sum_congr rfl fun _ _ => ?_
    --> x✝⁷ : Fin 9;  x✝⁶ : x✝⁷ ∈ univ;  x✝⁵ : Fin 9;  x✝⁴ : x✝⁵ ∈ univ;  x✝³ : Fin Unv;  x✝² : x✝³ ∈ univ
    --> x✝¹ : Fin Unv;  x✝ : x✝¹ ∈ univ  ⊢ (long)
    simp [K, e]
  have E1 : ∑ p, ∑ q, hs (ix p) (ix q) * K.g Ψ p q = ∑ p, ∑ q, Uh (ux p) (ux q) * o.K.γ Ψ p q := by
    trans ∑ p : UIx × Bool, ∑ q : UIx × Bool, (if p.2 = q.2 then Uh (ux p.1) (ux q.1) else 0) * o.K.g Ψ p q
    --> ⊢ … = ∑ p, ∑ q, (if p.2 = q.2 then Uh (ux p.1) (ux q.1) else 0) * o.K.g Ψ p q
    · exact Fintype.sum_equiv e _ _ fun p => Fintype.sum_equiv e _ _ fun q => by simp only [hs, ie, dv, md]; /-> p q : Fin 9 × Bool ⊕ Fin Unv × Bool  ⊢ (if (e p).2 = (e q).2 then Uh (ux (e p).1) (ux (e q).1) else 0) * K.g Ψ p q = (if (e p).2 = (e q).2 then Uh (ux (e p).1) (ux (e q).1) else 0) * o.K.g Ψ (e p) (e q) -/ rfl
    --> ⊢ ∑ p, ∑ q, (if p.2 = q.2 then Uh (ux p.1) (ux q.1) else 0) * o.K.g Ψ p q = …
    · simp only [Fintype.sum_prod_type, Fintype.sum_bool, ← sum_add_distrib, CAR.γ]; iterate 2 refine sum_congr rfl fun _ _ => ?_
      --> x✝³ : UIx;  x✝² : x✝³ ∈ univ;  x✝¹ : UIx;  x✝ : x✝¹ ∈ univ  ⊢ (long)
      simp; /-> ⊢ Uh (ux x✝³) (ux x✝¹) * o.K.g Ψ (x✝³, true) (x✝¹, true) + Uh (ux x✝³) (ux x✝¹) * o.K.g Ψ (x✝³, false) (x✝¹, false) = Uh (ux x✝³) (ux x✝¹) * (o.K.g Ψ (x✝³, true) (x✝¹, true) + o.K.g Ψ (x✝³, false) (x✝¹, false)) -/ ring
  have E2 : ∑ p, ∑ q, ∑ r, ∑ s, Vs (ix p) (ix q) (ix r) (ix s) * K.G Ψ p q r s = ∑ p : UIx × UIx, ∑ q : UIx × UIx, UV (ux p.1) (ux p.2) (ux q.1) (ux q.2) * o.K.Γ Ψ p.1 p.2 q.1 q.2 := by
    trans ∑ p : UIx × Bool, ∑ q : UIx × Bool, ∑ r : UIx × Bool, ∑ s : UIx × Bool, (if p.2 = r.2 ∧ q.2 = s.2 then UV (ux p.1) (ux q.1) (ux r.1) (ux s.1) else 0) * o.K.G Ψ p q r s
    --> ⊢ … = ∑ p, ∑ q, ∑ r, ∑ s, (if p.2 = r.2 ∧ q.2 = s.2 then UV (ux p.1) (ux q.1) (ux r.1) (ux s.1) else 0) * o.K.G Ψ p q r s
    · iterate 4 refine Fintype.sum_equiv e _ _ fun _ => ?_
      --> x✝³ x✝² x✝¹ x✝ : Fin 9 × Bool ⊕ Fin Unv × Bool
      --> ⊢ Vs (ix x✝³) (ix x✝²) (ix x✝¹) (ix x✝) * K.G Ψ x✝³ x✝² x✝¹ x✝ = (if (e x✝³).2 = (e x✝¹).2 ∧ (e x✝²).2 = (e x✝).2 then UV (ux (e x✝³).1) (ux (e x✝²).1) (ux (e x✝¹).1) (ux (e x✝).1) else 0) * o.K.G Ψ (e x✝³) (e x✝²) (e x✝¹) (e x✝)
      simp only [Vs, ie, dv, md]; /-> ⊢ … * K.G Ψ x✝³ x✝² x✝¹ x✝ = (if (e x✝³).2 = (e x✝¹).2 ∧ (e x✝²).2 = (e x✝).2 then UV (ux (e x✝³).1) (ux (e x✝²).1) (ux (e x✝¹).1) (ux (e x✝).1) else 0) * … -/ rfl
    --> ⊢ ∑ p, ∑ q, ∑ r, ∑ s, (if p.2 = r.2 ∧ q.2 = s.2 then UV (ux p.1) (ux q.1) (ux r.1) (ux s.1) else 0) * o.K.G Ψ p q r s = …
    · simp only [Fintype.sum_prod_type, Fintype.sum_bool, ← sum_add_distrib, CAR.Γ]; iterate 4 refine sum_congr rfl fun _ _ => ?_
      --> x✝⁷ : UIx;  x✝⁶ : x✝⁷ ∈ univ;  x✝⁵ : UIx;  x✝⁴ : x✝⁵ ∈ univ;  x✝³ : UIx;  x✝² : x✝³ ∈ univ;  x✝¹ : UIx
      --> x✝ : x✝¹ ∈ univ  ⊢ (long)
      simp; ring
  have E3 : ∑ p, ∑ q, ∑ r, ∑ s, Vs (ix p) (ix q) (ix s) (ix r) * K.G Ψ p q r s = -∑ p, ∑ q, ∑ r, ∑ s, Vs (ix p) (ix q) (ix r) (ix s) * K.G Ψ p q r s := by
    simp only [← sum_neg_distrib]; iterate 2 refine sum_congr rfl fun _ _ => ?_
    --> x✝³ : Fin 9 × Bool ⊕ Fin Unv × Bool;  x✝² : x✝³ ∈ univ;  x✝¹ : Fin 9 × Bool ⊕ Fin Unv × Bool
    --> x✝ : x✝¹ ∈ univ
    --> ⊢ ∑ r, ∑ s, Vs (ix x✝³) (ix x✝¹) (ix s) (ix r) * K.G Ψ x✝³ x✝¹ r s = ∑ x, ∑ x_1, -(Vs (ix x✝³) (ix x✝¹) (ix x) (ix x_1) * K.G Ψ x✝³ x✝¹ x x_1)
    rw [sum_comm]; iterate 2 refine sum_congr rfl fun _ _ => ?_
    --> x✝⁶ : x✝⁷ ∈ univ;  x✝⁴ : x✝⁵ ∈ univ
    --> ⊢ Vs (ix x✝⁷) (ix x✝⁵) (ix x✝³) (ix x✝¹) * K.G Ψ x✝⁷ x✝⁵ x✝¹ x✝³ = -(Vs (ix x✝⁷) (ix x✝⁵) (ix x✝³) (ix x✝¹) * K.G Ψ x✝⁷ x✝⁵ x✝³ x✝¹)
    rw [CAR.G_r]; /-> ⊢ … * -K.G Ψ x✝⁷ x✝⁵ x✝³ x✝¹ = … -/ ring
  simp only [Ws, sub_mul, sum_sub_distrib] at E
  --> E : … + (∑ x, ∑ x_1, ∑ x_2, ∑ x_3, Vs (ix x) (ix x_1) (ix x_2) (ix x_3) * K.G Ψ x x_1 x_2 x_3 - ∑ x, ∑ x_1, ∑ x_2, ∑ x_3, Vs (ix x) (ix x_1) (ix x_3) (ix x_2) * K.G Ψ x x_1 x_2 x_3) / 4 = cE
  obtain ⟨s, h⟩ := o.upper D.1 D.2 (VU_bd F) (GS_bd F 2) (b := 60 / RR - b) (B := fun p q => UV (ux p.1) (ux p.2) (ux q.1) (ux q.2)) (U_e1 F G)
    (fun c => (qf_hi' (f := fun (p : UIx × UIx) (y : Space × Space) => uph (ux p.1) y.1 * uph (ux p.2) y.2) (fun p q => UV_spec F G _ (ux_lt G _) _ (ux_lt G _) _ (ux_lt G _) _ (ux_lt G _)) c).e) (by rw [ON.E, N]; /-> ⊢ ∑ p, ∑ q, Uh (ux p) (ux q) * o.K.γ Ψ p q + (∑ p, ∑ q, UV (ux p.1) (ux p.2) (ux q.1) (ux q.2) * o.K.Γ Ψ p.1 p.2 q.1 q.2) / 2 + (60 / RR - b) * cN < 0 -/ linarith)
  --> s : Fin 18 → Bool;  h : En (0.5 + 17 * eps 2) (pot VU (GS 2) (60 / RR - b)) (cp (Ψ.f 18) s) < 0
  refine upper_phys F (Ψ.as 18) (D.2.1 18) h fun σ τ x => ?_
  --> σ τ : Bool;  x : Fin 18 → Xs
  --> ⊢ ↑(9 * kd σ τ) * Ψ.f 18 x = ∑ i, ↑(kd (x i).2 σ) * Ψ.f 18 (Function.update x i ((x i).1, τ))
  rw [← o.spin D.2, (o.K.mem_Sing _ _).1 S, Fk.smul]; /-> ⊢ ↑(9 * kd σ τ) * Ψ.f 18 x = ↑(↑9 * kd σ τ) * Ψ.f (17 + 1) x -/ rfl
theorem final (F : Facts0) (G : Facts1) (H : Facts2) {a b : ℝ} (k : T0 ≤ cst - a) (l : cE + (60 / RR - b) * cN < 0) : Claim a ∧ ¬Claim b := by
  obtain ⟨ψ, s, u⟩ := upper F H l
  --> ψ : (Fin 18 → Space) → ℝ;  s : states.IsState ψ;  u : states.energy ψ < b
  have o := phi_on F
  --> o : ON fun p => phi ↑p
  have L : a ∈ lowerBounds (states.energy '' {ψ | states.IsState ψ}) := by
    rintro _ ⟨ψ, s, rfl⟩
    --> s✝ : states.IsState ψ✝;  u : states.energy ψ✝ < b;  s : ψ ∈ {ψ | states.IsState ψ}
    --> ⊢ a ≤ states.energy ψ
    refine lower_phys F (fun Ψ d n => o.lower d n (VV_bd F) (vv_bd F) (A := (oA · ·)) _ (fun f h => by simpa only [qf, sum_range] using onebody F h) (fun g => twobody F G) ?_) s
    --> Ψ : Fk;  d : Ψ ∈ Deg 18;  n : ∀ (s : Fin 18 → Bool), Nice (cp (Ψ.f 18) s)
    --> ⊢ 0 ≤ o.E (fun x1 x2 => oA ↑x1 ↑x2) (on2 LY) (cst - a) Ψ
    exact (cert G (o.rdm d)).trans (add_le_add le_rfl (mul_le_mul_of_nonneg_right k real_inner_self_nonneg))
  exact ⟨le_csInf ⟨_, ψ, s, rfl⟩ L, not_le.2 ((csInf_le ⟨a, L⟩ ⟨ψ, s, rfl⟩).trans_lt u)⟩
end Z
end
end PartU
theorem main : Facts → Claim (-357.1541) ∧ ¬Claim (-355.485) := by
  rintro ⟨h0_0, h0_1, h0_2, h0_3, h0_4, h0_5, h0_6, h0_7, h0_8, h0_9, h0_10, h0_11, h0_12, h1_0, h1_1, h1_2, h1_3, h1_4, h1_5, h1_6, h1_7, h1_8, h2_0, h2_1, h2_2, h2_3, h, -⟩
  --> h0_1 : ∀ z < 5, 0 ≤ Numerics.eps z ∧ ∀ k < Numerics.nn z, 0 ≤ Numerics.na z k
  --> h0_2 : Numerics.wa 3 = 0 ∧ ∀ k < 3, 0 < Numerics.wa k ∧ 0 < Numerics.wc k
  --> h0_3 : ∀ c < 2, ∀ k < 3, ∀ l < 3, 0 < Numerics.bp c k l
  --> h0_4 : Numerics.rg 0 = 0 ∧ 1 ≤ Numerics.rg Numerics.rN ∧ ∀ i < Numerics.rN, 0 ≤ Numerics.rg i ∧ Numerics.rg i < Numerics.rg (i + 1)
  --> h0_5 : ∀ c < 2, 0 < Numerics.th c ∧ (∀ t < 10 + Numerics.nn c, 0 ≤ Numerics.va c t) ∧ (10 * Numerics.th c ≤ Numerics.rg Numerics.rN ^ 2 * ∑ t ∈ Finset.range (10 + Numerics.nn c), if Numerics.va c t = 0 then Numerics.vc c t else min (Numerics.vc c t) 0 * Real.exp (-Numerics.va c t * Numerics.rg Numerics.rN ^ 2)) ∧ ∀ i < Numerics.rN, Numerics.rW c (Numerics.rL c) i ≤ 0
  --> h0_7 : Numerics.th 0 + Numerics.th 1 ≤ Numerics.tau ∧ ∀ t < Numerics.nV, 0 ≤ Numerics.Va t ∧ 0 ≤ Numerics.Vb t
  --> h0_9 : ∀ c < 2, ∀ l < Numerics.rL c, ∀ k < Numerics.rK c l, l < 6 ∧ Numerics.sc (Numerics.rs c l k) = c ∧ ∀ m < 11, l < Numerics.am m ∨ Numerics.aI m (Numerics.rs c l k) l < Numerics.aN m ∧ Numerics.aS m (Numerics.aI m (Numerics.rs c l k) l) = Numerics.rs c l k ∧ Numerics.am m + Numerics.an m (Numerics.aI m (Numerics.rs c l k) l) = l
  --> h0_10 : ∀ p < Numerics.MM, Numerics.om p < 11 ∧ ∀ u < Numerics.tN 2 (Numerics.om p), u < Numerics.tN 0 (Numerics.om p) ∨ Numerics.LC p u = 0
  --> h0_11 : ∀ m < 11, (Numerics.psd (Numerics.aN m) fun i j => Numerics.Xm m i j - if i = j then 0.5 else 0) ∧ Numerics.psd (Numerics.aN m) fun i j => Numerics.Hmat m i j - 1 / Numerics.dl * Numerics.Rmat m i j - ∑ p ∈ Finset.range Numerics.MM, if Numerics.om p = m then Numerics.PX p i * ∑ q ∈ Finset.range Numerics.MM, Numerics.oA p q * Numerics.PX q j else 0
  --> h0_12 : ∀ p < Numerics.MM, 0 < Numerics.oN p
  --> h1_0 : ∀ d < 11, ∀ i < Numerics.Lnk d, 0 ≤ Numerics.Lza (Numerics.Liz d i) ∧ 0 ≤ Numerics.Lzb (Numerics.Liz d i) ∧ 0 < Numerics.Lxp d (Numerics.Lix d i) ∧ Numerics.Lxp d (Numerics.Lix d i) = Numerics.Lza (Numerics.Liz d i) + Numerics.Lzb (Numerics.Liz d i)
  --> h1_3 : 0 ≤ Numerics.zN ∧ (Numerics.psd Numerics.MM fun p q => Numerics.ZC p q) ∧ (Numerics.psd Numerics.MM fun p q => Numerics.ZH p q) ∧ Numerics.psd Numerics.MM fun p q => Numerics.oA p q - Numerics.T1 p q
  --> h1_4 : ∀ p < Numerics.MM, ∀ q < Numerics.MM, ∑ m ∈ Finset.range 21, ∑ i ∈ Finset.range (Numerics.bc (Numerics.bm m) * 64), Numerics.bo m i * ((if p = Numerics.bP m i ∧ q = Numerics.bQ m i then 1 else 0) + if p = Numerics.bQ m i ∧ q = Numerics.bP m i then 1 else 0) = 2
  --> h1_5 : ∀ m < 21, ∀ i < Numerics.bc (Numerics.bm m) * 64, Numerics.bP m i < Numerics.MM ∧ Numerics.bQ m i < Numerics.MM ∧ Numerics.om (Numerics.bP m i) + Numerics.om (Numerics.bQ m i) = m
  --> h1_6 : ∀ d < 22, ∀ i < Numerics.bn d, 0 < Numerics.bs d i ∧ ∀ j < Numerics.bn d, 0 < Numerics.RP d i j ∧ Numerics.RY d i j = Numerics.RY d j i
  --> h1_8 : ∀ d < 22, Numerics.psd (Numerics.bn d) fun i j => (↑(Numerics.RU d i j) - 268435456) * 17592186044416 - ↑(if i = j then 1 else 0) - if j < i then 2 * Numerics.UYU d i j else if j = i then Numerics.UYU d i j else 0
  --> h2_0 : ∀ d < 11, ∀ i < Numerics.Unk d, 0 ≤ Numerics.Uza (Numerics.Uiz d i) ∧ 0 ≤ Numerics.Uzb (Numerics.Uiz d i) ∧ 0 < Numerics.Uxp d (Numerics.Uix d i) ∧ Numerics.Uxp d (Numerics.Uix d i) = Numerics.Uza (Numerics.Uiz d i) + Numerics.Uzb (Numerics.Uiz d i)
  --> h2_3 : Numerics.UM = 9 + Numerics.Unv ∧ (∀ p < Numerics.UM, 0 < Numerics.UN p) ∧ ∀ m < 11, ∀ u < Numerics.Unm m, 0 ≤ Numerics.Ual m u ∧ 0 ≤ Numerics.Ube m u ∧ 0 < Numerics.Ual m u + Numerics.Ube m u
  --> h : Numerics.T0 ≤ Numerics.cst - -357.1541 ∧ Numerics.cE + (60 / Numerics.RR - -355.485) * Numerics.cN < 0
  exact Z.final ⟨h0_0, h0_1, h0_2, h0_3, h0_4, h0_5, h0_6, h0_7, h0_8, h0_9, h0_10, h0_11, h0_12, trivial⟩ ⟨h1_0, h1_1, h1_2, h1_3, h1_4, h1_5, h1_6, h1_7, h1_8, trivial⟩ ⟨h2_0, h2_1, h2_2, h2_3, trivial⟩ h.1 h.2
```
